# Xenon tetrafluoride, by muffin tins: a lower bound proved in Lean

## Problem

I want a rigorous lower bound on the ground-state energy of xenon tetrafluoride, XeF₄, a flat square with bonds of 3.66 bohr and 90 electrons. Made in 1962, it was one of the first compounds of a noble gas.

The Hamiltonian is the nonrelativistic Coulomb one, with fixed point nuclei, and the energy includes their repulsion. Lengths are in bohr and energies in hartree. The known value, from my own MP2 and coupled-cluster energies of its atoms, extrapolated to the basis-set limit, and a density-functional binding energy, is -7634.2 hartree.

Please use Slater's muffin-tin construction, made rigorous by Neumann or Robin bracketing. Cut space into a sphere around each nucleus and the region between them, separate the angular momenta in each sphere, and bound the radial levels by Sturm's oscillation theory or an equivalent Riccati or Darboux argument, without a basis set. You may put a one-electron operator below the electrons' repulsion in any way you like. I want the tightest bound that this approach can give.

## Result

The exact value is at least -7667.6717. That is below the reference value by 0.44% of that value's size. The proof may go beyond the method asked for, which alone could give a much weaker bound.

## The claim in Lean 4

```lean
import Mathlib

open MeasureTheory

abbrev Space := EuclideanSpace ℝ (Fin 3)

/-- The Coulomb energy of electrons at `x`, among nuclei given as (charge, position). -/
noncomputable def potential {N : ℕ} (nuclei : List (ℝ × Space)) (x : Fin N → Space) : ℝ :=
  ∑ i, ((∑ j ∈ Finset.Iio i, 1 / ‖x i - x j‖) - (nuclei.map fun n => n.1 / ‖x i - n.2‖).sum)

noncomputable def kinetic {N : ℕ} (ψ : (Fin N → Space) → ℝ) (x : Fin N → Space) : ℝ :=
  ∑ i, ∑ k, fderiv ℝ ψ x (Pi.single i (EuclideanSpace.single k 1)) ^ 2 / 2

/-- Every state of `N` electrons, of which the first `up` have spin up, has energy at least `E`. -/
def EnergyAtLeast (N up : ℕ) (nuclei : List (ℝ × Space)) (E : ℝ) : Prop :=
  ∀ ψ : (Fin N → Space) → ℝ, ContDiff ℝ (⊤ : ℕ∞) ψ → HasCompactSupport ψ →
    (∀ i j : Fin N, i ≠ j → (i.val < up ↔ j.val < up) → ∀ x, ψ (x ∘ Equiv.swap i j) = -ψ x) →
    E * ∫ x, ψ x ^ 2 ≤ ∫ x, (kinetic ψ x + potential nuclei x * ψ x ^ 2)

/-- The Coulomb repulsion of the nuclei, with each pair counted once. -/
noncomputable def nuclearRepulsion : List (ℝ × Space) → ℝ
  | [] => 0
  | n :: rest => (rest.map fun m => n.1 * m.1 / ‖n.2 - m.2‖).sum + nuclearRepulsion rest

/-- The electrons' energy plus the nuclei's repulsion is at least `E` in every state. -/
def TotalEnergyAtLeast (N up : ℕ) (nuclei : List (ℝ × Space)) (E : ℝ) : Prop :=
  EnergyAtLeast N up nuclei (E - nuclearRepulsion nuclei)

/-- The charge of the central nucleus. -/
noncomputable def charge : ℝ := 54

/-- The distance from the central nucleus to each fluorine. -/
noncomputable def bond : ℝ := 3.66

/-- A nucleus at the centre of a square of fluorine nuclei. -/
noncomputable def nuclei : List (ℝ × Space) :=
  (charge, !₂[0, 0, 0]) :: [bond, -bond].flatMap fun r => [(9, !₂[r, 0, 0]), (9, !₂[0, r, 0])]

def Claim (bound : ℝ) : Prop :=
  TotalEnergyAtLeast 90 45 nuclei bound
```

## Numerical facts

These assertions were checked in ball arithmetic. The proof assumes them, as the proposition `Facts` about exact real numbers, with their definitions in the namespace `Numerics`. A body of `...` stands for an array in the certificate.

```python
# The finite facts behind the muffin-tin bound. See solver/README.md. Species 0 (suffix X) is the centre, 1 (suffix F) is fluorine.
bits = 128
ZC = real(54)
BD = real(3.66)
def size(i: Nat) -> Nat: ...
def scal(i: Nat) -> Real: ...
nK = size(0)
nG = size(1)
nJ = size(2)
nO = size(3)
nR = size(4)
nM = size(5)
nT = size(6)
mu = scal(0)

# ---- 1. A sum of Gaussians below 1/r. The first nG act everywhere, the others inside one sphere.
def kc(k: Nat) -> Real: ...
def ka(k: Nat) -> Real: ...
def kh(k: Nat) -> Real: ...
@table(nK)
def kb(k: Nat) -> Real:
    return ka(k) * (1 - ka(k) * kh(k) ** 2)
def kr(i: Nat) -> Real:
    return abs(scal(1) * (exp(i * scal(2)) - 1))
def ksum(r: Real) -> Real:
    return sum(kc(k) * exp(-kb(k) * r ** 2) for k in range(nK))
assert all(0 < kc(k) and 0 < ka(k) and 0 <= kh(k) and 0 < kb(k) and 1 <= 2 * kb(k) * kr(nR) ** 2 for k in range(nK)) and ksum(kr(nR)) * kr(nR) <= 1 and all(ksum(kr(i)) * kr(i + 1) <= 1 for i in range(nR))
S0 = sum(kc(k) / 2 if k < nG else 0 for k in range(nK))

# ---- 2. The long-range trial potential and its Hartree constant.
def unit(j: Nat, k: Nat) -> Real: ...
def be(j: Nat) -> Real: ...
def ga(k: Nat, j: Nat) -> Real: ...
def gf(j: Nat) -> Real: ...
@table(nJ, 3)
def pos(j: Nat, k: Nat) -> Real:
    return BD * unit(j, k)
def p32(x: Real) -> Real:
    return x * sqrt(x)
@table(nG, nJ)
def tau(k: Nat, j: Nat) -> Real:
    return 2 * ka(k) * be(j) / (2 * ka(k) - be(j)) if be(j) < 2 * ka(k) else 1
@table(nG, nJ)
def gq(k: Nat, j: Nat) -> Real:
    return ga(k, j) * p32(2 * ka(k) + tau(k, j))
@table(nG)
def DL(k: Nat) -> Real:
    return sum(gq(k, i) * gq(k, j) * (exp(-(tau(k, i) * tau(k, j) / (tau(k, i) + tau(k, j))) * sum((pos(i, m) - pos(j, m)) ** 2 for m in range(3))) / p32(tau(k, i) + tau(k, j))) for i in range(nJ) for j in range(nJ)) / (kc(k) * p32(4 * ka(k)))
@table(nJ)
def aT(j: Nat) -> Real:
    return sum(ga(k, j) if k < nG else 0 for k in range(nK))
assert all(kh(k) == kh(0) and all(be(j) < 2 * ka(k) or ga(k, j) == 0 for j in range(nJ)) for k in range(nG))

# ---- 3. The spheres, and twelve inequalities in space.
# Task 0: the interstitial Riccati inequality. 1: the shares of the long-range field add up to less than 1.
# 2-6: the muffin-tin potentials lie below the true one. 7-11: the Robin constants lie below the Riccati field's flux.
def Rs(s: Nat) -> Real: ...
def rob(s: Nat) -> Real: ...
def om(s: Nat) -> Real: ...
def v0(s: Nat) -> Real: ...
def vb(s: Nat, i: Nat) -> Real: ...
def vbe(s: Nat, i: Nat) -> Real: ...
def jo(A: Nat, i: Nat) -> Nat: ...
def flip(k: Nat, j: Nat) -> Nat: ...
def flipN(k: Nat, B: Nat) -> Nat: ...
def sym(t: Nat, k: Nat) -> Nat: ...
def nu(B: Nat, k: Nat) -> Real:
    return 1 if (B == 1 and k == 0) or (B == 2 and k == 1) else -1 if (B == 3 and k == 0) or (B == 4 and k == 1) else 0
@table(5, 3)
def npos(B: Nat, k: Nat) -> Real:
    return BD * nu(B, k)
def ZN(B: Nat) -> Real:
    return ZC if B == 0 else 9
def RN(B: Nat) -> Real:
    return Rs(min(B, 1))
assert all(0 < be(j) and all(abs(pos(j, k)) <= 100 for k in range(3)) for j in range(nJ))
assert 0 < nO and 0 < nG and 0 < nK and all(0 < RN(A) and RN(A) <= 100 and all(abs(npos(A, k)) <= 100 for k in range(3)) and all(A == B or (RN(A) + RN(B)) ** 2 < sum((npos(A, k) - npos(B, k)) ** 2 for k in range(3)) for B in range(5)) and all(jo(A, i) < nJ and be(jo(A, i)) == vbe(min(A, 1), i) and all(unit(jo(A, i), k) == nu(A, k) for k in range(3)) for i in range(nO)) for A in range(5))
errN = sum(ZN(B) * kh(0) ** 2 / (8 * RN(B) ** 3) for B in range(5))
def c0(t: Nat) -> Real:
    return -S0 - mu if t == 0 else 0.999 if t == 1 else -v0(min(t - 2, 1)) if t < 7 else -rob(min(t - 7, 1))
@table(12, nJ)
def A0(t: Nat, j: Nat) -> Real:
    return aT(j) + 1.5 * gf(j) if t == 0 else -sum(om(min(A, 1)) if j == jo(A, 0) else 0 for A in range(5)) if t == 1 else aT(j) - sum(vb(min(t - 2, 1), i) if j == jo(t - 2, i) else 0 for i in range(nO)) if t < 7 else gf(j) * (RN(t - 7) ** 2 - sum((pos(j, k) - npos(t - 7, k)) ** 2 for k in range(3))) / (4 * RN(t - 7))
@table(12, nJ)
def A1(t: Nat, j: Nat) -> Real:
    return -be(j) * gf(j) if t == 0 else 0 if t < 7 else gf(j) / (4 * RN(t - 7))
def AF(t: Nat, j: Nat) -> Real:
    return gf(j) if t == 0 else 0
def AZ(t: Nat, B: Nat) -> Real:
    return ZN(B) if t == 0 or (1 < t and t < 7 and t != B + 2) else 0
def outs(t: Nat, B: Nat) -> Nat:
    return 1 if t == 0 or t == B + 7 else 0
def ins(t: Nat, B: Nat) -> Nat:
    return 1 if t == B + 2 or t == B + 7 else 0
assert all(sym(t, k) == 0 or (all(flip(k, j) < nJ and flip(k, flip(k, j)) == j and be(flip(k, j)) == be(j) and A0(t, flip(k, j)) == A0(t, j) and A1(t, flip(k, j)) == A1(t, j) and AF(t, flip(k, j)) == AF(t, j) and all(unit(flip(k, j), m) == (-unit(j, m) if m == k else unit(j, m)) for m in range(3)) for j in range(nJ)) and all(flipN(k, B) < 5 and flipN(k, flipN(k, B)) == B and (flipN(k, B) == B or AZ(t, flipN(k, B)) == AZ(t, B)) and RN(flipN(k, B)) == RN(B) and outs(t, flipN(k, B)) == outs(t, B) and ins(t, flipN(k, B)) == ins(t, B) and all(nu(flipN(k, B), m) == (-nu(B, m) if m == k else nu(B, m)) for m in range(3)) for B in range(5))) for t in range(12) for k in range(3))
def used(t: Nat) -> Nat:
    return size(7) if 0 < t and t < 7 else nJ
def rem3(l: Real, m: Real) -> Real:
    return (2 / 9 * (l + m) ** 3 if l + m <= 1 else exp(l + m)) + l * m + m ** 2 / 2
def pick(x: Real, y: Real, z: Real, k: Nat) -> Real:
    return x if k == 0 else y if k == 1 else z
def rnuc(x: Real, y: Real, z: Real, B: Nat) -> Real:
    return sqrt(sum((pick(x, y, z, k) - npos(B, k)) ** 2 for k in range(3)))
# A lower bound on task t in the cube of half-side h, from a second-order Taylor model.
def model(t: Nat, x: Real, y: Real, z: Real, h: Real) -> Real:
    rho = 1.7321 * h
    @table(used(t), 3)
    def u(j: Nat, k: Nat) -> Real:
        return pick(x, y, z, k) - pos(j, k)
    @table(used(t))
    def s(j: Nat) -> Real:
        return sum(u(j, k) ** 2 for k in range(3))
    @table(used(t))
    def e(j: Nat) -> Real:
        return exp(-be(j) * s(j))
    @table(used(t))
    def l(j: Nat) -> Real:
        return 2 * be(j) * (h * sum(abs(u(j, k)) for k in range(3)))
    @table(used(t))
    def e3(j: Nat) -> Real:
        return rem3(l(j), be(j) * rho ** 2)
    @table(used(t))
    def e2(j: Nat) -> Real:
        return be(j) * rho ** 2 + l(j) ** 2 / 2 + e3(j)
    @table(3)
    def F0(k: Nat) -> Real:
        return sum(AF(t, j) * e(j) * u(j, k) for j in range(used(t)))
    @table(3)
    def dF(k: Nat) -> Real:
        return h * sum(abs(sum(AF(t, j) * e(j) * ((1 if k == m else real(0)) - 2 * be(j) * u(j, k) * u(j, m)) for j in range(used(t)))) for m in range(3)) + sum(abs(AF(t, j) * e(j)) * (abs(u(j, k)) * e2(j) + h * (l(j) + e2(j))) for j in range(used(t))) if t == 0 else 0
    @table(used(t))
    def p(j: Nat) -> Real:
        return e(j) * (A0(t, j) + A1(t, j) * s(j) - AF(t, j) * sum(F0(k) * u(j, k) for k in range(3)))
    @table(used(t), 3)
    def w(j: Nat, k: Nat) -> Real:
        return e(j) * (2 * A1(t, j) * u(j, k) - AF(t, j) * F0(k))
    @table(used(t), 3)
    def q(j: Nat, k: Nat) -> Real:
        return 2 * be(j) * (be(j) * p(j) * u(j, k) - w(j, k))
    @table(5, 3)
    def un(B: Nat, k: Nat) -> Real:
        return pick(x, y, z, k) - npos(B, k)
    @table(5)
    def rn(B: Nat) -> Real:
        return rnuc(x, y, z, B)
    @table(5)
    def c2(B: Nat) -> Real:
        return AZ(t, B) * (3 / (8 * rn(B) ** 3 * (rn(B) - rho) ** 2))
    @table(3)
    def g(k: Nat) -> Real:
        return sum(w(j, k) - 2 * be(j) * p(j) * u(j, k) for j in range(used(t))) + sum(AZ(t, B) / rn(B) ** 3 * un(B, k) for B in range(5))
    @table(5)
    def lam0(B: Nat) -> Real:
        return sum(g(k) * un(B, k) for k in range(3)) / (2 * rn(B) ** 2) if abs(rn(B) - RN(B)) < rho else 0
    @table(5)
    def lam(B: Nat) -> Real:
        return (max(lam0(B), 0) if outs(t, B) == 1 else 0) + (min(lam0(B), 0) if ins(t, B) == 1 else 0)
    dg = sum(e(j) * A1(t, j) - be(j) * p(j) for j in range(used(t))) + sum(AZ(t, B) / (2 * rn(B) ** 3) - lam(B) for B in range(5))
    def H(k: Nat, m: Nat) -> Real:
        return sum(q(j, k) * u(j, m) for j in range(used(t))) + sum(-4 * c2(B) * un(B, k) * un(B, m) for B in range(5))
    return c0(t) + sum(F0(k) ** 2 - dF(k) ** 2 for k in range(3)) / 2 + sum(p(j) - (abs(p(j)) * e3(j) + h * sum(abs(w(j, k)) for k in range(3)) * e2(j) + abs(e(j) * A1(t, j)) * rho ** 2 * (l(j) + e2(j))) for j in range(used(t))) + sum(-AZ(t, B) / rn(B) - c2(B) * (4 * rn(B) * rho ** 3 + rho ** 4) - lam(B) * (rn(B) ** 2 - RN(B) ** 2) for B in range(5)) - h * sum(abs(g(k) + sum(-2 * lam(B) * un(B, k) for B in range(5))) for k in range(3)) + h ** 2 * sum(min(H(k, m) + dg, 0) if k == m else -abs(H(k, m)) for k in range(3) for m in range(3))
def passes(t: Nat, x: Real, y: Real, z: Real, h: Real) -> Nat:
    return 1 if sum(1 if sym(t, k) != 0 and pick(x, y, z, k) + h < 0 else 0 for k in range(3)) != 0 or sum(1 if (outs(t, B) == 1 and rnuc(x, y, z, B) + 1.7321 * h < RN(B)) or (ins(t, B) == 1 and RN(B) < rnuc(x, y, z, B) - 1.7321 * h) else 0 for B in range(5)) != 0 or (sum(0 if AZ(t, B) == 0 or 1.7321 * h < rnuc(x, y, z, B) else 1 for B in range(5)) == 0 and 0 <= model(t, x, y, z, h)) else 0
def half(x: Real, h: Real, i: Nat) -> Real:
    return x - h / 2 if i % 2 == 0 else x + h / 2
def wide(d: Nat) -> Nat:
    return 8 if d == 9 else 2
def fails(t: Nat, d: Nat, x: Real, y: Real, z: Real, h: Real) -> Nat:
    return 0 if passes(t, x, y, z, h) == 1 else 1 + size(99) if d == 0 else sum(fails(t, d - 1, half(x, h, i * wide(d) + j), half(y, h, (i * wide(d) + j) // 2), half(z, h, (i * wide(d) + j) // 4), h / 2) for i in range(8 // wide(d)) for j in range(wide(d)))
assert all(0 <= c0(t) - sum(abs(A0(t, j)) / (be(j) * 4000 ** 2) + 2 * abs(A1(t, j)) / (be(j) * 4000) ** 2 for j in range(nJ)) - sum(AZ(t, B) / 4000 for B in range(5)) - 1.5 * sum(abs(AF(t, j)) / (be(j) * 4000) for j in range(nJ)) ** 2 for t in range(2)) and 0 <= ZC
assert all(fails(t, 24, -0.0000001, -0.0000001, -0.0000001, 8192) == 0 for t in range(2))
assert all(fails((t + 5) % 10 + 2, 24, -0.0000001, -0.0000001, -0.0000001, 8192) == 0 for t in range(10))
assert all(used(t) <= nJ and all(j < used(t) or (A0(t, j) == 0 and A1(t, j) == 0 and AF(t, j) == 0) for j in range(nJ)) for t in range(12))

# ---- 4. Legendre coefficients of powers and of products.
@table(nM, nM + nT)
def cn(n: Nat, l: Nat) -> Real:
    return 0 if n < l else 1 if n == 0 else (l * cn(n - 1, l - 1) + (real(l) + 1) * cn(n - 1, l + 1)) / (2 * real(l) + 1)
@table(nT, nT, 2 * nT)
def gg(L: Nat, k: Nat, l: Nat) -> Real:
    return 0 if L + k < l else (1 if l == L else real(0)) if k == 0 else (2 * real(k) + 1) / k * ((l * gg(L, k - 1, l - 1) + (real(l) + 1) * gg(L, k - 1, l + 1)) / (2 * real(l) + 1) - (real(k) - 1) / (2 * real(k) - 3) * gg(L, k - 2, l))
# The coefficients of the particle (h = 0) and hole (h = 1) inequalities, with exchange parameter t.
def wA(t: Real, h: Real) -> Real:
    return 2 * (1 + t ** 2) * (1 - h) - 2 * t ** 2
def wB(t: Real, h: Real) -> Real:
    return 2 * t ** 2 - 2 * (1 + t ** 2) * h
def wC(t: Real, h: Real) -> Real:
    return 4 * (1 + t ** 2) * h + 4 * t
def wD(t: Real, h: Real) -> Real:
    return 4 * (1 + t ** 2) * h

# ---- 5X. The modes of the repulsion in a sphere of species 0.
def sizeX(i: Nat) -> Nat: ...
nX = sizeX(0)
LX = sizeX(1)
luX = sizeX(2)
nbX = sizeX(3)
nsX = sizeX(4)
nPX = sizeX(5)
nqX = sizeX(6)
nSX = sizeX(7)
nDX = sizeX(8)
def rX(p: Nat) -> Real: ...
def chiX(k: Nat, p: Nat) -> Real: ...
def trX(q: Nat) -> Real: ...
def tchiX(k: Nat, q: Nat) -> Real: ...
def rhoX(q: Nat) -> Real: ...
def sigX(L: Nat, j: Nat, q: Nat) -> Real: ...
def CX(L: Nat, j: Nat, k: Nat) -> Real: ...
def eX(a: Nat, c: Nat) -> Real: ...
def ucX(l: Nat, j: Nat, a: Nat) -> Real: ...
def vcX(l: Nat, j: Nat, a: Nat) -> Real: ...
def scX(l: Nat, i: Nat, a: Nat) -> Real: ...
def nodeX(t: Nat) -> Nat: ...
def exX(j: Nat) -> Real: ...
assert 0 < nX and rX(0) == 0 and rX(nX) == Rs(0) and all(rX(c) < rX(c + 1) for c in range(nX)) and 0 < LX and 0 <= om(0) and 0 <= vbe(0, 0) and 0 < Rs(0)
assert all(all(0 <= chiX(k, p) and chiX(k, p) <= 1 and (nG <= k or chiX(k, p) == 1) for p in range(nX + 1)) and all((chiX(k, c) == 0 and chiX(k, c + 1) == 0) or rX(c + 1) - rX(c) <= kh(k) for c in range(nX)) for k in range(nK))
@table(nK)
def faX(k: Nat) -> Real:
    return 2 * ka(k) - 4 * ka(k) ** 2 / (4 * ka(k) + vbe(0, 0)) if k < nG else ka(k)
@table(nK, nM)
def wtX(k: Nat, m: Nat) -> Real:
    return kc(k) * (om(0) * p32(4 * ka(k)) / p32(4 * ka(k) + vbe(0, 0)) * ((8 * ka(k) ** 2 / (4 * ka(k) + vbe(0, 0))) ** m / factorial(m)) if k < nG else (2 * ka(k)) ** m / factorial(m))
@table(nX + 1, nK)
def phX(p: Nat, k: Nat) -> Real:
    return chiX(k, p) * exp(-faX(k) * rX(p) ** 2)
@table(nqX, nM, nK)
def tfX(q: Nat, m: Nat, k: Nat) -> Real:
    return tchiX(k, q) * exp(-faX(k) * trX(q) ** 2) * trX(q) ** m
@table(nqX, nM, nK)
def wfX(q: Nat, m: Nat, k: Nat) -> Real:
    return wtX(k, m) * tfX(q, m, k)
@table(nX + 1, nM)
def pwX(p: Nat, m: Nat) -> Real:
    return rX(p) ** m
@table(nX + 1, nqX, nM)
def KAX(p: Nat, q: Nat, m: Nat) -> Real:
    return sum(wfX(q, m, k) * phX(p, k) for k in range(nK)) * pwX(p, m)
@table(LX, nX + 1, nqX)
def KLX(L: Nat, p: Nat, q: Nat) -> Real:
    return sum(cn(m, L) * KAX(p, q, m) for m in range(nM))
@table(nX + 1, nsX, LX)
def FX(p: Nat, j: Nat, L: Nat) -> Real:
    return sum(sigX(L, j, q) * KLX(L, p, q) for q in range(nqX))
@table(LX, nK, nM, nsX)
def U0X(L: Nat, k: Nat, m: Nat, j: Nat) -> Real:
    return sum(sigX(L, j, q) * tfX(q, m, k) for q in range(nqX))
@table(LX, nsX, nK, nM)
def UX(L: Nat, j: Nat, k: Nat, m: Nat) -> Real:
    return U0X(L, k, m, j)
@table(LX, nK, nM)
def wcX(L: Nat, k: Nat, m: Nat) -> Real:
    return wtX(k, m) * cn(m, L)
assert all(all(CX(L, i, j) == CX(L, j, i) for i in range(nsX) for j in range(nsX)) and psd(nsX, lambda i, j: CX(L, i, j) - sum(CX(L, k, i) * CX(L, k, j) for k in range(nsX)) - sum(wcX(L, k, m) * (UX(L, i, k, m) * UX(L, j, k, m)) for k in range(nK) for m in range(nM)) / 2) for L in range(LX))
@table(nK, nM)
def thX(k: Nat, m: Nat) -> Real:
    return sum(rhoX(q) * tfX(q, m, k) for q in range(nqX))
DHX = sum(0 if k < nG else sum(wcX(0, k, m) * thX(k, m) ** 2 for m in range(nM)) / 2 for k in range(nK))
@table(nX + 1)
def VSX(p: Nat) -> Real:
    return sum(0 if k < nG else sum(wcX(0, k, m) * thX(k, m) * pwX(p, m) for m in range(nM)) * phX(p, k) - kc(k) * chiX(k, p) ** 2 / 2 for k in range(nK))
@table(nX + 1)
def VX(p: Nat) -> Real:
    return VSX(p) + (v0(0) + sum(vb(0, i) * exp(-vbe(0, i) * rX(p) ** 2) for i in range(nO))) - S0 - mu - errN

# ---- 6X. The finite-rank part of the one-electron operator.
@table(nX)
def hhX(c: Nat) -> Real:
    return 0 if c == 0 else rX(c + 1) - rX(c)
@table(nX, nbX)
def etX(c: Nat, a: Nat) -> Real:
    return eX(a, c)
@table(luX, nX, nsX)
def utX(l: Nat, c: Nat, j: Nat) -> Real:
    return sum(ucX(l, j, a) * etX(c, a) for a in range(nbX))
def uX(l: Nat, c: Nat, j: Nat) -> Real:
    return utX(l, c, j) if l < luX else 0
@table(LX, nX, nsX)
def vX(l: Nat, c: Nat, j: Nat) -> Real:
    return sum(vcX(l, j, a) * etX(c, a) for a in range(nbX))
@table(LX, nX, nSX)
def sX(l: Nat, c: Nat, i: Nat) -> Real:
    return sum(scX(l, i, a) * etX(c, a) for a in range(nbX))
@table(nbX, nbX)
def ovX(a: Nat, b: Nat) -> Real:
    return sum(hhX(c) * (eX(a, c) * eX(b, c)) for c in range(nX))
def ugX(l: Nat, j: Nat, a: Nat) -> Real:
    return ucX(l, j, a) if l < luX else 0
@table(LX, nsX, nbX)
def ouX(l: Nat, j: Nat, a: Nat) -> Real:
    return sum(ovX(a, b) * ugX(l, j, b) for b in range(nbX))
@table(LX, nsX, nbX)
def owX(l: Nat, j: Nat, a: Nat) -> Real:
    return sum(ovX(a, b) * vcX(l, j, b) for b in range(nbX))
@table(nsX, nsX, LX)
def uuX(i: Nat, j: Nat, l: Nat) -> Real:
    return sum(ugX(l, i, a) * ouX(l, j, a) for a in range(nbX))
@table(nsX, nsX, LX)
def vvX(i: Nat, j: Nat, l: Nat) -> Real:
    return sum(vcX(l, i, a) * owX(l, j, a) for a in range(nbX))
@table(nsX)
def nuuX(j: Nat) -> Real:
    return sum((2 * real(l) + 1) * uuX(j, j, l) for l in range(LX))
@table(nsX)
def nvvX(j: Nat) -> Real:
    return sum((2 * real(l) + 1) * vvX(j, j, l) for l in range(LX))
@table(nsX)
def nuvX(j: Nat) -> Real:
    return sum((2 * real(l) + 1) * sum(ugX(l, j, a) * owX(l, j, a) for a in range(nbX)) for l in range(LX))
@table(luX, nsX, nsX)
def AuX(l: Nat, i: Nat, j: Nat) -> Real:
    return sum(gg(L, k, l) * (CX(L, i, j) * vvX(i, j, k)) for L in range(LX) for k in range(LX))
@table(LX, nsX, nsX)
def AvX(l: Nat, i: Nat, j: Nat) -> Real:
    return sum(gg(L, k, l) * (CX(L, i, j) * uuX(i, j, k)) for L in range(LX) for k in range(LX))
@table(nsX, nsX, LX)
def uvX(i: Nat, j: Nat, l: Nat) -> Real:
    return sum(ugX(l, i, a) * owX(l, j, a) for a in range(nbX))
@table(luX, nsX, nsX)
def AwX(l: Nat, i: Nat, j: Nat) -> Real:
    return sum(gg(L, k, l) * (CX(L, i, j) * uvX(j, i, k)) for L in range(LX) for k in range(LX))
@table(luX, nsX, nsX)
def AxX(l: Nat, i: Nat, j: Nat) -> Real:
    return sum(gg(L, k, l) * (CX(L, i, j) * uvX(i, j, k)) for L in range(LX) for k in range(LX))
def holeX(j: Nat) -> Real:
    return real(0) if j < nPX else 1
@table(luX, nsX, nsX)
def BuX(l: Nat, j: Nat, i: Nat) -> Real:
    return (1 - exX(j) * exX(i)) * AuX(l, j, i)
@table(LX, nsX, nsX)
def BvX(l: Nat, j: Nat, i: Nat) -> Real:
    return (1 - exX(j) * exX(i)) * AvX(l, j, i)
@table(luX, nsX, nsX)
def BwX(l: Nat, j: Nat, i: Nat) -> Real:
    return (exX(i) - exX(j)) * AwX(l, j, i)
@table(luX, nsX, nsX)
def BxX(l: Nat, j: Nat, i: Nat) -> Real:
    return (exX(i) - exX(j)) * AxX(l, j, i)
@table(LX, nX, nsX)
def Z0X(l: Nat, c: Nat, j: Nat) -> Real:
    return sum(BvX(l, j, i) * vX(l, c, i) for i in range(nsX)) + (sum(BxX(l, j, i) * uX(l, c, i) for i in range(nsX)) if l < luX else 0) - wA(exX(j), holeX(j)) * nuuX(j) * vX(l, c, j)
@table(LX, LX, LX)
def gtX(l: Nat, k: Nat, L: Nat) -> Real:
    return gg(L, k, l)
def GFX(l: Nat, k: Nat, p: Nat, j: Nat) -> Real:
    return sum(gtX(l, k, l + k - 2 * i) * FX(p, j, l + k - 2 * i) if l + k - 2 * i < LX else 0 for i in range(min(k, (l + k) // 2) + 1))
@table(luX, nX, 2, nsX)
def YX(l: Nat, c: Nat, z: Nat, j: Nat) -> Real:
    return (1 - exX(j)) * sum(GFX(l, k, c + z, j) * vX(k, c, j) for k in range(LX)) - sum(BuX(l, j, i) * uX(l, c, i) + BwX(l, j, i) * vX(l, c, i) for i in range(nsX)) - wB(exX(j), holeX(j)) * nvvX(j) * uX(l, c, j) - wC(exX(j), holeX(j)) * nuvX(j) * vX(l, c, j)
@table(LX, nX, 2, nsX)
def ZX(l: Nat, c: Nat, z: Nat, j: Nat) -> Real:
    return Z0X(l, c, j) - (1 - exX(j)) * sum(GFX(l, k, c + z, j) * uX(k, c, j) for k in range(luX))
@table(LX, nX, 2, nbX)
def dX(l: Nat, c: Nat, z: Nat, a: Nat) -> Real:
    return hhX(c) * ((sum(ucX(l, j, a) * YX(l, c, z, j) for j in range(nsX)) if l < luX else 0) + sum(vcX(l, j, a) * ZX(l, c, z, j) for j in range(nsX)) + sum(scX(l, i, a) * sX(l, c, i) for i in range(nSX)))
assert luX <= LX and all(0 < nuuX(j) for j in range(nsX)) and all((L <= l + k and l <= L + k and (l + k + L) % 2 == 0) or gtX(l, k, L) == 0 for l in range(LX) for k in range(LX) for L in range(LX))
# The constant of the hole inequalities, and minus the sum of the occupied levels.
CQX = sum(wD(exX(j), holeX(j)) * (nuuX(j) * nvvX(j) - nuvX(j) ** 2) for j in range(nsX))
CSX = sum((2 * real(l) + 1) * sum(2 * sum(scX(l, i, a) * sum(ovX(a, b) * scX(l, i, b) for b in range(nbX)) for a in range(nbX)) for i in range(nSX)) for l in range(LX))

# ---- 7X. The radial problems: a Riccati sweep (Sturm sequence) over the cells, and the finite-rank part against its Green's function.
def potX(l: Nat, c: Nat, z: Nat) -> Real:
    return (rX(c + 1) - rX(c)) ** 2 * (l * (real(l) + 1) / 2 * ((3 * ((rX(c) + rX(c + 1)) / 2) - 2 * rX(c + z)) / ((rX(c) + rX(c + 1)) / 2) ** 3) - ZN(0) / rX(c + z) + VX(c + z))
@table(LX, nX, 2)
def qX(l: Nat, c: Nat, z: Nat) -> Real:
    return 0 if c == 0 else 0.9 * potX(l, c, z) / (0.9 + potX(l, c, z))
def cAX(l: Nat, c: Nat) -> Real:
    return rob(0) if c == nX else 1 if c == 0 else (1 / 2 + (3 * qX(l, c, 0) + qX(l, c, 1)) / 12) / (rX(c + 1) - rX(c)) + 1 / (2 * rX(c))
@table(LX, nX)
def cBX(l: Nat, c: Nat) -> Real:
    return 0 if c == 0 else (-1 / 2 + (qX(l, c, 0) + qX(l, c, 1)) / 12) / (rX(c + 1) - rX(c))
def cCX(l: Nat, c: Nat) -> Real:
    return -(ZN(0) + 1) / 2 if c == 0 else (1 / 2 + (qX(l, c, 0) + 3 * qX(l, c, 1)) / 12) / (rX(c + 1) - rX(c)) - 1 / (2 * rX(c + 1))
@table(LX, nX + 1)
def DX(l: Nat, c: Nat) -> Real:
    return cAX(l, c) + sum(real(1000) if c == nodeX(t) else 0 for t in range(nDX)) + (0 if c == 0 else cCX(l, c - 1) - cBX(l, c - 1) ** 2 / DX(l, c - 1))
@table(nbX, nX)
def ehX(a: Nat, c: Nat) -> Real:
    return hhX(c) * eX(a, c)
@table(LX, nbX, nX, 2)
def dTX(l: Nat, a: Nat, c: Nat, z: Nat) -> Real:
    return dX(l, c, z, a)
def yX(l: Nat, a: Nat, c: Nat, z: Nat) -> Real:
    return ehX(a, c) if a < nbX else dTX(l, a - nbX, c, z) if a < 2 * nbX else 0
@table(LX, 2 * nbX + nDX, nX + 1)
def TX(l: Nat, a: Nat, c: Nat) -> Real:
    return (0 if c == nX else (2 * yX(l, a, c, 0) + yX(l, a, c, 1)) / 6) + (1 if 2 * nbX <= a and c == nodeX(a - 2 * nbX) else real(0)) + (0 if c == 0 else (yX(l, a, c - 1, 0) + 2 * yX(l, a, c - 1, 1)) / 6 - cBX(l, c - 1) / DX(l, c - 1) * TX(l, a, c - 1))
@table(LX, nX + 1)
def iDX(l: Nat, c: Nat) -> Real:
    return 1 / DX(l, c)
@table(LX, 2 * nbX + nDX, 2 * nbX + nDX)
def G0X(l: Nat, a: Nat, b: Nat) -> Real:
    return 0 if a < b else sum(iDX(l, c) * (TX(l, a, c) * TX(l, b, c)) for c in range(nX + 1)) + sum(hhX(c) * (yX(l, a, c, 0) * yX(l, b, c, 0) + yX(l, a, c, 1) * yX(l, b, c, 1)) for c in range(nX)) / 1.2 + (0.00000000000001 if a == b else 0)
def GX(l: Nat, a: Nat, b: Nat) -> Real:
    return G0X(l, b, a) if a < b else G0X(l, a, b)
assert all(rX(1) * ((ZN(0) + 1) ** 2 / 2 - VX(z)) <= 1 for z in range(2)) and all(2 * abs(rob(0)) * Rs(0) * (1 + abs(rob(0)) * Rs(0)) + ZN(0) * rX(c + 1) - min(VX(c + z), 0) * rX(c + 1) ** 2 - max(VX(c + z), 0) * rX(c) ** 2 <= LX * (real(LX) + 1) / 2 for c in range(nX) for z in range(2)) and all(nodeX(t) < nX + 1 for t in range(nDX))
assert all(all(c == 0 or 0 < 0.9 + potX(l, c, z) for c in range(nX) for z in range(2)) and all(0 < DX(l, c) for c in range(nX + 1)) and psd(2 * nbX + nDX, lambda i, j: GX(l, i, j) + sum(GX(l, a, i) * GX(l, nbX + a, j) for a in range(nbX)) - 1000 * sum(GX(l, 2 * nbX + t, i) * GX(l, 2 * nbX + t, j) for t in range(nDX))) for l in range(LX))

# ---- 5F. The modes of the repulsion in a sphere of species 1.
def sizeF(i: Nat) -> Nat: ...
nF = sizeF(0)
LF = sizeF(1)
luF = sizeF(2)
nbF = sizeF(3)
nsF = sizeF(4)
nPF = sizeF(5)
nqF = sizeF(6)
nSF = sizeF(7)
nDF = sizeF(8)
def rF(p: Nat) -> Real: ...
def chiF(k: Nat, p: Nat) -> Real: ...
def trF(q: Nat) -> Real: ...
def tchiF(k: Nat, q: Nat) -> Real: ...
def rhoF(q: Nat) -> Real: ...
def sigF(L: Nat, j: Nat, q: Nat) -> Real: ...
def CF(L: Nat, j: Nat, k: Nat) -> Real: ...
def eF(a: Nat, c: Nat) -> Real: ...
def ucF(l: Nat, j: Nat, a: Nat) -> Real: ...
def vcF(l: Nat, j: Nat, a: Nat) -> Real: ...
def scF(l: Nat, i: Nat, a: Nat) -> Real: ...
def nodeF(t: Nat) -> Nat: ...
def exF(j: Nat) -> Real: ...
assert 0 < nF and rF(0) == 0 and rF(nF) == Rs(1) and all(rF(c) < rF(c + 1) for c in range(nF)) and 0 < LF and 0 <= om(1) and 0 <= vbe(1, 0) and 0 < Rs(1)
assert all(all(0 <= chiF(k, p) and chiF(k, p) <= 1 and (nG <= k or chiF(k, p) == 1) for p in range(nF + 1)) and all((chiF(k, c) == 0 and chiF(k, c + 1) == 0) or rF(c + 1) - rF(c) <= kh(k) for c in range(nF)) for k in range(nK))
@table(nK)
def faF(k: Nat) -> Real:
    return 2 * ka(k) - 4 * ka(k) ** 2 / (4 * ka(k) + vbe(1, 0)) if k < nG else ka(k)
@table(nK, nM)
def wtF(k: Nat, m: Nat) -> Real:
    return kc(k) * (om(1) * p32(4 * ka(k)) / p32(4 * ka(k) + vbe(1, 0)) * ((8 * ka(k) ** 2 / (4 * ka(k) + vbe(1, 0))) ** m / factorial(m)) if k < nG else (2 * ka(k)) ** m / factorial(m))
@table(nF + 1, nK)
def phF(p: Nat, k: Nat) -> Real:
    return chiF(k, p) * exp(-faF(k) * rF(p) ** 2)
@table(nqF, nM, nK)
def tfF(q: Nat, m: Nat, k: Nat) -> Real:
    return tchiF(k, q) * exp(-faF(k) * trF(q) ** 2) * trF(q) ** m
@table(nqF, nM, nK)
def wfF(q: Nat, m: Nat, k: Nat) -> Real:
    return wtF(k, m) * tfF(q, m, k)
@table(nF + 1, nM)
def pwF(p: Nat, m: Nat) -> Real:
    return rF(p) ** m
@table(nF + 1, nqF, nM)
def KAF(p: Nat, q: Nat, m: Nat) -> Real:
    return sum(wfF(q, m, k) * phF(p, k) for k in range(nK)) * pwF(p, m)
@table(LF, nF + 1, nqF)
def KLF(L: Nat, p: Nat, q: Nat) -> Real:
    return sum(cn(m, L) * KAF(p, q, m) for m in range(nM))
@table(nF + 1, nsF, LF)
def FF(p: Nat, j: Nat, L: Nat) -> Real:
    return sum(sigF(L, j, q) * KLF(L, p, q) for q in range(nqF))
@table(LF, nK, nM, nsF)
def U0F(L: Nat, k: Nat, m: Nat, j: Nat) -> Real:
    return sum(sigF(L, j, q) * tfF(q, m, k) for q in range(nqF))
@table(LF, nsF, nK, nM)
def UF(L: Nat, j: Nat, k: Nat, m: Nat) -> Real:
    return U0F(L, k, m, j)
@table(LF, nK, nM)
def wcF(L: Nat, k: Nat, m: Nat) -> Real:
    return wtF(k, m) * cn(m, L)
assert all(all(CF(L, i, j) == CF(L, j, i) for i in range(nsF) for j in range(nsF)) and psd(nsF, lambda i, j: CF(L, i, j) - sum(CF(L, k, i) * CF(L, k, j) for k in range(nsF)) - sum(wcF(L, k, m) * (UF(L, i, k, m) * UF(L, j, k, m)) for k in range(nK) for m in range(nM)) / 2) for L in range(LF))
@table(nK, nM)
def thF(k: Nat, m: Nat) -> Real:
    return sum(rhoF(q) * tfF(q, m, k) for q in range(nqF))
DHF = sum(0 if k < nG else sum(wcF(0, k, m) * thF(k, m) ** 2 for m in range(nM)) / 2 for k in range(nK))
@table(nF + 1)
def VSF(p: Nat) -> Real:
    return sum(0 if k < nG else sum(wcF(0, k, m) * thF(k, m) * pwF(p, m) for m in range(nM)) * phF(p, k) - kc(k) * chiF(k, p) ** 2 / 2 for k in range(nK))
@table(nF + 1)
def VF(p: Nat) -> Real:
    return VSF(p) + (v0(1) + sum(vb(1, i) * exp(-vbe(1, i) * rF(p) ** 2) for i in range(nO))) - S0 - mu - errN

# ---- 6F. The finite-rank part of the one-electron operator.
@table(nF)
def hhF(c: Nat) -> Real:
    return 0 if c == 0 else rF(c + 1) - rF(c)
@table(nF, nbF)
def etF(c: Nat, a: Nat) -> Real:
    return eF(a, c)
@table(luF, nF, nsF)
def utF(l: Nat, c: Nat, j: Nat) -> Real:
    return sum(ucF(l, j, a) * etF(c, a) for a in range(nbF))
def uF(l: Nat, c: Nat, j: Nat) -> Real:
    return utF(l, c, j) if l < luF else 0
@table(LF, nF, nsF)
def vF(l: Nat, c: Nat, j: Nat) -> Real:
    return sum(vcF(l, j, a) * etF(c, a) for a in range(nbF))
@table(LF, nF, nSF)
def sF(l: Nat, c: Nat, i: Nat) -> Real:
    return sum(scF(l, i, a) * etF(c, a) for a in range(nbF))
@table(nbF, nbF)
def ovF(a: Nat, b: Nat) -> Real:
    return sum(hhF(c) * (eF(a, c) * eF(b, c)) for c in range(nF))
def ugF(l: Nat, j: Nat, a: Nat) -> Real:
    return ucF(l, j, a) if l < luF else 0
@table(LF, nsF, nbF)
def ouF(l: Nat, j: Nat, a: Nat) -> Real:
    return sum(ovF(a, b) * ugF(l, j, b) for b in range(nbF))
@table(LF, nsF, nbF)
def owF(l: Nat, j: Nat, a: Nat) -> Real:
    return sum(ovF(a, b) * vcF(l, j, b) for b in range(nbF))
@table(nsF, nsF, LF)
def uuF(i: Nat, j: Nat, l: Nat) -> Real:
    return sum(ugF(l, i, a) * ouF(l, j, a) for a in range(nbF))
@table(nsF, nsF, LF)
def vvF(i: Nat, j: Nat, l: Nat) -> Real:
    return sum(vcF(l, i, a) * owF(l, j, a) for a in range(nbF))
@table(nsF)
def nuuF(j: Nat) -> Real:
    return sum((2 * real(l) + 1) * uuF(j, j, l) for l in range(LF))
@table(nsF)
def nvvF(j: Nat) -> Real:
    return sum((2 * real(l) + 1) * vvF(j, j, l) for l in range(LF))
@table(nsF)
def nuvF(j: Nat) -> Real:
    return sum((2 * real(l) + 1) * sum(ugF(l, j, a) * owF(l, j, a) for a in range(nbF)) for l in range(LF))
@table(luF, nsF, nsF)
def AuF(l: Nat, i: Nat, j: Nat) -> Real:
    return sum(gg(L, k, l) * (CF(L, i, j) * vvF(i, j, k)) for L in range(LF) for k in range(LF))
@table(LF, nsF, nsF)
def AvF(l: Nat, i: Nat, j: Nat) -> Real:
    return sum(gg(L, k, l) * (CF(L, i, j) * uuF(i, j, k)) for L in range(LF) for k in range(LF))
@table(nsF, nsF, LF)
def uvF(i: Nat, j: Nat, l: Nat) -> Real:
    return sum(ugF(l, i, a) * owF(l, j, a) for a in range(nbF))
@table(luF, nsF, nsF)
def AwF(l: Nat, i: Nat, j: Nat) -> Real:
    return sum(gg(L, k, l) * (CF(L, i, j) * uvF(j, i, k)) for L in range(LF) for k in range(LF))
@table(luF, nsF, nsF)
def AxF(l: Nat, i: Nat, j: Nat) -> Real:
    return sum(gg(L, k, l) * (CF(L, i, j) * uvF(i, j, k)) for L in range(LF) for k in range(LF))
def holeF(j: Nat) -> Real:
    return real(0) if j < nPF else 1
@table(luF, nsF, nsF)
def BuF(l: Nat, j: Nat, i: Nat) -> Real:
    return (1 - exF(j) * exF(i)) * AuF(l, j, i)
@table(LF, nsF, nsF)
def BvF(l: Nat, j: Nat, i: Nat) -> Real:
    return (1 - exF(j) * exF(i)) * AvF(l, j, i)
@table(luF, nsF, nsF)
def BwF(l: Nat, j: Nat, i: Nat) -> Real:
    return (exF(i) - exF(j)) * AwF(l, j, i)
@table(luF, nsF, nsF)
def BxF(l: Nat, j: Nat, i: Nat) -> Real:
    return (exF(i) - exF(j)) * AxF(l, j, i)
@table(LF, nF, nsF)
def Z0F(l: Nat, c: Nat, j: Nat) -> Real:
    return sum(BvF(l, j, i) * vF(l, c, i) for i in range(nsF)) + (sum(BxF(l, j, i) * uF(l, c, i) for i in range(nsF)) if l < luF else 0) - wA(exF(j), holeF(j)) * nuuF(j) * vF(l, c, j)
@table(LF, LF, LF)
def gtF(l: Nat, k: Nat, L: Nat) -> Real:
    return gg(L, k, l)
def GFF(l: Nat, k: Nat, p: Nat, j: Nat) -> Real:
    return sum(gtF(l, k, l + k - 2 * i) * FF(p, j, l + k - 2 * i) if l + k - 2 * i < LF else 0 for i in range(min(k, (l + k) // 2) + 1))
@table(luF, nF, 2, nsF)
def YF(l: Nat, c: Nat, z: Nat, j: Nat) -> Real:
    return (1 - exF(j)) * sum(GFF(l, k, c + z, j) * vF(k, c, j) for k in range(LF)) - sum(BuF(l, j, i) * uF(l, c, i) + BwF(l, j, i) * vF(l, c, i) for i in range(nsF)) - wB(exF(j), holeF(j)) * nvvF(j) * uF(l, c, j) - wC(exF(j), holeF(j)) * nuvF(j) * vF(l, c, j)
@table(LF, nF, 2, nsF)
def ZF(l: Nat, c: Nat, z: Nat, j: Nat) -> Real:
    return Z0F(l, c, j) - (1 - exF(j)) * sum(GFF(l, k, c + z, j) * uF(k, c, j) for k in range(luF))
@table(LF, nF, 2, nbF)
def dF(l: Nat, c: Nat, z: Nat, a: Nat) -> Real:
    return hhF(c) * ((sum(ucF(l, j, a) * YF(l, c, z, j) for j in range(nsF)) if l < luF else 0) + sum(vcF(l, j, a) * ZF(l, c, z, j) for j in range(nsF)) + sum(scF(l, i, a) * sF(l, c, i) for i in range(nSF)))
assert luF <= LF and all(0 < nuuF(j) for j in range(nsF)) and all((L <= l + k and l <= L + k and (l + k + L) % 2 == 0) or gtF(l, k, L) == 0 for l in range(LF) for k in range(LF) for L in range(LF))
# The constant of the hole inequalities, and minus the sum of the occupied levels.
CQF = sum(wD(exF(j), holeF(j)) * (nuuF(j) * nvvF(j) - nuvF(j) ** 2) for j in range(nsF))
CSF = sum((2 * real(l) + 1) * sum(2 * sum(scF(l, i, a) * sum(ovF(a, b) * scF(l, i, b) for b in range(nbF)) for a in range(nbF)) for i in range(nSF)) for l in range(LF))

# ---- 7F. The radial problems: a Riccati sweep (Sturm sequence) over the cells, and the finite-rank part against its Green's function.
def potF(l: Nat, c: Nat, z: Nat) -> Real:
    return (rF(c + 1) - rF(c)) ** 2 * (l * (real(l) + 1) / 2 * ((3 * ((rF(c) + rF(c + 1)) / 2) - 2 * rF(c + z)) / ((rF(c) + rF(c + 1)) / 2) ** 3) - ZN(1) / rF(c + z) + VF(c + z))
@table(LF, nF, 2)
def qF(l: Nat, c: Nat, z: Nat) -> Real:
    return 0 if c == 0 else 0.9 * potF(l, c, z) / (0.9 + potF(l, c, z))
def cAF(l: Nat, c: Nat) -> Real:
    return rob(1) if c == nF else 1 if c == 0 else (1 / 2 + (3 * qF(l, c, 0) + qF(l, c, 1)) / 12) / (rF(c + 1) - rF(c)) + 1 / (2 * rF(c))
@table(LF, nF)
def cBF(l: Nat, c: Nat) -> Real:
    return 0 if c == 0 else (-1 / 2 + (qF(l, c, 0) + qF(l, c, 1)) / 12) / (rF(c + 1) - rF(c))
def cCF(l: Nat, c: Nat) -> Real:
    return -(ZN(1) + 1) / 2 if c == 0 else (1 / 2 + (qF(l, c, 0) + 3 * qF(l, c, 1)) / 12) / (rF(c + 1) - rF(c)) - 1 / (2 * rF(c + 1))
@table(LF, nF + 1)
def DF(l: Nat, c: Nat) -> Real:
    return cAF(l, c) + sum(real(1000) if c == nodeF(t) else 0 for t in range(nDF)) + (0 if c == 0 else cCF(l, c - 1) - cBF(l, c - 1) ** 2 / DF(l, c - 1))
@table(nbF, nF)
def ehF(a: Nat, c: Nat) -> Real:
    return hhF(c) * eF(a, c)
@table(LF, nbF, nF, 2)
def dTF(l: Nat, a: Nat, c: Nat, z: Nat) -> Real:
    return dF(l, c, z, a)
def yF(l: Nat, a: Nat, c: Nat, z: Nat) -> Real:
    return ehF(a, c) if a < nbF else dTF(l, a - nbF, c, z) if a < 2 * nbF else 0
@table(LF, 2 * nbF + nDF, nF + 1)
def TF(l: Nat, a: Nat, c: Nat) -> Real:
    return (0 if c == nF else (2 * yF(l, a, c, 0) + yF(l, a, c, 1)) / 6) + (1 if 2 * nbF <= a and c == nodeF(a - 2 * nbF) else real(0)) + (0 if c == 0 else (yF(l, a, c - 1, 0) + 2 * yF(l, a, c - 1, 1)) / 6 - cBF(l, c - 1) / DF(l, c - 1) * TF(l, a, c - 1))
@table(LF, nF + 1)
def iDF(l: Nat, c: Nat) -> Real:
    return 1 / DF(l, c)
@table(LF, 2 * nbF + nDF, 2 * nbF + nDF)
def G0F(l: Nat, a: Nat, b: Nat) -> Real:
    return 0 if a < b else sum(iDF(l, c) * (TF(l, a, c) * TF(l, b, c)) for c in range(nF + 1)) + sum(hhF(c) * (yF(l, a, c, 0) * yF(l, b, c, 0) + yF(l, a, c, 1) * yF(l, b, c, 1)) for c in range(nF)) / 1.2 + (0.00000000000001 if a == b else 0)
def GF(l: Nat, a: Nat, b: Nat) -> Real:
    return G0F(l, b, a) if a < b else G0F(l, a, b)
assert all(rF(1) * ((ZN(1) + 1) ** 2 / 2 - VF(z)) <= 1 for z in range(2)) and all(2 * abs(rob(1)) * Rs(1) * (1 + abs(rob(1)) * Rs(1)) + ZN(1) * rF(c + 1) - min(VF(c + z), 0) * rF(c + 1) ** 2 - max(VF(c + z), 0) * rF(c) ** 2 <= LF * (real(LF) + 1) / 2 for c in range(nF) for z in range(2)) and all(nodeF(t) < nF + 1 for t in range(nDF))
assert all(all(c == 0 or 0 < 0.9 + potF(l, c, z) for c in range(nF) for z in range(2)) and all(0 < DF(l, c) for c in range(nF + 1)) and psd(2 * nbF + nDF, lambda i, j: GF(l, i, j) + sum(GF(l, a, i) * GF(l, nbF + a, j) for a in range(nbF)) - 1000 * sum(GF(l, 2 * nbF + t, i) * GF(l, 2 * nbF + t, j) for t in range(nDF))) for l in range(LF))

# ---- 8. The total.
total = 90 * mu - sum((DL(k) + 0.0001) / 2 if k < nG else 0 for k in range(nK)) - (DHX + CQX + CSX) - 4 * (DHF + CQF + CSF)
assert -7667.6717 <= show(total + (36 * ZC + 81 + 324 / sqrt(2)) / BD)
```

The certificate's arrays, by value or by size: size = [27, 12, 343, 17, 3905422, 210, 44, 145]; scal = [-0.890155429232996, 0.0001, 4e-06]; kc: 27; ka: 27; kh: 27; unit: 343 × 3; be: 343; ga: 12 × 343; gf: 343; Rs = [1.96875, 1.5810546875]; rob = [0.008651499791689016, 0.3289145771549456]; om = [0.867258754453369, 0.9244949034232184]; v0 = [-74.43830392154275, -57.0579842357065]; vb: 2 × 17; vbe: 2 × 17; jo: 5 × 17; flip: 3 × 343; flipN = [[0, 3, 2, 1, 4], [0, 1, 4, 3, 2], [0, 1, 2, 3, 4]]; sym: 12 × 3; sizeX = [5078, 44, 5, 56, 100, 84, 92, 4, 11]; rX: 5079; chiX: 27 × 5079; trX: 92; tchiX: 27 × 92; rhoX: 92; sigX: 44 × 100 × 92; CX: 44 × 100 × 100; eX: 56 × 5078; ucX: 5 × 100 × 56; vcX: 44 × 100 × 56; scX: 44 × 4 × 56; nodeX = [857, 1264, 1671, 2079, 2486, 2893, 3300, 3707, 4114, 4521, 4928]; exX: 100; sizeF = [2578, 24, 4, 30, 58, 50, 52, 2, 5]; rF: 2579; chiF: 27 × 2579; trF: 52; tchiF: 27 × 52; rhoF: 52; sigF: 24 × 58 × 52; CF: 24 × 58 × 58; eF: 30 × 2578; ucF: 4 × 58 × 30; vcF: 24 × 58 × 30; scF: 24 × 2 × 30; nodeF = [764, 1199, 1634, 2069, 2503]; exF: 58.

The calls to `show` printed:

```text
[-7667.671356641171265207509 +/- 2.58e-22]
```

## Proof

Comments that start with `-->` or `/->` are Lean's own output: what is new in the first goal and its hypotheses before the next tactic, apart from very long entries. In them, … is a subterm that hasn't changed since that goal or hypothesis was last shown.

```lean
/-! ## The tables and assertions of one species -/
set_option genInjectivity false in
set_option genSizeOf false in
structure MT.Sp (sp : ℕ) where
  size : ℕ → ℕ
  n : ℕ
  n_eq : n = (size (0 : ℕ))
  L : ℕ
  L_eq : L = (size (1 : ℕ))
  lu : ℕ
  lu_eq : lu = (size (2 : ℕ))
  nb : ℕ
  nb_eq : nb = (size (3 : ℕ))
  ns : ℕ
  ns_eq : ns = (size (4 : ℕ))
  nP : ℕ
  nP_eq : nP = (size (5 : ℕ))
  nq : ℕ
  nq_eq : nq = (size (6 : ℕ))
  nS : ℕ
  nS_eq : nS = (size (7 : ℕ))
  nD : ℕ
  nD_eq : nD = (size (8 : ℕ))
  r : ℕ → ℝ
  chi : ℕ → ℕ → ℝ
  tr : ℕ → ℝ
  tchi : ℕ → ℕ → ℝ
  rho : ℕ → ℝ
  sig : ℕ → ℕ → ℕ → ℝ
  C : ℕ → ℕ → ℕ → ℝ
  e : ℕ → ℕ → ℝ
  uc : ℕ → ℕ → ℕ → ℝ
  vc : ℕ → ℕ → ℕ → ℝ
  sc : ℕ → ℕ → ℕ → ℝ
  node : ℕ → ℕ
  ex : ℕ → ℝ
  fa : ℕ → ℝ
  fa_eq (k_ : ℕ) : fa k_ = ((if (k_ < Numerics.nG) then (((2 : ℝ) * (Numerics.ka k_)) - (((4 : ℝ) * ((Numerics.ka k_) ^ (2 : ℕ))) / (((4 : ℝ) * (Numerics.ka k_)) + (Numerics.vbe sp (0 : ℕ))))) else (Numerics.ka k_)))
  wt : ℕ → ℕ → ℝ
  wt_eq (k_ : ℕ) (m_ : ℕ) : wt k_ m_ = (((Numerics.kc k_) * (if (k_ < Numerics.nG) then ((((Numerics.om sp) * (Numerics.p32 ((4 : ℝ) * (Numerics.ka k_)))) / (Numerics.p32 (((4 : ℝ) * (Numerics.ka k_)) + (Numerics.vbe sp (0 : ℕ))))) * (((((8 : ℝ) * ((Numerics.ka k_) ^ (2 : ℕ))) / (((4 : ℝ) * (Numerics.ka k_)) + (Numerics.vbe sp (0 : ℕ)))) ^ m_) / (Nat.cast (Nat.factorial m_) : ℝ))) else ((((2 : ℝ) * (Numerics.ka k_)) ^ m_) / (Nat.cast (Nat.factorial m_) : ℝ)))))
  ph : ℕ → ℕ → ℝ
  ph_eq (p_ : ℕ) (k_ : ℕ) : ph p_ k_ = (((chi k_ p_) * (Real.exp ((-(fa k_)) * ((r p_) ^ (2 : ℕ))))))
  tf : ℕ → ℕ → ℕ → ℝ
  tf_eq (q_ : ℕ) (m_ : ℕ) (k_ : ℕ) : tf q_ m_ k_ = ((((tchi k_ q_) * (Real.exp ((-(fa k_)) * ((tr q_) ^ (2 : ℕ))))) * ((tr q_) ^ m_)))
  wf : ℕ → ℕ → ℕ → ℝ
  wf_eq (q_ : ℕ) (m_ : ℕ) (k_ : ℕ) : wf q_ m_ k_ = (((wt k_ m_) * (tf q_ m_ k_)))
  pw : ℕ → ℕ → ℝ
  pw_eq (p_ : ℕ) (m_ : ℕ) : pw p_ m_ = (((r p_) ^ m_))
  KA : ℕ → ℕ → ℕ → ℝ
  KA_eq (p_ : ℕ) (q_ : ℕ) (m_ : ℕ) : KA p_ q_ m_ = (((∑ k_ ∈ Finset.range Numerics.nK, ((wf q_ m_ k_) * (ph p_ k_))) * (pw p_ m_)))
  KL : ℕ → ℕ → ℕ → ℝ
  KL_eq (L_ : ℕ) (p_ : ℕ) (q_ : ℕ) : KL L_ p_ q_ = ((∑ m_ ∈ Finset.range Numerics.nM, ((Numerics.cn m_ L_) * (KA p_ q_ m_))))
  F : ℕ → ℕ → ℕ → ℝ
  F_eq (p_ : ℕ) (j_ : ℕ) (L_ : ℕ) : F p_ j_ L_ = ((∑ q_ ∈ Finset.range nq, ((sig L_ j_ q_) * (KL L_ p_ q_))))
  U : ℕ → ℕ → ℕ → ℕ → ℝ
  U_eq (L_ : ℕ) (j_ : ℕ) (k_ : ℕ) (m_ : ℕ) : U L_ j_ k_ m_ = ((∑ q_ ∈ Finset.range nq, ((sig L_ j_ q_) * (tf q_ m_ k_))))
  wc : ℕ → ℕ → ℕ → ℝ
  wc_eq (L_ : ℕ) (k_ : ℕ) (m_ : ℕ) : wc L_ k_ m_ = (((wt k_ m_) * (Numerics.cn m_ L_)))
  th : ℕ → ℕ → ℝ
  th_eq (k_ : ℕ) (m_ : ℕ) : th k_ m_ = ((∑ q_ ∈ Finset.range nq, ((rho q_) * (tf q_ m_ k_))))
  DH : ℝ
  DH_eq : DH = (∑ k_ ∈ Finset.range Numerics.nK, (if (k_ < Numerics.nG) then (0 : ℝ) else ((∑ m_ ∈ Finset.range Numerics.nM, ((wc (0 : ℕ) k_ m_) * ((th k_ m_) ^ (2 : ℕ)))) / (2 : ℝ))))
  VS : ℕ → ℝ
  VS_eq (p_ : ℕ) : VS p_ = ((∑ k_ ∈ Finset.range Numerics.nK, (if (k_ < Numerics.nG) then (0 : ℝ) else (((∑ m_ ∈ Finset.range Numerics.nM, (((wc (0 : ℕ) k_ m_) * (th k_ m_)) * (pw p_ m_))) * (ph p_ k_)) - (((Numerics.kc k_) * ((chi k_ p_) ^ (2 : ℕ))) / (2 : ℝ))))))
  V : ℕ → ℝ
  V_eq (p_ : ℕ) : V p_ = ((((((VS p_) + ((Numerics.v0 sp) + (∑ i_ ∈ Finset.range Numerics.nO, ((Numerics.vb sp i_) * (Real.exp ((-(Numerics.vbe sp i_)) * ((r p_) ^ (2 : ℕ)))))))) - Numerics.S0) - Numerics.mu) - Numerics.errN))
  hh : ℕ → ℝ
  hh_eq (c_ : ℕ) : hh c_ = ((if (c_ = (0 : ℕ)) then (0 : ℝ) else ((r (c_ + (1 : ℕ))) - (r c_))))
  et : ℕ → ℕ → ℝ
  et_eq (c_ : ℕ) (a_ : ℕ) : et c_ a_ = ((e a_ c_))
  ut : ℕ → ℕ → ℕ → ℝ
  ut_eq (l_ : ℕ) (c_ : ℕ) (j_ : ℕ) : ut l_ c_ j_ = ((∑ a_ ∈ Finset.range nb, ((uc l_ j_ a_) * (et c_ a_))))
  u : ℕ → ℕ → ℕ → ℝ
  u_eq (l_ : ℕ) (c_ : ℕ) (j_ : ℕ) : u l_ c_ j_ = ((if (l_ < lu) then (ut l_ c_ j_) else (0 : ℝ)))
  v : ℕ → ℕ → ℕ → ℝ
  v_eq (l_ : ℕ) (c_ : ℕ) (j_ : ℕ) : v l_ c_ j_ = ((∑ a_ ∈ Finset.range nb, ((vc l_ j_ a_) * (et c_ a_))))
  s : ℕ → ℕ → ℕ → ℝ
  s_eq (l_ : ℕ) (c_ : ℕ) (i_ : ℕ) : s l_ c_ i_ = ((∑ a_ ∈ Finset.range nb, ((sc l_ i_ a_) * (et c_ a_))))
  ov : ℕ → ℕ → ℝ
  ov_eq (a_ : ℕ) (b_ : ℕ) : ov a_ b_ = ((∑ c_ ∈ Finset.range n, ((hh c_) * ((e a_ c_) * (e b_ c_)))))
  ug : ℕ → ℕ → ℕ → ℝ
  ug_eq (l_ : ℕ) (j_ : ℕ) (a_ : ℕ) : ug l_ j_ a_ = ((if (l_ < lu) then (uc l_ j_ a_) else (0 : ℝ)))
  ou : ℕ → ℕ → ℕ → ℝ
  ou_eq (l_ : ℕ) (j_ : ℕ) (a_ : ℕ) : ou l_ j_ a_ = ((∑ b_ ∈ Finset.range nb, ((ov a_ b_) * (ug l_ j_ b_))))
  ow : ℕ → ℕ → ℕ → ℝ
  ow_eq (l_ : ℕ) (j_ : ℕ) (a_ : ℕ) : ow l_ j_ a_ = ((∑ b_ ∈ Finset.range nb, ((ov a_ b_) * (vc l_ j_ b_))))
  uu : ℕ → ℕ → ℕ → ℝ
  uu_eq (i_ : ℕ) (j_ : ℕ) (l_ : ℕ) : uu i_ j_ l_ = ((∑ a_ ∈ Finset.range nb, ((ug l_ i_ a_) * (ou l_ j_ a_))))
  vv : ℕ → ℕ → ℕ → ℝ
  vv_eq (i_ : ℕ) (j_ : ℕ) (l_ : ℕ) : vv i_ j_ l_ = ((∑ a_ ∈ Finset.range nb, ((vc l_ i_ a_) * (ow l_ j_ a_))))
  nuu : ℕ → ℝ
  nuu_eq (j_ : ℕ) : nuu j_ = ((∑ l_ ∈ Finset.range L, ((((2 : ℝ) * ((Nat.cast l_ : ℝ))) + (1 : ℝ)) * (uu j_ j_ l_))))
  nvv : ℕ → ℝ
  nvv_eq (j_ : ℕ) : nvv j_ = ((∑ l_ ∈ Finset.range L, ((((2 : ℝ) * ((Nat.cast l_ : ℝ))) + (1 : ℝ)) * (vv j_ j_ l_))))
  nuv : ℕ → ℝ
  nuv_eq (j_ : ℕ) : nuv j_ = ((∑ l_ ∈ Finset.range L, ((((2 : ℝ) * ((Nat.cast l_ : ℝ))) + (1 : ℝ)) * (∑ a_ ∈ Finset.range nb, ((ug l_ j_ a_) * (ow l_ j_ a_))))))
  Au : ℕ → ℕ → ℕ → ℝ
  Au_eq (l_ : ℕ) (i_ : ℕ) (j_ : ℕ) : Au l_ i_ j_ = ((∑ L_ ∈ Finset.range L, (∑ k_ ∈ Finset.range L, ((Numerics.gg L_ k_ l_) * ((C L_ i_ j_) * (vv i_ j_ k_))))))
  Av : ℕ → ℕ → ℕ → ℝ
  Av_eq (l_ : ℕ) (i_ : ℕ) (j_ : ℕ) : Av l_ i_ j_ = ((∑ L_ ∈ Finset.range L, (∑ k_ ∈ Finset.range L, ((Numerics.gg L_ k_ l_) * ((C L_ i_ j_) * (uu i_ j_ k_))))))
  uv : ℕ → ℕ → ℕ → ℝ
  uv_eq (i_ : ℕ) (j_ : ℕ) (l_ : ℕ) : uv i_ j_ l_ = ((∑ a_ ∈ Finset.range nb, ((ug l_ i_ a_) * (ow l_ j_ a_))))
  Aw : ℕ → ℕ → ℕ → ℝ
  Aw_eq (l_ : ℕ) (i_ : ℕ) (j_ : ℕ) : Aw l_ i_ j_ = ((∑ L_ ∈ Finset.range L, (∑ k_ ∈ Finset.range L, ((Numerics.gg L_ k_ l_) * ((C L_ i_ j_) * (uv j_ i_ k_))))))
  Ax : ℕ → ℕ → ℕ → ℝ
  Ax_eq (l_ : ℕ) (i_ : ℕ) (j_ : ℕ) : Ax l_ i_ j_ = ((∑ L_ ∈ Finset.range L, (∑ k_ ∈ Finset.range L, ((Numerics.gg L_ k_ l_) * ((C L_ i_ j_) * (uv i_ j_ k_))))))
  hole : ℕ → ℝ
  hole_eq (j_ : ℕ) : hole j_ = ((if (j_ < nP) then ((0 : ℝ)) else (1 : ℝ)))
  Bu : ℕ → ℕ → ℕ → ℝ
  Bu_eq (l_ : ℕ) (j_ : ℕ) (i_ : ℕ) : Bu l_ j_ i_ = ((((1 : ℝ) - ((ex j_) * (ex i_))) * (Au l_ j_ i_)))
  Bv : ℕ → ℕ → ℕ → ℝ
  Bv_eq (l_ : ℕ) (j_ : ℕ) (i_ : ℕ) : Bv l_ j_ i_ = ((((1 : ℝ) - ((ex j_) * (ex i_))) * (Av l_ j_ i_)))
  Bw : ℕ → ℕ → ℕ → ℝ
  Bw_eq (l_ : ℕ) (j_ : ℕ) (i_ : ℕ) : Bw l_ j_ i_ = ((((ex i_) - (ex j_)) * (Aw l_ j_ i_)))
  Bx : ℕ → ℕ → ℕ → ℝ
  Bx_eq (l_ : ℕ) (j_ : ℕ) (i_ : ℕ) : Bx l_ j_ i_ = ((((ex i_) - (ex j_)) * (Ax l_ j_ i_)))
  Z0 : ℕ → ℕ → ℕ → ℝ
  Z0_eq (l_ : ℕ) (c_ : ℕ) (j_ : ℕ) : Z0 l_ c_ j_ = ((((∑ i_ ∈ Finset.range ns, ((Bv l_ j_ i_) * (v l_ c_ i_))) + (if (l_ < lu) then (∑ i_ ∈ Finset.range ns, ((Bx l_ j_ i_) * (u l_ c_ i_))) else (0 : ℝ))) - (((Numerics.wA (ex j_) (hole j_)) * (nuu j_)) * (v l_ c_ j_))))
  gt : ℕ → ℕ → ℕ → ℝ
  gt_eq (l_ : ℕ) (k_ : ℕ) (L_ : ℕ) : gt l_ k_ L_ = ((Numerics.gg L_ k_ l_))
  GF : ℕ → ℕ → ℕ → ℕ → ℝ
  GF_eq (l_ : ℕ) (k_ : ℕ) (p_ : ℕ) (j_ : ℕ) : GF l_ k_ p_ j_ = ((∑ i_ ∈ Finset.range ((min k_ ((l_ + k_) / (2 : ℕ))) + (1 : ℕ)), (if (((l_ + k_) - ((2 : ℕ) * i_)) < L) then ((gt l_ k_ ((l_ + k_) - ((2 : ℕ) * i_))) * (F p_ j_ ((l_ + k_) - ((2 : ℕ) * i_)))) else (0 : ℝ))))
  Y : ℕ → ℕ → ℕ → ℕ → ℝ
  Y_eq (l_ : ℕ) (c_ : ℕ) (z_ : ℕ) (j_ : ℕ) : Y l_ c_ z_ j_ = (((((((1 : ℝ) - (ex j_)) * (∑ k_ ∈ Finset.range L, ((GF l_ k_ (c_ + z_) j_) * (v k_ c_ j_)))) - (∑ i_ ∈ Finset.range ns, (((Bu l_ j_ i_) * (u l_ c_ i_)) + ((Bw l_ j_ i_) * (v l_ c_ i_))))) - (((Numerics.wB (ex j_) (hole j_)) * (nvv j_)) * (u l_ c_ j_))) - (((Numerics.wC (ex j_) (hole j_)) * (nuv j_)) * (v l_ c_ j_))))
  Z : ℕ → ℕ → ℕ → ℕ → ℝ
  Z_eq (l_ : ℕ) (c_ : ℕ) (z_ : ℕ) (j_ : ℕ) : Z l_ c_ z_ j_ = (((Z0 l_ c_ j_) - (((1 : ℝ) - (ex j_)) * (∑ k_ ∈ Finset.range lu, ((GF l_ k_ (c_ + z_) j_) * (u k_ c_ j_))))))
  d : ℕ → ℕ → ℕ → ℕ → ℝ
  d_eq (l_ : ℕ) (c_ : ℕ) (z_ : ℕ) (a_ : ℕ) : d l_ c_ z_ a_ = (((hh c_) * (((if (l_ < lu) then (∑ j_ ∈ Finset.range ns, ((uc l_ j_ a_) * (Y l_ c_ z_ j_))) else (0 : ℝ)) + (∑ j_ ∈ Finset.range ns, ((vc l_ j_ a_) * (Z l_ c_ z_ j_)))) + (∑ i_ ∈ Finset.range nS, ((sc l_ i_ a_) * (s l_ c_ i_))))))
  CQ : ℝ
  CQ_eq : CQ = (∑ j_ ∈ Finset.range ns, ((Numerics.wD (ex j_) (hole j_)) * (((nuu j_) * (nvv j_)) - ((nuv j_) ^ (2 : ℕ)))))
  CS : ℝ
  CS_eq : CS = (∑ l_ ∈ Finset.range L, ((((2 : ℝ) * ((Nat.cast l_ : ℝ))) + (1 : ℝ)) * (∑ i_ ∈ Finset.range nS, ((2 : ℝ) * (∑ a_ ∈ Finset.range nb, ((sc l_ i_ a_) * (∑ b_ ∈ Finset.range nb, ((ov a_ b_) * (sc l_ i_ b_)))))))))
  pot : ℕ → ℕ → ℕ → ℝ
  pot_eq (l_ : ℕ) (c_ : ℕ) (z_ : ℕ) : pot l_ c_ z_ = (((((r (c_ + (1 : ℕ))) - (r c_)) ^ (2 : ℕ)) * ((((((Nat.cast l_ : ℝ) * (((Nat.cast l_ : ℝ)) + (1 : ℝ))) / (2 : ℝ)) * ((((3 : ℝ) * (((r c_) + (r (c_ + (1 : ℕ)))) / (2 : ℝ))) - ((2 : ℝ) * (r (c_ + z_)))) / ((((r c_) + (r (c_ + (1 : ℕ)))) / (2 : ℝ)) ^ (3 : ℕ)))) - ((Numerics.ZN sp) / (r (c_ + z_)))) + (V (c_ + z_)))))
  q : ℕ → ℕ → ℕ → ℝ
  q_eq (l_ : ℕ) (c_ : ℕ) (z_ : ℕ) : q l_ c_ z_ = ((if (c_ = (0 : ℕ)) then (0 : ℝ) else (((0.9 : ℝ) * (pot l_ c_ z_)) / ((0.9 : ℝ) + (pot l_ c_ z_)))))
  cA : ℕ → ℕ → ℝ
  cA_eq (l_ : ℕ) (c_ : ℕ) : cA l_ c_ = ((if (c_ = n) then (Numerics.rob sp) else (if (c_ = (0 : ℕ)) then (1 : ℝ) else (((((1 : ℝ) / (2 : ℝ)) + ((((3 : ℝ) * (q l_ c_ (0 : ℕ))) + (q l_ c_ (1 : ℕ))) / (12 : ℝ))) / ((r (c_ + (1 : ℕ))) - (r c_))) + ((1 : ℝ) / ((2 : ℝ) * (r c_)))))))
  cB : ℕ → ℕ → ℝ
  cB_eq (l_ : ℕ) (c_ : ℕ) : cB l_ c_ = ((if (c_ = (0 : ℕ)) then (0 : ℝ) else ((((-(1 : ℝ)) / (2 : ℝ)) + (((q l_ c_ (0 : ℕ)) + (q l_ c_ (1 : ℕ))) / (12 : ℝ))) / ((r (c_ + (1 : ℕ))) - (r c_)))))
  cC : ℕ → ℕ → ℝ
  cC_eq (l_ : ℕ) (c_ : ℕ) : cC l_ c_ = ((if (c_ = (0 : ℕ)) then ((-((Numerics.ZN sp) + (1 : ℝ))) / (2 : ℝ)) else (((((1 : ℝ) / (2 : ℝ)) + (((q l_ c_ (0 : ℕ)) + ((3 : ℝ) * (q l_ c_ (1 : ℕ)))) / (12 : ℝ))) / ((r (c_ + (1 : ℕ))) - (r c_))) - ((1 : ℝ) / ((2 : ℝ) * (r (c_ + (1 : ℕ))))))))
  D : ℕ → ℕ → ℝ
  D_eq (l_ : ℕ) (c_ : ℕ) : D l_ c_ = ((((cA l_ c_) + (∑ t_ ∈ Finset.range nD, (if (c_ = (node t_)) then ((1000 : ℝ)) else (0 : ℝ)))) + (if (c_ = (0 : ℕ)) then (0 : ℝ) else ((cC l_ (c_ - (1 : ℕ))) - (((cB l_ (c_ - (1 : ℕ))) ^ (2 : ℕ)) / (D l_ (c_ - (1 : ℕ))))))))
  eh : ℕ → ℕ → ℝ
  eh_eq (a_ : ℕ) (c_ : ℕ) : eh a_ c_ = (((hh c_) * (e a_ c_)))
  y : ℕ → ℕ → ℕ → ℕ → ℝ
  y_eq (l_ : ℕ) (a_ : ℕ) (c_ : ℕ) (z_ : ℕ) : y l_ a_ c_ z_ = ((if (a_ < nb) then (eh a_ c_) else (if (a_ < ((2 : ℕ) * nb)) then (d l_ c_ z_ (a_ - nb)) else (0 : ℝ))))
  T : ℕ → ℕ → ℕ → ℝ
  T_eq (l_ : ℕ) (a_ : ℕ) (c_ : ℕ) : T l_ a_ c_ = ((((if (c_ = n) then (0 : ℝ) else ((((2 : ℝ) * (y l_ a_ c_ (0 : ℕ))) + (y l_ a_ c_ (1 : ℕ))) / (6 : ℝ))) + (if ((((2 : ℕ) * nb) ≤ a_) ∧ (c_ = (node (a_ - ((2 : ℕ) * nb))))) then (1 : ℝ) else ((0 : ℝ)))) + (if (c_ = (0 : ℕ)) then (0 : ℝ) else ((((y l_ a_ (c_ - (1 : ℕ)) (0 : ℕ)) + ((2 : ℝ) * (y l_ a_ (c_ - (1 : ℕ)) (1 : ℕ)))) / (6 : ℝ)) - (((cB l_ (c_ - (1 : ℕ))) / (D l_ (c_ - (1 : ℕ)))) * (T l_ a_ (c_ - (1 : ℕ))))))))
  iD : ℕ → ℕ → ℝ
  iD_eq (l_ : ℕ) (c_ : ℕ) : iD l_ c_ = (((1 : ℝ) / (D l_ c_)))
  G0 : ℕ → ℕ → ℕ → ℝ
  G0_eq (l_ : ℕ) (a_ : ℕ) (b_ : ℕ) : G0 l_ a_ b_ = ((if (a_ < b_) then (0 : ℝ) else (((∑ c_ ∈ Finset.range (n + (1 : ℕ)), ((iD l_ c_) * ((T l_ a_ c_) * (T l_ b_ c_)))) + ((∑ c_ ∈ Finset.range n, ((hh c_) * (((y l_ a_ c_ (0 : ℕ)) * (y l_ b_ c_ (0 : ℕ))) + ((y l_ a_ c_ (1 : ℕ)) * (y l_ b_ c_ (1 : ℕ)))))) / (1.2 : ℝ))) + (if (a_ = b_) then (0.00000000000001 : ℝ) else (0 : ℝ)))))
  G : ℕ → ℕ → ℕ → ℝ
  G_eq (l_ : ℕ) (a_ : ℕ) (b_ : ℕ) : G l_ a_ b_ = ((if (a_ < b_) then (G0 l_ b_ a_) else (G0 l_ a_ b_)))
  f0 : (((0 : ℕ) < n) ∧ (((r (0 : ℕ)) = (0 : ℝ)) ∧ (((r n) = (Numerics.Rs sp)) ∧ ((∀ c_ : ℕ, c_ < n → ((r c_) < (r (c_ + (1 : ℕ))))) ∧ (((0 : ℕ) < L) ∧ (((0 : ℝ) ≤ (Numerics.om sp)) ∧ (((0 : ℝ) ≤ (Numerics.vbe sp (0 : ℕ))) ∧ ((0 : ℝ) < (Numerics.Rs sp)))))))))
  f1 : (∀ k_ : ℕ, k_ < Numerics.nK → ((∀ p_ : ℕ, p_ < (n + (1 : ℕ)) → (((0 : ℝ) ≤ (chi k_ p_)) ∧ (((chi k_ p_) ≤ (1 : ℝ)) ∧ ((Numerics.nG ≤ k_) ∨ ((chi k_ p_) = (1 : ℝ)))))) ∧ (∀ c_ : ℕ, c_ < n → ((((chi k_ c_) = (0 : ℝ)) ∧ ((chi k_ (c_ + (1 : ℕ))) = (0 : ℝ))) ∨ (((r (c_ + (1 : ℕ))) - (r c_)) ≤ (Numerics.kh k_))))))
  f2 : (∀ L_ : ℕ, L_ < L → ((∀ i_ : ℕ, i_ < ns → (∀ j_ : ℕ, j_ < ns → ((C L_ i_ j_) = (C L_ j_ i_)))) ∧ (Numerics.psd ns fun i_ j_ : ℕ => (((C L_ i_ j_) - (∑ k_ ∈ Finset.range ns, ((C L_ k_ i_) * (C L_ k_ j_)))) - ((∑ k_ ∈ Finset.range Numerics.nK, (∑ m_ ∈ Finset.range Numerics.nM, ((wc L_ k_ m_) * ((U L_ i_ k_ m_) * (U L_ j_ k_ m_))))) / (2 : ℝ))))))
  f3 : ((lu ≤ L) ∧ ((∀ j_ : ℕ, j_ < ns → ((0 : ℝ) < (nuu j_))) ∧ (∀ l_ : ℕ, l_ < L → (∀ k_ : ℕ, k_ < L → (∀ L_ : ℕ, L_ < L → (((L_ ≤ (l_ + k_)) ∧ ((l_ ≤ (L_ + k_)) ∧ ((((l_ + k_) + L_) % (2 : ℕ)) = (0 : ℕ)))) ∨ ((gt l_ k_ L_) = (0 : ℝ))))))))
  f4 : ((∀ z_ : ℕ, z_ < (2 : ℕ) → (((r (1 : ℕ)) * (((((Numerics.ZN sp) + (1 : ℝ)) ^ (2 : ℕ)) / (2 : ℝ)) - (V z_))) ≤ (1 : ℝ))) ∧ ((∀ c_ : ℕ, c_ < n → (∀ z_ : ℕ, z_ < (2 : ℕ) → ((((((((2 : ℝ) * (|(Numerics.rob sp)|)) * (Numerics.Rs sp)) * ((1 : ℝ) + ((|(Numerics.rob sp)|) * (Numerics.Rs sp)))) + ((Numerics.ZN sp) * (r (c_ + (1 : ℕ))))) - ((min (V (c_ + z_)) (0 : ℝ)) * ((r (c_ + (1 : ℕ))) ^ (2 : ℕ)))) - ((max (V (c_ + z_)) (0 : ℝ)) * ((r c_) ^ (2 : ℕ)))) ≤ (((Nat.cast L : ℝ) * (((Nat.cast L : ℝ)) + (1 : ℝ))) / (2 : ℝ))))) ∧ (∀ t_ : ℕ, t_ < nD → ((node t_) < (n + (1 : ℕ))))))
  f5 : (∀ l_ : ℕ, l_ < L → ((∀ c_ : ℕ, c_ < n → (∀ z_ : ℕ, z_ < (2 : ℕ) → ((c_ = (0 : ℕ)) ∨ ((0 : ℝ) < ((0.9 : ℝ) + (pot l_ c_ z_)))))) ∧ ((∀ c_ : ℕ, c_ < (n + (1 : ℕ)) → ((0 : ℝ) < (D l_ c_))) ∧ (Numerics.psd (((2 : ℕ) * nb) + nD) fun i_ j_ : ℕ => (((G l_ i_ j_) + (∑ a_ ∈ Finset.range nb, ((G l_ a_ i_) * (G l_ (nb + a_) j_)))) - ((1000 : ℝ) * (∑ t_ ∈ Finset.range nD, ((G l_ (((2 : ℕ) * nb) + t_) i_) * (G l_ (((2 : ℕ) * nb) + t_) j_)))))))))
noncomputable def MT.spX (h : Facts) : MT.Sp 0 where
  size := Numerics.sizeX
  n := Numerics.nX
  n_eq := rfl
  L := Numerics.LX
  L_eq := rfl
  lu := Numerics.luX
  lu_eq := rfl
  nb := Numerics.nbX
  nb_eq := rfl
  ns := Numerics.nsX
  ns_eq := rfl
  nP := Numerics.nPX
  nP_eq := rfl
  nq := Numerics.nqX
  nq_eq := rfl
  nS := Numerics.nSX
  nS_eq := rfl
  nD := Numerics.nDX
  nD_eq := rfl
  r := Numerics.rX
  chi := Numerics.chiX
  tr := Numerics.trX
  tchi := Numerics.tchiX
  rho := Numerics.rhoX
  sig := Numerics.sigX
  C := Numerics.CX
  e := Numerics.eX
  uc := Numerics.ucX
  vc := Numerics.vcX
  sc := Numerics.scX
  node := Numerics.nodeX
  ex := Numerics.exX
  fa := Numerics.faX
  fa_eq _ := rfl
  wt := Numerics.wtX
  wt_eq _ _ := rfl
  ph := Numerics.phX
  ph_eq _ _ := rfl
  tf := Numerics.tfX
  tf_eq _ _ _ := rfl
  wf := Numerics.wfX
  wf_eq _ _ _ := rfl
  pw := Numerics.pwX
  pw_eq _ _ := rfl
  KA := Numerics.KAX
  KA_eq _ _ _ := rfl
  KL := Numerics.KLX
  KL_eq _ _ _ := rfl
  F := Numerics.FX
  F_eq _ _ _ := rfl
  U := Numerics.UX
  U_eq _ _ _ _ := rfl
  wc := Numerics.wcX
  wc_eq _ _ _ := rfl
  th := Numerics.thX
  th_eq _ _ := rfl
  DH := Numerics.DHX
  DH_eq := rfl
  VS := Numerics.VSX
  VS_eq _ := rfl
  V := Numerics.VX
  V_eq _ := rfl
  hh := Numerics.hhX
  hh_eq _ := rfl
  et := Numerics.etX
  et_eq _ _ := rfl
  ut := Numerics.utX
  ut_eq _ _ _ := rfl
  u := Numerics.uX
  u_eq _ _ _ := rfl
  v := Numerics.vX
  v_eq _ _ _ := rfl
  s := Numerics.sX
  s_eq _ _ _ := rfl
  ov := Numerics.ovX
  ov_eq _ _ := rfl
  ug := Numerics.ugX
  ug_eq _ _ _ := rfl
  ou := Numerics.ouX
  ou_eq _ _ _ := rfl
  ow := Numerics.owX
  ow_eq _ _ _ := rfl
  uu := Numerics.uuX
  uu_eq _ _ _ := rfl
  vv := Numerics.vvX
  vv_eq _ _ _ := rfl
  nuu := Numerics.nuuX
  nuu_eq _ := rfl
  nvv := Numerics.nvvX
  nvv_eq _ := rfl
  nuv := Numerics.nuvX
  nuv_eq _ := rfl
  Au := Numerics.AuX
  Au_eq _ _ _ := rfl
  Av := Numerics.AvX
  Av_eq _ _ _ := rfl
  uv := Numerics.uvX
  uv_eq _ _ _ := rfl
  Aw := Numerics.AwX
  Aw_eq _ _ _ := rfl
  Ax := Numerics.AxX
  Ax_eq _ _ _ := rfl
  hole := Numerics.holeX
  hole_eq _ := rfl
  Bu := Numerics.BuX
  Bu_eq _ _ _ := rfl
  Bv := Numerics.BvX
  Bv_eq _ _ _ := rfl
  Bw := Numerics.BwX
  Bw_eq _ _ _ := rfl
  Bx := Numerics.BxX
  Bx_eq _ _ _ := rfl
  Z0 := Numerics.Z0X
  Z0_eq _ _ _ := rfl
  gt := Numerics.gtX
  gt_eq _ _ _ := rfl
  GF := Numerics.GFX
  GF_eq _ _ _ _ := rfl
  Y := Numerics.YX
  Y_eq _ _ _ _ := rfl
  Z := Numerics.ZX
  Z_eq _ _ _ _ := rfl
  d := Numerics.dX
  d_eq _ _ _ _ := rfl
  CQ := Numerics.CQX
  CQ_eq := rfl
  CS := Numerics.CSX
  CS_eq := rfl
  pot := Numerics.potX
  pot_eq _ _ _ := rfl
  q := Numerics.qX
  q_eq _ _ _ := rfl
  cA := Numerics.cAX
  cA_eq _ _ := rfl
  cB := Numerics.cBX
  cB_eq _ _ := rfl
  cC := Numerics.cCX
  cC_eq _ _ := rfl
  D := Numerics.DX
  D_eq _ _ := by rw [Numerics.DX.eq_def]
  eh := Numerics.ehX
  eh_eq _ _ := rfl
  y := Numerics.yX
  y_eq _ _ _ _ := rfl
  T := Numerics.TX
  T_eq _ _ _ := by rw [Numerics.TX.eq_def]
  iD := Numerics.iDX
  iD_eq _ _ := rfl
  G0 := Numerics.G0X
  G0_eq _ _ _ := rfl
  G := Numerics.GX
  G_eq _ _ _ := rfl
  f0 := h.2.2.2.2.2.2.2.2.2.1
  f1 := h.2.2.2.2.2.2.2.2.2.2.1
  f2 := h.2.2.2.2.2.2.2.2.2.2.2.1
  f3 := h.2.2.2.2.2.2.2.2.2.2.2.2.1
  f4 := h.2.2.2.2.2.2.2.2.2.2.2.2.2.1
  f5 := h.2.2.2.2.2.2.2.2.2.2.2.2.2.2.1
noncomputable def MT.spF (h : Facts) : MT.Sp 1 where
  size := Numerics.sizeF
  n := Numerics.nF
  n_eq := rfl
  L := Numerics.LF
  L_eq := rfl
  lu := Numerics.luF
  lu_eq := rfl
  nb := Numerics.nbF
  nb_eq := rfl
  ns := Numerics.nsF
  ns_eq := rfl
  nP := Numerics.nPF
  nP_eq := rfl
  nq := Numerics.nqF
  nq_eq := rfl
  nS := Numerics.nSF
  nS_eq := rfl
  nD := Numerics.nDF
  nD_eq := rfl
  r := Numerics.rF
  chi := Numerics.chiF
  tr := Numerics.trF
  tchi := Numerics.tchiF
  rho := Numerics.rhoF
  sig := Numerics.sigF
  C := Numerics.CF
  e := Numerics.eF
  uc := Numerics.ucF
  vc := Numerics.vcF
  sc := Numerics.scF
  node := Numerics.nodeF
  ex := Numerics.exF
  fa := Numerics.faF
  fa_eq _ := rfl
  wt := Numerics.wtF
  wt_eq _ _ := rfl
  ph := Numerics.phF
  ph_eq _ _ := rfl
  tf := Numerics.tfF
  tf_eq _ _ _ := rfl
  wf := Numerics.wfF
  wf_eq _ _ _ := rfl
  pw := Numerics.pwF
  pw_eq _ _ := rfl
  KA := Numerics.KAF
  KA_eq _ _ _ := rfl
  KL := Numerics.KLF
  KL_eq _ _ _ := rfl
  F := Numerics.FF
  F_eq _ _ _ := rfl
  U := Numerics.UF
  U_eq _ _ _ _ := rfl
  wc := Numerics.wcF
  wc_eq _ _ _ := rfl
  th := Numerics.thF
  th_eq _ _ := rfl
  DH := Numerics.DHF
  DH_eq := rfl
  VS := Numerics.VSF
  VS_eq _ := rfl
  V := Numerics.VF
  V_eq _ := rfl
  hh := Numerics.hhF
  hh_eq _ := rfl
  et := Numerics.etF
  et_eq _ _ := rfl
  ut := Numerics.utF
  ut_eq _ _ _ := rfl
  u := Numerics.uF
  u_eq _ _ _ := rfl
  v := Numerics.vF
  v_eq _ _ _ := rfl
  s := Numerics.sF
  s_eq _ _ _ := rfl
  ov := Numerics.ovF
  ov_eq _ _ := rfl
  ug := Numerics.ugF
  ug_eq _ _ _ := rfl
  ou := Numerics.ouF
  ou_eq _ _ _ := rfl
  ow := Numerics.owF
  ow_eq _ _ _ := rfl
  uu := Numerics.uuF
  uu_eq _ _ _ := rfl
  vv := Numerics.vvF
  vv_eq _ _ _ := rfl
  nuu := Numerics.nuuF
  nuu_eq _ := rfl
  nvv := Numerics.nvvF
  nvv_eq _ := rfl
  nuv := Numerics.nuvF
  nuv_eq _ := rfl
  Au := Numerics.AuF
  Au_eq _ _ _ := rfl
  Av := Numerics.AvF
  Av_eq _ _ _ := rfl
  uv := Numerics.uvF
  uv_eq _ _ _ := rfl
  Aw := Numerics.AwF
  Aw_eq _ _ _ := rfl
  Ax := Numerics.AxF
  Ax_eq _ _ _ := rfl
  hole := Numerics.holeF
  hole_eq _ := rfl
  Bu := Numerics.BuF
  Bu_eq _ _ _ := rfl
  Bv := Numerics.BvF
  Bv_eq _ _ _ := rfl
  Bw := Numerics.BwF
  Bw_eq _ _ _ := rfl
  Bx := Numerics.BxF
  Bx_eq _ _ _ := rfl
  Z0 := Numerics.Z0F
  Z0_eq _ _ _ := rfl
  gt := Numerics.gtF
  gt_eq _ _ _ := rfl
  GF := Numerics.GFF
  GF_eq _ _ _ _ := rfl
  Y := Numerics.YF
  Y_eq _ _ _ _ := rfl
  Z := Numerics.ZF
  Z_eq _ _ _ _ := rfl
  d := Numerics.dF
  d_eq _ _ _ _ := rfl
  CQ := Numerics.CQF
  CQ_eq := rfl
  CS := Numerics.CSF
  CS_eq := rfl
  pot := Numerics.potF
  pot_eq _ _ _ := rfl
  q := Numerics.qF
  q_eq _ _ _ := rfl
  cA := Numerics.cAF
  cA_eq _ _ := rfl
  cB := Numerics.cBF
  cB_eq _ _ := rfl
  cC := Numerics.cCF
  cC_eq _ _ := rfl
  D := Numerics.DF
  D_eq _ _ := by rw [Numerics.DF.eq_def]
  eh := Numerics.ehF
  eh_eq _ _ := rfl
  y := Numerics.yF
  y_eq _ _ _ _ := rfl
  T := Numerics.TF
  T_eq _ _ _ := by rw [Numerics.TF.eq_def]
  iD := Numerics.iDF
  iD_eq _ _ := rfl
  G0 := Numerics.G0F
  G0_eq _ _ _ := rfl
  G := Numerics.GF
  G_eq _ _ _ := rfl
  f0 := h.2.2.2.2.2.2.2.2.2.2.2.2.2.2.2.1
  f1 := h.2.2.2.2.2.2.2.2.2.2.2.2.2.2.2.2.1
  f2 := h.2.2.2.2.2.2.2.2.2.2.2.2.2.2.2.2.2.1
  f3 := h.2.2.2.2.2.2.2.2.2.2.2.2.2.2.2.2.2.2.1
  f4 := h.2.2.2.2.2.2.2.2.2.2.2.2.2.2.2.2.2.2.2.1
  f5 := h.2.2.2.2.2.2.2.2.2.2.2.2.2.2.2.2.2.2.2.2.1
/-! ## Integration on the unit sphere -/
noncomputable section
namespace MT
open MeasureTheory Finset Filter Topology
open scoped RealInnerProductSpace

abbrev S2 := Metric.sphere (0 : Space) 1
def κ : ℝ := (volume : Measure Space).toSphere.real Set.univ
def σ : Measure S2 := ((volume : Measure Space).toSphere Set.univ)⁻¹ • (volume : Measure Space).toSphere
instance : NeZero (volume : Measure Space).toSphere := ⟨Measure.toSphere_ne_zero _⟩
instance : IsProbabilityMeasure σ := by unfold σ; infer_instance
instance : σ.IsOpenPosMeasure := Measure.isOpenPosMeasure_smul _ (ENNReal.inv_ne_zero.2 (measure_ne_top _ _))
lemma κ_pos : 0 < κ := measureReal_univ_pos
def av (f : Space → ℝ) : ℝ := ∫ ω : S2, f ω ∂σ

lemma intS {f : S2 → ℝ} (h : Continuous f) : Integrable f σ :=
  h.integrable_of_hasCompactSupport (.of_compactSpace _)
section
variable {f g : Space → ℝ}
lemma av_add (hf : Continuous f) (hg : Continuous g) : av (fun y => f y + g y) = av f + av g :=
  integral_add (intS (by fun_prop)) (intS (by fun_prop))
lemma av_sub (hf : Continuous f) (hg : Continuous g) : av (fun y => f y - g y) = av f - av g :=
  integral_sub (intS (by fun_prop)) (intS (by fun_prop))
lemma av_mul (c : ℝ) (f : Space → ℝ) : av (fun y => c * f y) = c * av f := integral_const_mul _ _
@[simp] lemma av_const (c : ℝ) : av (fun _ => c) = c := by simp [av]
lemma av_sum {ι} (s : Finset ι) {f : ι → Space → ℝ} (hf : ∀ i, Continuous (f i)) :
    av (fun y => ∑ i ∈ s, f i y) = ∑ i ∈ s, av (f i) :=
  integral_finset_sum _ fun i _ => intS (by fun_prop)
lemma av_congr (h : ∀ y, ‖y‖ = 1 → f y = g y) : av f = av g :=
  integral_congr_ae (.of_forall fun y => h _ (by simp))
lemma av_mono (hf : Continuous f) (hg : Continuous g) (h : ∀ y, ‖y‖ = 1 → f y ≤ g y) : av f ≤ av g :=
  integral_mono (intS (by fun_prop)) (intS (by fun_prop)) fun y => h _ (by simp)
lemma av_nonneg (h : ∀ y, ‖y‖ = 1 → 0 ≤ f y) : 0 ≤ av f := integral_nonneg fun y => h _ (by simp)
lemma av_lin {ι} (s : Finset ι) (c : ι → ℝ) (f : ι → Space → ℝ) (hf : ∀ i, Continuous (f i))
    (h : ∀ y, ‖y‖ = 1 → g y = ∑ i ∈ s, c i * f i y) : av g = ∑ i ∈ s, c i * av (f i) := by
  rw [av_congr h, av_sum _ (fun i => by fun_prop)]; /-> ⊢ (∑ i ∈ s, av fun y => c i * f i y) = ∑ i ∈ s, c i * av (f i) -/ simp only [av_mul]
lemma av_zero (hf : Continuous f) (h : ∀ y, ‖y‖ = 1 → 0 ≤ f y) (h0 : av f = 0) {x} (hx : ‖x‖ = 1) : f x = 0 := by
  have c : Continuous fun y : S2 => f y := by fun_prop
  have := (integral_eq_zero_iff_of_nonneg (fun y : S2 => h y (by simp)) (intS c)).1 h0
  --> this : (fun y => f ↑y) =ᵐ[σ] 0
  exact congrFun ((c.ae_eq_iff_eq σ continuous_const).1 this) ⟨x, by simpa⟩
end

@[fun_prop] lemma av_cont {f : ℝ → Space → ℝ} (h : Continuous fun p : ℝ × Space => f p.1 p.2) :
    Continuous fun r => av (f r) := by
  have := continuous_parametric_integral_of_continuous (μ := σ) (f := fun r (y : S2) => f r y)
    (h.comp (continuous_fst.prodMk (continuous_subtype_val.comp continuous_snd))) isCompact_univ
  --> this : Continuous fun x => ∫ (y : ↑S2) in Set.univ, f x ↑y ∂σ
  simpa [av] using this

lemma polar {f : Space → ℝ} (hf : Integrable f) :
    ∫ x, f x = κ * ∫ r in Set.Ioi (0 : ℝ), r ^ 2 * av fun y => f (r • y) := …  -- left out, as it's proved elsewhere

lemma int_fderiv {G : Space → ℝ} (h : ContDiff ℝ 1 G) (hc : HasCompactSupport G) (a : Space) :
    Integrable (fun x => fderiv ℝ G x a) ∧ ∫ x, fderiv ℝ G x a = 0 := by
  have i : Integrable (fun x => fderiv ℝ G x a) :=
    ((h.continuous_fderiv one_ne_zero).clm_apply continuous_const).integrable_of_hasCompactSupport (hc.fderiv_apply ℝ a)
  have := integral_mul_fderiv_eq_neg_fderiv_mul_of_integrable (μ := volume) (f := fun _ : Space => (1 : ℝ)) (g := G) (v := a)
    (by simp) (by simpa using i) (by simpa using h.continuous.integrable_of_hasCompactSupport hc) (by simp)
    (fun x _ => h.differentiable one_ne_zero x)
  --> this : ∫ (x : Space), 1 * (fderiv ℝ G x) a = -∫ (x : Space), (fderiv ℝ (fun x => 1) x) a * G x
  exact ⟨i, by simpa using this⟩

lemma line_deriv {G : Space → ℝ} (h : ContDiff ℝ 1 G) (x a : Space) (t : ℝ) :
    HasDerivAt (fun t : ℝ => G (x + t • a)) (fderiv ℝ G (x + t • a) a) t :=
  (h.differentiable one_ne_zero _).hasFDerivAt.comp_hasDerivAt t (by simpa using ((hasDerivAt_id t).smul_const a).const_add x)
lemma fderiv_of_line {G : Space → ℝ} (h : ContDiff ℝ 1 G) {x a : Space} {d : ℝ}
    (hd : HasDerivAt (fun t : ℝ => G (x + t • a)) d 0) : fderiv ℝ G x a = d := by
  simpa using (line_deriv h x a 0).unique hd
lemma fd_mul {f g : Space → ℝ} (hf : ContDiff ℝ 1 f) (hg : ContDiff ℝ 1 g) (x a : Space) :
    fderiv ℝ (fun x => f x * g x) x a = fderiv ℝ f x a * g x + f x * fderiv ℝ g x a :=
  fderiv_of_line (hf.mul hg) (by simpa using (line_deriv hf x a 0).fun_mul (line_deriv hg x a 0))

/-- The divergence theorem on the sphere. -/
lemma tang_div {g : Space → ℝ} (hg : ContDiff ℝ 1 g) (a : Space) :
    av (fun y => fderiv ℝ g y a - ⟪a, y⟫ * fderiv ℝ g y y) = 2 * av fun y => ⟪a, y⟫ * g y := by
  obtain ⟨η, hη, h0, h1, hp, h2⟩ : ∃ η : ℝ → ℝ, ContDiff ℝ 1 η ∧ (∀ r ≤ 1, η r = 0) ∧ (∀ r ≥ 3, η r = 0) ∧ (∀ r, 0 ≤ η r) ∧ η 2 = 1 := by
    let b : ContDiffBump (2 : ℝ) := ⟨1 / 2, 1, by norm_num, by norm_num⟩
    refine ⟨b, b.contDiff, fun r h => b.zero_of_le_dist ?_, fun r h => b.zero_of_le_dist ?_, fun _ => b.nonneg, b.one_of_mem_closedBall (by simp [b])⟩
    --> r : ℝ;  h : r ≤ 1  ⊢ b.rOut ≤ dist r 2
    · exact le_abs.2 (.inr (by change (1 : ℝ) ≤ _; /-> ⊢ 1 ≤ -(r - 2) -/ linarith))
    --> r : ℝ;  h : r ≥ 3  ⊢ b.rOut ≤ dist r 2
    · exact le_abs.2 (.inl (by change (1 : ℝ) ≤ _; /-> ⊢ 1 ≤ r - 2 -/ linarith))
  have hc : HasCompactSupport η := .intro (isCompact_Icc (a := 1) (b := 3)) fun r hr => by
    --> r : ℝ;  hr : r ∉ Set.Icc 1 3  ⊢ η r = 0
    by_cases h : r ≤ 1; /-> h : r ≤ 1 -/ exacts [h0 r h, h1 r (by grind)]
  have hG : ContDiff ℝ 1 fun x : Space => η ‖x‖ * g (‖x‖⁻¹ • x) := contDiff_iff_contDiffAt.2 fun x => by
    --> x : Space  ⊢ ContDiffAt ℝ 1 (fun x => η ‖x‖ * g (‖x‖⁻¹ • x)) x
    by_cases hx : x = 0
    --> hx : x = 0
    · refine (contDiffAt_const (c := 0)).congr_of_eventuallyEq ?_
      --> ⊢ (fun x => η ‖x‖ * g (‖x‖⁻¹ • x)) =ᶠ[𝓝 x] fun x => 0
      filter_upwards [Metric.ball_mem_nhds x one_pos] with y hy
      --> y : Space;  hy : y ∈ Metric.ball x 1  ⊢ η ‖y‖ * g (‖y‖⁻¹ • y) = 0
      rw [h0 _ (le_of_lt (by simpa [hx] using hy)), zero_mul]
    --> hx : ¬x = 0
    · have n : ContDiffAt ℝ 1 (fun x : Space => ‖x‖) x := contDiffAt_norm ℝ hx
      exact (hη.contDiffAt.comp x n).mul (hg.contDiffAt.comp x ((n.inv (by simpa)).smul contDiffAt_id))
  obtain ⟨i, z⟩ := int_fderiv hG (.intro (isCompact_closedBall 0 3) fun x hx => by
    --> x : Space;  hx : x ∉ Metric.closedBall 0 3  ⊢ η ‖x‖ * g (‖x‖⁻¹ • x) = 0
    rw [h1 _ (le_of_lt (by simpa using hx)), zero_mul]) a
  --> i : Integrable (fun x => (fderiv ℝ (fun x => η ‖x‖ * g (‖x‖⁻¹ • x)) x) a) volume
  --> z : ∫ (x : Space), (fderiv ℝ (fun x => η ‖x‖ * g (‖x‖⁻¹ • x)) x) a = 0
  have cg := hg.continuous; have cd := hg.continuous_fderiv one_ne_zero
  --> cg : Continuous g;  cd : Continuous (fderiv ℝ g)
  have dη := fun r => (hη.differentiable one_ne_zero r).hasDerivAt
  --> dη : ∀ (r : ℝ), HasDerivAt η (deriv η r) r
  set T := av (fun y => fderiv ℝ g y a - ⟪a, y⟫ * fderiv ℝ g y y) with hT
  --> ⊢ T = 2 * av fun y => ⟪a, y⟫ * g y
  set B := av fun y => ⟪a, y⟫ * g y with hB
  --> ⊢ T = 2 * B
  have hk : ContDiff ℝ 1 fun r => r ^ 2 * η r := by fun_prop
  have ck : HasCompactSupport fun r => r ^ 2 * η r := hc.mul_left
  have cr : HasCompactSupport fun r => r * η r := hc.mul_left
  have cη := hη.continuous
  --> cη : Continuous η
  rw [polar i, setIntegral_congr_fun measurableSet_Ioi (g := fun r => B * deriv (fun r => r ^ 2 * η r) r + (T - 2 * B) * (r * η r))] at z
  --> z : κ * ∫ (x : ℝ) in Set.Ioi 0, B * deriv (fun r => r ^ 2 * η r) x + (T - 2 * B) * (x * η x) ∂volume = 0
  · rw [integral_add (((hk.continuous_deriv le_rfl).integrable_of_hasCompactSupport ck.deriv).const_mul _)
      (((by fun_prop : Continuous fun r => r * η r).integrable_of_hasCompactSupport cr).const_mul _),
      integral_const_mul, integral_const_mul, ck.integral_Ioi_deriv_eq hk,
      setIntegral_eq_integral_of_forall_compl_eq_zero (fun r hr => by rw [h0 r (by grind), mul_zero])] at z
    --> z : κ * (B * -(0 ^ 2 * η 0) + (T - 2 * B) * ∫ (x : ℝ), x * η x ∂volume) = 0
    have : 0 < ∫ r, r * η r := Continuous.integral_pos_of_hasCompactSupport_nonneg_nonzero (x := 2) (by fun_prop) cr
      (fun r => by by_cases h : r ≤ 1; simp [h0 r h]; exact mul_nonneg (by linarith) (hp r)) (by simp [h2])
    simpa [κ_pos.ne', this.ne', sub_eq_zero] using z
  --> z : (κ * ∫ (r : ℝ) in Set.Ioi 0, r ^ 2 * av fun y => (fderiv ℝ (fun x => η ‖x‖ * g (‖x‖⁻¹ • x)) (r • y)) a) = 0
  --> ⊢ Set.EqOn (fun r => r ^ 2 * av fun y => (fderiv ℝ (fun x => η ‖x‖ * g (‖x‖⁻¹ • x)) (r • y)) a) (fun r => B * deriv (fun r => r ^ 2 * η r) r + (T - 2 * B) * (r * η r)) (Set.Ioi 0)
  intro r (hr : 0 < r)
  --> r : ℝ;  hr : 0 < r
  --> ⊢ (fun r => r ^ 2 * av fun y => (fderiv ℝ (fun x => η ‖x‖ * g (‖x‖⁻¹ • x)) (r • y)) a) r = (fun r => B * deriv (fun r => r ^ 2 * η r) r + (T - 2 * B) * (r * η r)) r
  dsimp only
  --> ⊢ (r ^ 2 * av fun y => (fderiv ℝ (fun x => η ‖x‖ * g (‖x‖⁻¹ • x)) (r • y)) a) = B * deriv (fun r => r ^ 2 * η r) r + (T - 2 * B) * (r * η r)
  rw [av_congr (g := fun y => deriv η r * (⟪a, y⟫ * g y) + η r / r * (fderiv ℝ g y a - ⟪a, y⟫ * fderiv ℝ g y y)),
    av_add (by fun_prop) (by fun_prop), av_mul, av_mul, ← hT, ← hB, ((hasDerivAt_pow 2 r).fun_mul (dη r)).deriv]
  --> ⊢ r ^ 2 * (deriv η r * B + η r / r * T) = B * (↑2 * r ^ (2 - 1) * η r + r ^ 2 * deriv η r) + (T - 2 * B) * (r * η r)
  · field_simp; /-> ⊢ r * (r * deriv η r * B + η r * T) = B * (η r * ↑2 * r ^ (2 - 1) + r ^ 2 * deriv η r) + r * η r * (T - B * 2) -/ ring
  --> ⊢ ∀ (y : Space), ‖y‖ = 1 → … = deriv η r * (⟪a, y⟫ * g y) + η r / r * ((fderiv ℝ g y) a - ⟪a, y⟫ * (fderiv ℝ g y) y)
  intro y hy
  --> y : Space;  hy : ‖y‖ = 1
  have nr : ‖r • y + (0 : ℝ) • a‖ = r := by simp [norm_smul, hy, hr.le]
  have l : HasDerivAt (fun t : ℝ => r • y + t • a) a 0 := by simpa using ((hasDerivAt_id (0 : ℝ)).smul_const a).const_add (r • y)
  have n : HasDerivAt (fun t : ℝ => ‖r • y + t • a‖) ⟪a, y⟫ 0 := by
    have := l.norm_sq.sqrt (by rw [nr]; /-> ⊢ r ^ 2 ≠ 0 -/ positivity)
    --> this : HasDerivAt (fun y_1 => √(‖r • y + y_1 • a‖ ^ 2)) (2 * ⟪r • y + 0 • a, a⟫ / (2 * √(‖r • y + 0 • a‖ ^ 2))) 0
    simp only [Real.sqrt_sq (norm_nonneg _)] at this
    --> this : HasDerivAt (fun y_1 => ‖r • y + y_1 • a‖) (2 * ⟪r • y + 0 • a, a⟫ / (2 * ‖r • y + 0 • a‖)) 0
    refine this.congr_deriv ?_
    --> ⊢ 2 * ⟪r • y + 0 • a, a⟫ / (2 * ‖r • y + 0 • a‖) = ⟪a, y⟫
    rw [nr]; simp [inner_smul_left, real_inner_comm y a]; /-> ⊢ 2 * (r * ⟪y, a⟫) / (2 * r) = ⟪y, a⟫ -/ field_simp
  refine fderiv_of_line hG ((((dη _).comp 0 n).mul ((hg.differentiable one_ne_zero _).hasFDerivAt.comp_hasDerivAt 0
    ((n.fun_inv (by rw [nr]; positivity)).fun_smul l))).congr_deriv ?_)
  --> ⊢ deriv η ‖r • y + 0 • a‖ * ⟪a, y⟫ * (g ∘ fun i => ‖r • y + i • a‖⁻¹ • (r • y + i • a)) 0 + (η ∘ fun t => ‖r • y + t • a‖) 0 * (fderiv ℝ g (‖r • y + 0 • a‖⁻¹ • (r • y + 0 • a))) (‖r • y + 0 • a‖⁻¹ • a + (-⟪a, y⟫ / ‖r • y + 0 • a‖ ^ 2) • (r • y + 0 • a)) = …
  simp only [Function.comp_def, nr]
  --> ⊢ deriv η r * ⟪a, y⟫ * g (r⁻¹ • (r • y + 0 • a)) + η r * (fderiv ℝ g (r⁻¹ • (r • y + 0 • a))) (r⁻¹ • a + (-⟪a, y⟫ / r ^ 2) • (r • y + 0 • a)) = …
  simp [smul_smul, hr.ne']; field_simp; /-> ⊢ deriv η r * ⟪a, y⟫ * g y * r + η r * ((fderiv ℝ g y) a + -(⟪a, y⟫ * (fderiv ℝ g y) y)) = deriv η r * ⟪a, y⟫ * g y * r + η r * … -/ ring

lemma peak {g : Space → ℝ} (hg : Continuous g) {x : Space} (hx : ‖x‖ = 1) :
    Tendsto (fun n : ℕ => (av fun y => (1 + ⟪x, y⟫) ^ n)⁻¹ * av fun y => (1 + ⟪x, y⟫) ^ n * g y) atTop (𝓝 (g x)) := by
  have := tendsto_setIntegral_pow_smul_of_unique_maximum_of_isCompact_of_continuousOn (μ := σ) (s := Set.univ)
    (c := fun y : S2 => 1 + ⟪x, y.1⟫) (g := fun y : S2 => g y) (x₀ := ⟨x, by simpa⟩) isCompact_univ (by fun_prop)
    (fun y _ h => by simpa [hx] using (inner_lt_one_iff_real_of_norm_eq_one hx (y := y.1) (by simp)).2 fun e => h (Subtype.ext e.symm))
    (fun y _ => by linarith [neg_one_le_real_inner_of_norm_eq_one hx (y := y.1) (by simp)]) (by simp [hx]) (by simp) (by fun_prop)
  --> this : Tendsto (fun n => (∫ (x_1 : ↑S2) in Set.univ, (1 + ⟪x, ↑x_1⟫) ^ n ∂σ)⁻¹ • ∫ (x_1 : ↑S2) in Set.univ, (1 + ⟪x, ↑x_1⟫) ^ n • g ↑x_1 ∂σ) atTop (𝓝 (g ↑⟨x, ⋯⟩))
  simpa [av] using this

/-! ## Legendre polynomials -/
def leg (t : ℝ) : ℕ → ℝ × ℝ × ℝ
  | 0 => (1, 0, 0)
  | n + 1 => (t * (leg t n).1 + (t ^ 2 - 1) * (leg t n).2.1 / (n + 1), t * (leg t n).2.1 + (n + 1) * (leg t n).1,
      t * (leg t n).2.2 + (n + 2) * (leg t n).2.1)
def Z (l : ℕ) (t : ℝ) : ℝ := (2 * l + 1) * (leg t l).1
lemma leg_cd (n : ℕ) : ContDiff ℝ 1 fun t => leg t n := by
  induction n with
  --> ⊢ ContDiff ℝ 1 fun t => leg t 0
  | zero => exact contDiff_const
  --> h : ContDiff ℝ 1 fun t => leg t n  ⊢ ContDiff ℝ 1 fun t => leg t (n + 1)
  | succ n h => have := h.fst; have := h.snd.fst; have := h.snd.snd; simp only [leg]; /-> this✝¹ : ContDiff ℝ 1 fun x => (leg x n).1;  this✝ : ContDiff ℝ 1 fun x => (leg x n).2.1;  this : ContDiff ℝ 1 fun x => (leg x n).2.2  ⊢ ContDiff ℝ 1 fun t => (t * (leg t n).1 + (t ^ 2 - 1) * (leg t n).2.1 / (↑n + 1), t * (leg t n).2.1 + (↑n + 1) * (leg t n).1, t * (leg t n).2.2 + (↑n + 2) * (leg t n).2.1) -/ fun_prop
@[fun_prop] lemma Z_cd (n : ℕ) : ContDiff ℝ 1 (Z n) := contDiff_const.mul (leg_cd n).fst
@[fun_prop] lemma Z_c (n : ℕ) : Continuous (Z n) := (Z_cd n).continuous
lemma leg_ode (t : ℝ) (n : ℕ) : (1 - t ^ 2) * (leg t n).2.2 = 2 * t * (leg t n).2.1 - n * (n + 1) * (leg t n).1 := by
  induction n with
  --> ⊢ (1 - t ^ 2) * (leg t 0).2.2 = 2 * t * (leg t 0).2.1 - ↑0 * (↑0 + 1) * (leg t 0).1
  | zero => simp [leg]
  --> h : (1 - t ^ 2) * (leg t n).2.2 = 2 * t * (leg t n).2.1 - ↑n * (↑n + 1) * (leg t n).1
  --> ⊢ (1 - t ^ 2) * (leg t (n + 1)).2.2 = 2 * t * (leg t (n + 1)).2.1 - ↑(n + 1) * (↑(n + 1) + 1) * (leg t (n + 1)).1
  | succ n h => simp only [leg]; push_cast; field_simp; /-> ⊢ (1 - t ^ 2) * (t * (leg t n).2.2 + (↑n + 2) * (leg t n).2.1) = t * 2 * (t * (leg t n).2.1 + (↑n + 1) * (leg t n).1) - (↑n + 1 + 1) * (t * (↑n + 1) * (leg t n).1 + (leg t n).2.1 * (t ^ 2 - 1)) -/ linear_combination t * h
lemma leg_d (t : ℝ) (n : ℕ) : HasDerivAt (fun t => (leg t n).1) (leg t n).2.1 t ∧ HasDerivAt (fun t => (leg t n).2.1) (leg t n).2.2 t := by
  induction n with
  --> ⊢ HasDerivAt (fun t => (leg t 0).1) (leg t 0).2.1 t ∧ HasDerivAt (fun t => (leg t 0).2.1) (leg t 0).2.2 t
  | zero => exact ⟨hasDerivAt_const _ _, hasDerivAt_const _ _⟩
  | succ n h =>
    --> h : HasDerivAt (fun t => (leg t n).1) (leg t n).2.1 t ∧ HasDerivAt (fun t => (leg t n).2.1) (leg t n).2.2 t
    --> ⊢ HasDerivAt (fun t => (leg t (n + 1)).1) (leg t (n + 1)).2.1 t ∧ HasDerivAt (fun t => (leg t (n + 1)).2.1) (leg t (n + 1)).2.2 t
    refine ⟨(((hasDerivAt_id' t).fun_mul h.1).fun_add ((((hasDerivAt_pow 2 t).sub_const 1).fun_mul h.2).div_const _)).congr_deriv ?_,
      (((hasDerivAt_id' t).fun_mul h.2).fun_add (h.1.const_mul _)).congr_deriv ?_⟩ <;> simp only [leg]
    --> ⊢ 1 * (leg t n).1 + t * (leg t n).2.1 + (↑2 * t ^ (2 - 1) * (leg t n).2.1 + (t ^ 2 - 1) * (leg t n).2.2) / (↑n + 1) = t * (leg t n).2.1 + (↑n + 1) * (leg t n).1
    · field_simp; /-> ⊢ ((leg t n).1 + t * (leg t n).2.1) * (↑n + 1) + ((leg t n).2.1 * ↑2 * t ^ (2 - 1) + (t ^ 2 - 1) * (leg t n).2.2) = (↑n + 1) * (t * (leg t n).2.1 + (leg t n).1 * (↑n + 1)) -/ linear_combination -leg_ode t n
    --> ⊢ 1 * (leg t n).2.1 + t * (leg t n).2.2 + (↑n + 1) * (leg t n).2.1 = t * (leg t n).2.2 + (↑n + 2) * (leg t n).2.1
    · ring
lemma Z_one (n : ℕ) : Z n 1 = 2 * n + 1 := by
  have : (leg 1 n).1 = 1 := by induction n <;> simp_all [leg]
  simp [Z, this]
@[simp] lemma Z_zero (t : ℝ) : Z 0 t = 1 := by simp [Z, leg]
lemma Z_rec (n : ℕ) (t : ℝ) : t * Z n t = (n + 1) / (2 * n + 3) * Z (n + 1) t + n / (2 * n - 1) * Z (n - 1) t := by
  cases n with
  --> ⊢ t * Z 0 t = (↑0 + 1) / (2 * ↑0 + 3) * Z (0 + 1) t + ↑0 / (2 * ↑0 - 1) * Z (0 - 1) t
  | zero => norm_num [Z, leg]; /-> ⊢ t = 1 / 3 * (3 * t) -/ ring
  | succ n =>
    --> ⊢ t * Z (n + 1) t = (↑(n + 1) + 1) / (2 * ↑(n + 1) + 3) * Z (n + 1 + 1) t + ↑(n + 1) / (2 * ↑(n + 1) - 1) * Z (n + 1 - 1) t
    simp only [Z, leg, Nat.add_sub_cancel]; push_cast
    --> ⊢ t * ((2 * (↑n + 1) + 1) * (t * (leg t n).1 + (t ^ 2 - 1) * (leg t n).2.1 / (↑n + 1))) = (↑n + 1 + 1) / (2 * (↑n + 1) + 3) * ((2 * (↑n + 1 + 1) + 1) * (t * (t * (leg t n).1 + (t ^ 2 - 1) * (leg t n).2.1 / (↑n + 1)) + (t ^ 2 - 1) * (t * (leg t n).2.1 + (↑n + 1) * (leg t n).1) / (↑n + 1 + 1))) + (↑n + 1) / (2 * (↑n + 1) - 1) * ((2 * ↑n + 1) * (leg t n).1)
    rw [show 2 * (n + 1 : ℝ) - 1 = 2 * n + 1 by ring]; field_simp; /-> ⊢ t * (2 * (↑n + 1) + 1) * (t * (↑n + 1) * (leg t n).1 + (t ^ 2 - 1) * (leg t n).2.1) * (2 * (↑n + 1) + 3) = (2 * (↑n + 1 + 1) + 1) * (t * (t * (↑n + 1) * (leg t n).1 + (t ^ 2 - 1) * (leg t n).2.1) * (↑n + 1 + 1) + (↑n + 1) * (t ^ 2 - 1) * …) + (↑n + 1) ^ 2 * (leg t n).1 * (2 * (↑n + 1) + 3) -/ ring

def Ex (N : ℕ) (c : ℕ → ℝ) (f : ℝ → ℝ) : Prop := (∀ l, N < l → c l = 0) ∧ ∀ M, N < M → ∀ t, f t = ∑ l ∈ range M, c l * Z l t
def TT (c : ℕ → ℝ) (l : ℕ) : ℝ := ((l : ℝ) * c (l - 1) + (l + 1) * c (l + 1)) / (2 * l + 1)
lemma Ex.mul {N c f} (h : Ex N c f) : Ex (N + 1) (TT c) fun t => t * f t := by
  refine ⟨fun l hl => by simp [TT, h.1 (l - 1) (by omega), h.1 (l + 1) (by omega)], fun M hM t => ?_⟩
  --> M : ℕ;  hM : N + 1 < M;  t : ℝ  ⊢ (fun t => t * f t) t = ∑ l ∈ range M, TT c l * Z l t
  have : ∀ M : ℕ, t * ∑ l ∈ range M, c l * Z l t = ∑ l ∈ range M, TT c l * Z l t + M / (2 * M + 1) * c (M - 1) * Z M t - M / (2 * M - 1) * c M * Z (M - 1) t := by
    intro M; induction M with
    --> ⊢ t * ∑ l ∈ range 0, c l * Z l t = ∑ l ∈ range 0, TT c l * Z l t + ↑0 / (2 * ↑0 + 1) * c (0 - 1) * Z 0 t - ↑0 / (2 * ↑0 - 1) * c 0 * Z (0 - 1) t
    | zero => simp
    | succ n ih =>
      --> n : ℕ
      --> ih : t * ∑ l ∈ range n, c l * Z l t = ∑ l ∈ range n, TT c l * Z l t + ↑n / (2 * ↑n + 1) * c (n - 1) * Z n t - ↑n / (2 * ↑n - 1) * c n * Z (n - 1) t
      --> ⊢ t * ∑ l ∈ range (n + 1), c l * Z l t = ∑ l ∈ range (n + 1), TT c l * Z l t + ↑(n + 1) / (2 * ↑(n + 1) + 1) * c (n + 1 - 1) * Z (n + 1) t - ↑(n + 1) / (2 * ↑(n + 1) - 1) * c (n + 1) * Z (n + 1 - 1) t
      rw [sum_range_succ, sum_range_succ, mul_add, ih, TT]; push_cast
      --> ⊢ ∑ l ∈ range n, TT c l * Z l t + ↑n / (2 * ↑n + 1) * c (n - 1) * Z n t - ↑n / (2 * ↑n - 1) * c n * Z (n - 1) t + t * (c n * Z n t) = ∑ l ∈ range n, TT c l * Z l t + (↑n * c (n - 1) + (↑n + 1) * c (n + 1)) / (2 * ↑n + 1) * Z n t + (↑n + 1) / (2 * (↑n + 1) + 1) * c n * Z (n + 1) t - (↑n + 1) / (2 * (↑n + 1) - 1) * c (n + 1) * Z n t
      rw [show 2 * (n + 1 : ℝ) - 1 = 2 * n + 1 by ring, show 2 * (n + 1 : ℝ) + 1 = 2 * n + 3 by ring]
      --> ⊢ … = … + (↑n + 1) / (2 * ↑n + 3) * c n * Z (n + 1) t - (↑n + 1) / (2 * ↑n + 1) * c (n + 1) * Z n t
      linear_combination c n * Z_rec n t
  simp [h.2 M (by omega), this, h.1 M (by omega), h.1 (M - 1) (by omega)]
lemma Ex.comb {N N' c f c' f'} (h : Ex N c f) (h' : Ex N' c' f') (hN : N' ≤ N) (a b : ℝ) {e g}
    (he : ∀ l, e l = if N < l then 0 else a * c l + b * c' l) (hg : ∀ t, g t = a * f t + b * f' t) : Ex N e g := by
  refine ⟨fun l hl => by simp [he, hl], fun M hM t => ?_⟩
  --> M : ℕ;  hM : N < M;  t : ℝ  ⊢ g t = ∑ l ∈ range M, e l * Z l t
  rw [hg, h.2 M hM, h'.2 M (by omega), mul_sum, mul_sum, ← sum_add_distrib]
  --> ⊢ ∑ x ∈ range M, (a * (c x * Z x t) + b * (c' x * Z x t)) = ∑ l ∈ range M, e l * Z l t
  refine sum_congr rfl fun l _ => ?_
  --> l : ℕ;  x✝ : l ∈ range M  ⊢ a * (c l * Z l t) + b * (c' l * Z l t) = e l * Z l t
  rw [he]; split_ifs with hl
  --> hl : N < l  ⊢ a * (c l * Z l t) + b * (c' l * Z l t) = 0 * Z l t
  · simp [h.1 l hl, h'.1 l (by omega)]
  --> hl : ¬N < l  ⊢ a * (c l * Z l t) + b * (c' l * Z l t) = (a * c l + b * c' l) * Z l t
  · ring
lemma Ex.base (L : ℕ) : Ex L (fun l => if l = L then 1 else 0) (Z L) :=
  ⟨fun l h => if_neg h.ne', fun M h t => by simp [h]⟩
def IsPow (c : ℕ → ℕ → ℝ) : Prop := ∀ n l, c n l = if n < l then 0 else if n = 0 then 1 else TT (c (n - 1)) l
def IsGaunt (g : ℕ → ℕ → ℕ → ℝ) : Prop := ∀ L k l, g L k l = if L + k < l then 0 else if k = 0 then (if l = L then 1 else 0)
  else (2 * (k : ℝ) + 1) / k * (TT (g L (k - 1)) l - (k - 1) / (2 * k - 3) * g L (k - 2) l)
lemma IsPow.ex {c} (h : IsPow c) (n : ℕ) : Ex n (c n) (· ^ n) := by
  induction n with
  --> ⊢ Ex 0 (c 0) fun x => x ^ 0
  | zero => exact (Ex.base 0).comb (Ex.base 0) le_rfl 1 0 (fun l => by rw [h]; cases l <;> simp) (by simp)
  --> ih : Ex n (c n) fun x => x ^ n  ⊢ Ex (n + 1) (c (n + 1)) fun x => x ^ (n + 1)
  | succ n ih => exact ih.mul.comb ih (by omega) 1 0 (fun l => by rw [h]; simp) (fun t => by ring)
lemma IsPow.nonneg {c} (h : IsPow c) (n l : ℕ) : 0 ≤ c n l := by
  induction n generalizing l with
  --> ⊢ 0 ≤ c 0 l
  | zero => rw [h]; simp; /-> ⊢ 0 ≤ if 0 < l then 0 else 1 -/ positivity
  --> ih : ∀ (l : ℕ), 0 ≤ c n l  ⊢ 0 ≤ c (n + 1) l
  | succ n ih => rw [h]; have := ih (l - 1); have := ih (l + 1); simp [TT]; /-> this✝ : 0 ≤ c n (l - 1);  this : 0 ≤ c n (l + 1)  ⊢ 0 ≤ if n + 1 < l then 0 else (↑l * c n (l - 1) + (↑l + 1) * c n (l + 1)) / (2 * ↑l + 1) -/ positivity
lemma IsGaunt.ex {g} (h : IsGaunt g) (L k : ℕ) : Ex (L + k) (g L k) fun t => Z L t * Z k t := by
  induction k using Nat.strong_induction_on with | _ k ih => ?_
  --> ih : ∀ m < k, Ex (L + m) (g L m) fun t => Z L t * Z m t
  cases k with
  --> ih : ∀ m < 0, Ex (L + m) (g L m) fun t => Z L t * Z m t  ⊢ Ex (L + 0) (g L 0) fun t => Z L t * Z 0 t
  | zero => exact (Ex.base L).comb (Ex.base L) le_rfl 1 0 (fun l => by rw [h]; simp) (by simp)
  | succ k =>
    --> ih : ∀ m < k + 1, Ex (L + m) (g L m) fun t => Z L t * Z m t
    --> ⊢ Ex (L + (k + 1)) (g L (k + 1)) fun t => Z L t * Z (k + 1) t
    refine (ih k (by omega)).mul.comb (ih (k - 1) (by omega)) (by omega) ((2 * k + 3) / (k + 1)) (-((2 * k + 3) / (k + 1)) * (k / (2 * k - 1))) (fun l => ?_) fun t => ?_
    --> l : ℕ
    --> ⊢ g L (k + 1) l = if L + k + 1 < l then 0 else (2 * ↑k + 3) / (↑k + 1) * TT (g L k) l + -((2 * ↑k + 3) / (↑k + 1)) * (↑k / (2 * ↑k - 1)) * g L (k - 1) l
    · rw [h L (k + 1), if_neg k.succ_ne_zero, show k + 1 - 2 = k - 1 by omega]; congr 1; push_cast
      --> ⊢ (2 * (↑k + 1) + 1) / (↑k + 1) * (TT (g L k) l - (↑k + 1 - 1) / (2 * (↑k + 1) - 3) * g L (k - 1) l) = …
      rw [show 2 * (k + 1 : ℝ) - 3 = 2 * k - 1 by ring]; /-> ⊢ (2 * (↑k + 1) + 1) / (↑k + 1) * (TT (g L k) l - (↑k + 1 - 1) / (2 * ↑k - 1) * g L (k - 1) l) = … -/ ring
    --> t : ℝ
    --> ⊢ Z L t * Z (k + 1) t = (2 * ↑k + 3) / (↑k + 1) * (t * (Z L t * Z k t)) + -((2 * ↑k + 3) / (↑k + 1)) * (↑k / (2 * ↑k - 1)) * (Z L t * Z (k - 1) t)
    · rw [mul_left_comm t, Z_rec k]; generalize (k : ℝ) / (2 * k - 1) = q; field_simp; /-> q : ℝ  ⊢ Z L t * Z (k + 1) t * (↑k + 1) = Z L t * (Z (k + 1) t * (↑k + 1) + (2 * ↑k + 3) * q * Z (k - 1) t + -((2 * ↑k + 3) * q * Z (k - 1) t)) -/ ring
lemma ex_peak (n : ℕ) : ∃ c, Ex n c fun t => (1 + t) ^ n := by
  induction n with
  --> ⊢ ∃ c, Ex 0 c fun t => (1 + t) ^ 0
  | zero => exact ⟨_, (Ex.base 0).comb (Ex.base 0) le_rfl 1 0 (fun _ => rfl) (by simp)⟩
  --> ih : ∃ c, Ex n c fun t => (1 + t) ^ n  ⊢ ∃ c, Ex (n + 1) c fun t => (1 + t) ^ (n + 1)
  | succ n ih => obtain ⟨c, h⟩ := ih; /-> c : ℕ → ℝ;  h : Ex n c fun t => (1 + t) ^ n -/ exact ⟨_, h.mul.comb h (by omega) 1 1 (fun _ => rfl) fun t => by ring⟩
lemma Ex.av {N c f} (h : Ex N c f) {M} (hM : N < M) (x : Space) {g : Space → ℝ} (hg : Continuous g) :
    av (fun y => f ⟪x, y⟫ * g y) = ∑ l ∈ range M, c l * av fun y => Z l ⟪x, y⟫ * g y :=
  av_lin _ _ _ (fun l => by fun_prop) fun y _ => by simp only [h.2 M hM, sum_mul, mul_assoc]
end MT
end
/-! ## Spherical harmonics -/
noncomputable section
namespace MT
open MeasureTheory Finset Filter Topology
open scoped RealInnerProductSpace

def ee (k : Fin 3) : Space := EuclideanSpace.single k 1
lemma inner3 (x y : Space) : ⟪x, y⟫ = x 0 * y 0 + x 1 * y 1 + x 2 * y 2 := by
  simp [PiLp.inner_apply, Fin.sum_univ_three, mul_comm]
lemma norm3 (x : Space) : ‖x‖ ^ 2 = x 0 ^ 2 + x 1 ^ 2 + x 2 ^ 2 := by
  rw [← real_inner_self_eq_norm_sq, inner3]; ring
lemma clm3 (D : Space →L[ℝ] ℝ) (y : Space) : D y = y 0 * D (ee 0) + y 1 * D (ee 1) + y 2 * D (ee 2) := by
  have : y = y 0 • ee 0 + y 1 • ee 1 + y 2 • ee 2 := by ext k; fin_cases k <;> simp [ee]
  conv_lhs => rw [this]
  simp
@[simp] lemma inner_ee (x : Space) (k) : ⟪x, ee k⟫ = x k := by simp [ee, EuclideanSpace.inner_single_right]
def tg (f : Space → ℝ) (k : Fin 3) (y : Space) : ℝ := fderiv ℝ f y (ee k) - y k * fderiv ℝ f y y
def Q (f g : Space → ℝ) : ℝ := av fun y => ∑ k, tg f k y * tg g k y
lemma tg_c {f} (h : ContDiff ℝ 1 f) (k) : Continuous (tg f k) := by
  have := h.continuous_fderiv one_ne_zero; unfold tg; /-> this : Continuous (fderiv ℝ f)  ⊢ Continuous fun y => (fderiv ℝ f y) (ee k) - y.ofLp k * (fderiv ℝ f y) y -/ fun_prop
structure Lap (f f' : Space → ℝ) : Prop where
  cd : ContDiff ℝ 1 f
  c : Continuous f'
  eq : ∀ g, ContDiff ℝ 1 g → Q f g = av fun y => f' y * g y
lemma Lap.comb {f f' g g'} (h : Lap f f') (k : Lap g g') (a b : ℝ) :
    Lap (fun y => a * f y + b * g y) fun y => a * f' y + b * g' y := by
  have := h.cd; have := k.cd; have := h.c; have := k.c
  --> this✝² : ContDiff ℝ 1 f;  this✝¹ : ContDiff ℝ 1 g;  this✝ : Continuous f';  this : Continuous g'
  have cd : ContDiff ℝ 1 fun y => a * f y + b * g y := by fun_prop
  refine ⟨cd, by fun_prop, fun u hu => ?_⟩
  --> u : Space → ℝ;  hu : ContDiff ℝ 1 u
  --> ⊢ Q (fun y => a * f y + b * g y) u = av fun y => (a * f' y + b * g' y) * u y
  have := hu.continuous; have := tg_c h.cd; have := tg_c k.cd; have := tg_c hu
  --> this✝² : Continuous u;  this✝¹ : ∀ (k : Fin 3), Continuous (tg f k)
  --> this✝ : ∀ (k : Fin 3), Continuous (tg g k);  this : ∀ (k : Fin 3), Continuous (tg u k)
  have d : ∀ y v, fderiv ℝ (fun y => a * f y + b * g y) y v = a * fderiv ℝ f y v + b * fderiv ℝ g y v := fun y v =>
    fderiv_of_line cd (by simpa using ((line_deriv h.cd y v 0).const_mul a).fun_add ((line_deriv k.cd y v 0).const_mul b))
  trans a * Q f u + b * Q g u
  --> ⊢ Q (fun y => a * f y + b * g y) u = a * Q f u + b * Q g u
  · rw [Q, Q, Q, ← av_mul, ← av_mul, ← av_add (by fun_prop) (by fun_prop)]
    --> ⊢ (av fun y => ∑ k, tg (fun y => a * f y + b * g y) k y * tg u k y) = av fun y => a * ∑ k, tg f k y * tg u k y + b * ∑ k, tg g k y * tg u k y
    exact av_congr fun y _ => by simp only [tg, d, Fin.sum_univ_three]; /-> y : Space;  x✝ : ‖y‖ = 1  ⊢ (long) -/ ring
  --> ⊢ a * Q f u + b * Q g u = av fun y => (a * f' y + b * g' y) * u y
  · rw [h.eq u hu, k.eq u hu, ← av_mul, ← av_mul, ← av_add (by fun_prop) (by fun_prop)]
    --> ⊢ (av fun y => a * (f' y * u y) + b * (g' y * u y)) = av fun y => (a * f' y + b * g' y) * u y
    exact av_congr fun y _ => by ring
lemma Lap.sum {ι} (s : Finset ι) (c : ι → ℝ) {f f' : ι → Space → ℝ} (h : ∀ i, Lap (f i) (f' i)) :
    Lap (fun y => ∑ i ∈ s, c i * f i y) fun y => ∑ i ∈ s, c i * f' i y := by
  classical
  induction s using Finset.induction_on with
  --> ⊢ Lap (fun y => ∑ i ∈ ∅, c i * f i y) fun y => ∑ i ∈ ∅, c i * f' i y
  | empty => exact ⟨by simpa using contDiff_const, by simpa using continuous_const, by simp [Q, tg]⟩
  --> i : ι;  hi : i ∉ s;  ih : Lap (fun y => ∑ i ∈ s, c i * f i y) fun y => ∑ i ∈ s, c i * f' i y
  --> ⊢ Lap (fun y => ∑ i ∈ insert i s, c i * f i y) fun y => ∑ i ∈ insert i s, c i * f' i y
  | insert i s hi ih => simpa [sum_insert hi] using (h i).comb ih (c i) 1
def Eig (l : ℕ) (f : Space → ℝ) : Prop := Lap f fun y => (l * (l + 1)) * f y

lemma fd_zon {p p' : ℝ → ℝ} (h : ContDiff ℝ 1 p) (hd : ∀ t, HasDerivAt p (p' t) t) (x y v : Space) :
    fderiv ℝ (fun y => p ⟪x, y⟫) y v = p' ⟪x, y⟫ * ⟪x, v⟫ := by
  refine fderiv_of_line (h.comp (contDiff_const.inner ℝ contDiff_id)) ?_
  --> ⊢ HasDerivAt (fun t => (p ∘ fun x_1 => ⟪x, id x_1⟫) (y + t • v)) (p' ⟪x, y⟫ * ⟪x, v⟫) 0
  simpa [inner_add_right, inner_smul_right, Function.comp_def] using (hd _).comp 0 (((hasDerivAt_id (0 : ℝ)).mul_const ⟪x, v⟫).const_add ⟪x, y⟫)
lemma eigZ (l : ℕ) {x : Space} (hx : ‖x‖ = 1) : Eig l fun y => Z l ⟪x, y⟫ := by
  have ci : ContDiff ℝ 1 fun y : Space => ⟪x, y⟫ := contDiff_const.inner ℝ contDiff_id
  have cd : ContDiff ℝ 1 fun y => Z l ⟪x, y⟫ := (Z_cd l).comp ci
  refine ⟨cd, by fun_prop, fun g hg => ?_⟩
  --> g : Space → ℝ;  hg : ContDiff ℝ 1 g
  --> ⊢ Q (fun y => Z l ⟪x, y⟫) g = av fun y => ↑l * (↑l + 1) * (fun y => Z l ⟪x, y⟫) y * g y
  have c1 : ContDiff ℝ 1 fun t => (2 * l + 1) * (leg t l).2.1 := contDiff_const.mul (leg_cd l).snd.fst
  have c2 : ContDiff ℝ 1 fun y => (2 * l + 1) * (leg ⟪x, y⟫ l).2.1 := c1.comp ci
  obtain ⟨G, hG⟩ : ∃ G, G = fun y => (2 * l + 1) * (leg ⟪x, y⟫ l).2.1 * g y := ⟨_, rfl⟩
  have c3 : ContDiff ℝ 1 G := hG ▸ c2.mul hg
  have := c3.continuous; have := c3.continuous_fderiv one_ne_zero; have := tg_c cd; have := tg_c hg; have := hg.continuous
  --> this✝³ : Continuous G;  this✝² : Continuous (fderiv ℝ G)
  --> this✝¹ : ∀ (k : Fin 3), Continuous (tg (fun y => Z l ⟪x, y⟫) k)
  --> this✝ : ∀ (k : Fin 3), Continuous (tg g k);  this : Continuous g
  rw [← sub_eq_zero, ← sub_eq_zero.2 (tang_div c3 x), Q, ← av_mul, ← av_sub (by fun_prop) (by fun_prop), ← av_sub (by fun_prop) (by fun_prop)]
  --> ⊢ (av fun y => ∑ k, tg (fun y => Z l ⟪x, y⟫) k y * tg g k y - …) = av fun y => (fderiv ℝ G y) x - ⟪x, y⟫ * (fderiv ℝ G y) y - 2 * (⟪x, y⟫ * G y)
  refine av_congr fun y hy => ?_
  --> y : Space;  hy : ‖y‖ = 1
  --> ⊢ ∑ k, tg (fun y => Z l ⟪x, y⟫) k y * tg g k y - ↑l * (↑l + 1) * (fun y => Z l ⟪x, y⟫) y * g y = (fderiv ℝ G y) x - ⟪x, y⟫ * (fderiv ℝ G y) y - 2 * (⟪x, y⟫ * G y)
  have d1 := fd_zon (Z_cd l) (fun t => (leg_d t l).1.const_mul _) x y
  --> d1 : ∀ (v : Space), (fderiv ℝ (fun y => Z l ⟪x, y⟫) y) v = (2 * ↑l + 1) * (leg ⟪x, y⟫ l).2.1 * ⟪x, v⟫
  have ny := norm3 y
  --> ny : ‖y‖ ^ 2 = y.ofLp 0 ^ 2 + y.ofLp 1 ^ 2 + y.ofLp 2 ^ 2
  simp only [hG, tg, d1, fd_mul c2 hg, fd_zon c1 (fun t => (leg_d t l).2.const_mul _), real_inner_self_eq_norm_sq, hx, inner_ee, Fin.sum_univ_three]
  rw [hy] at ny; unfold Z
  --> ny : 1 ^ 2 = y.ofLp 0 ^ 2 + y.ofLp 1 ^ 2 + y.ofLp 2 ^ 2  ⊢ (long)
  linear_combination -(2 * l + 1) * g y * leg_ode ⟪x, y⟫ l + (2 * l + 1) * (leg ⟪x, y⟫ l).2.1 *
    (-clm3 (fderiv ℝ g y) x + ⟪x, y⟫ * clm3 (fderiv ℝ g y) y + fderiv ℝ g y y * (inner3 x y - ⟪x, y⟫ * ny))
lemma Eig.orth {l k f g} (hf : Eig l f) (hg : Eig k g) (h : l ≠ k) : av (fun y => f y * g y) = 0 := by
  have a := hf.eq g hg.cd; have b := hg.eq f hf.cd
  --> a : Q f g = av fun y => ↑l * (↑l + 1) * f y * g y;  b : Q g f = av fun y => ↑k * (↑k + 1) * g y * f y
  simp only [Q, mul_assoc _ (f _), mul_assoc _ (g _), av_mul, mul_comm (g _) (f _), mul_comm (tg g _ _)] at a b
  --> a : (av fun y => ∑ k, tg f k y * tg g k y) = ↑l * (↑l + 1) * av fun y => f y * g y
  --> b : (av fun y => ∑ x, tg f x y * tg g x y) = ↑k * (↑k + 1) * av fun y => f y * g y
  have : ((l - k) * (l + k + 1) : ℝ) ≠ 0 := mul_ne_zero (sub_ne_zero.2 (by exact_mod_cast h)) (by positivity)
  exact mul_left_cancel₀ this (by linear_combination b - a)
lemma normZ (l : ℕ) {x : Space} (hx : ‖x‖ = 1) : av (fun y => Z l ⟪x, y⟫ * Z l ⟪x, y⟫) = 2 * l + 1 := by
  induction l with
  --> ⊢ (av fun y => Z 0 ⟪x, y⟫ * Z 0 ⟪x, y⟫) = 2 * ↑0 + 1
  | zero => simp
  | succ l ih =>
    --> ih : (av fun y => Z l ⟪x, y⟫ * Z l ⟪x, y⟫) = 2 * ↑l + 1
    --> ⊢ (av fun y => Z (l + 1) ⟪x, y⟫ * Z (l + 1) ⟪x, y⟫) = 2 * ↑(l + 1) + 1
    have r : ∀ n m : ℕ, av (fun y => ⟪x, y⟫ * (Z n ⟪x, y⟫ * Z m ⟪x, y⟫)) = (n + 1) / (2 * n + 3) * av (fun y => Z (n + 1) ⟪x, y⟫ * Z m ⟪x, y⟫)
        + n / (2 * n - 1) * av (fun y => Z (n - 1) ⟪x, y⟫ * Z m ⟪x, y⟫) := fun n m => by
      --> n m : ℕ
      --> ⊢ (av fun y => ⟪x, y⟫ * (Z n ⟪x, y⟫ * Z m ⟪x, y⟫)) = ((↑n + 1) / (2 * ↑n + 3) * av fun y => Z (n + 1) ⟪x, y⟫ * Z m ⟪x, y⟫) + ↑n / (2 * ↑n - 1) * av fun y => Z (n - 1) ⟪x, y⟫ * Z m ⟪x, y⟫
      rw [← av_mul, ← av_mul, ← av_add (by fun_prop) (by fun_prop)]
      --> ⊢ … = av fun y => (↑n + 1) / (2 * ↑n + 3) * (Z (n + 1) ⟪x, y⟫ * Z m ⟪x, y⟫) + ↑n / (2 * ↑n - 1) * (Z (n - 1) ⟪x, y⟫ * Z m ⟪x, y⟫)
      exact av_congr fun y _ => by rw [← mul_assoc, Z_rec]; /-> y : Space;  x✝ : ‖y‖ = 1  ⊢ ((↑n + 1) / (2 * ↑n + 3) * Z (n + 1) ⟪x, y⟫ + ↑n / (2 * ↑n - 1) * Z (n - 1) ⟪x, y⟫) * Z m ⟪x, y⟫ = … -/ ring
    have a := r l (l + 1); have b := r (l + 1) l
    --> a : (av fun y => ⟪x, y⟫ * (Z l ⟪x, y⟫ * Z (l + 1) ⟪x, y⟫)) = ((↑l + 1) / (2 * ↑l + 3) * av fun y => Z (l + 1) ⟪x, y⟫ * Z (l + 1) ⟪x, y⟫) + ↑l / (2 * ↑l - 1) * av fun y => Z (l - 1) ⟪x, y⟫ * Z (l + 1) ⟪x, y⟫
    --> b : (av fun y => ⟪x, y⟫ * (Z (l + 1) ⟪x, y⟫ * Z l ⟪x, y⟫)) = ((↑(l + 1) + 1) / (2 * ↑(l + 1) + 3) * av fun y => Z (l + 1 + 1) ⟪x, y⟫ * Z l ⟪x, y⟫) + ↑(l + 1) / (2 * ↑(l + 1) - 1) * av fun y => Z (l + 1 - 1) ⟪x, y⟫ * Z l ⟪x, y⟫
    rw [(eigZ (l - 1) hx).orth (eigZ (l + 1) hx) (by omega)] at a
    --> a : … = … + ↑l / (2 * ↑l - 1) * 0
    rw [(eigZ (l + 1 + 1) hx).orth (eigZ l hx) (by omega), Nat.add_sub_cancel, ih] at b
    --> b : … = (↑(l + 1) + 1) / (2 * ↑(l + 1) + 3) * 0 + ↑(l + 1) / (2 * ↑(l + 1) - 1) * (2 * ↑l + 1)
    simp only [mul_comm (Z l _) (Z (l + 1) _), b] at a
    --> a : (↑(l + 1) + 1) / (2 * ↑(l + 1) + 3) * 0 + ↑(l + 1) / (2 * ↑(l + 1) - 1) * (2 * ↑l + 1) = …
    push_cast at a ⊢
    --> a : (↑l + 1 + 1) / (2 * (↑l + 1) + 3) * 0 + (↑l + 1) / (2 * (↑l + 1) - 1) * (2 * ↑l + 1) = …
    --> ⊢ (av fun y => Z (l + 1) ⟪x, y⟫ * Z (l + 1) ⟪x, y⟫) = 2 * (↑l + 1) + 1
    rw [show 2 * (l + 1 : ℝ) - 1 = 2 * l + 1 by ring, div_mul_cancel₀ _ (by positivity)] at a
    --> a : … + (↑l + 1) = …
    refine mul_left_cancel₀ (a := ((l + 1) / (2 * l + 3) : ℝ)) (by positivity) ?_
    --> ⊢ ((↑l + 1) / (2 * ↑l + 3) * av …) = (↑l + 1) / (2 * ↑l + 3) * (2 * (↑l + 1) + 1)
    rw [show 2 * (l + 1 : ℝ) + 1 = 2 * l + 3 by ring, div_mul_cancel₀ _ (by positivity)]; /-> ⊢ ((↑l + 1) / (2 * ↑l + 3) * av fun y => Z (l + 1) ⟪x, y⟫ * Z (l + 1) ⟪x, y⟫) = ↑l + 1 -/ linarith
lemma Eig.repro {l f} (hf : Eig l f) {x : Space} (hx : ‖x‖ = 1) : av (fun y => Z l ⟪x, y⟫ * f y) = f x := by
  have a := (peak hf.cd.continuous hx).mul_const (2 * l + 1 : ℝ)
  --> a : Tendsto (fun x_1 => ((av fun y => (1 + ⟪x, y⟫) ^ x_1)⁻¹ * av fun y => (1 + ⟪x, y⟫) ^ x_1 * f y) * (2 * ↑l + 1)) atTop (𝓝 (f x * (2 * ↑l + 1)))
  have b := (peak (eigZ l hx).cd.continuous hx).mul_const (av fun y => Z l ⟪x, y⟫ * f y)
  --> b : Tendsto (fun x_1 => ((av fun y => (1 + ⟪x, y⟫) ^ x_1)⁻¹ * av fun y => (1 + ⟪x, y⟫) ^ x_1 * Z l ⟪x, y⟫) * av fun y => Z l ⟪x, y⟫ * f y) atTop (𝓝 (Z l ⟪x, x⟫ * av fun y => Z l ⟪x, y⟫ * f y))
  have := tendsto_nhds_unique a (b.congr fun n => by
    --> n : ℕ
    --> ⊢ (((av fun y => (1 + ⟪x, y⟫) ^ n)⁻¹ * av fun y => (1 + ⟪x, y⟫) ^ n * Z l ⟪x, y⟫) * av fun y => Z l ⟪x, y⟫ * f y) = ((av fun y => (1 + ⟪x, y⟫) ^ n)⁻¹ * av fun y => (1 + ⟪x, y⟫) ^ n * f y) * (2 * ↑l + 1)
    obtain ⟨c, h⟩ := ex_peak n
    --> c : ℕ → ℝ;  h : Ex n c fun t => (1 + t) ^ n
    have k : ∀ g, Eig l g → av (fun y => (1 + ⟪x, y⟫) ^ n * g y) = c l * av fun y => Z l ⟪x, y⟫ * g y := fun g hg => by
      --> g : Space → ℝ;  hg : Eig l g
      --> ⊢ (av fun y => (1 + ⟪x, y⟫) ^ n * g y) = c l * av fun y => Z l ⟪x, y⟫ * g y
      rw [h.av (M := n + l + 1) (by omega) x hg.cd.continuous]
      --> ⊢ (∑ l ∈ range (n + l + 1), c l * av fun y => Z l ⟪x, y⟫ * g y) = c l * av fun y => Z l ⟪x, y⟫ * g y
      exact sum_eq_single_of_mem l (by simp) fun k _ hk => by rw [(eigZ k hx).orth hg hk, mul_zero]
    rw [k f hf, k _ (eigZ l hx), normZ l hx]; /-> ⊢ ((av fun y => (1 + ⟪x, y⟫) ^ n)⁻¹ * (c l * (2 * ↑l + 1)) * av fun y => Z l ⟪x, y⟫ * f y) = (av fun y => (1 + ⟪x, y⟫) ^ n)⁻¹ * (c l * av fun y => Z l ⟪x, y⟫ * f y) * (2 * ↑l + 1) -/ ring)
  --> this : f x * (2 * ↑l + 1) = Z l ⟪x, x⟫ * av fun y => Z l ⟪x, y⟫ * f y
  simp only [real_inner_self_eq_norm_sq, hx, one_pow, Z_one] at this
  --> this : f x * (2 * ↑l + 1) = (2 * ↑l + 1) * av fun y => Z l ⟪x, y⟫ * f y
  exact mul_left_cancel₀ (a := (2 * l + 1 : ℝ)) (by positivity) (by linarith)

lemma av_comb {ι} (s : Finset ι) (c : ι → ℝ) {Y : ι → Space → ℝ} (hY : ∀ i, Continuous (Y i)) {g : Space → ℝ} (hg : Continuous g) :
    av (fun y => (∑ i ∈ s, c i * Y i y) * g y) = ∑ i ∈ s, c i * av fun y => Y i y * g y :=
  av_lin _ _ _ (fun l => by fun_prop) fun y _ => by simp only [sum_mul, mul_assoc]
lemma av_comm (f g : Space → ℝ) : av (fun y => f y * g y) = av fun y => g y * f y := by simp only [mul_comm]
def ON {ι} [DecidableEq ι] (s : Finset ι) (Y : ι → Space → ℝ) : Prop :=
  (∀ i, Continuous (Y i)) ∧ ∀ i ∈ s, ∀ j ∈ s, av (fun y => Y i y * Y j y) = if i = j then 1 else 0
section
variable {ι : Type*} [DecidableEq ι] {s : Finset ι} {Y : ι → Space → ℝ} {g : Space → ℝ}
lemma ON.coef (h : ON s Y) (c : ι → ℝ) {j} (hj : j ∈ s) : av (fun y => Y j y * ∑ i ∈ s, c i * Y i y) = c j := by
  rw [av_comm, av_comb _ _ h.1 (h.1 j), sum_congr rfl fun i hi => by rw [h.2 i hi j hj]]; /-> ⊢ (∑ i ∈ s, c i * if i = j then 1 else 0) = c j -/ simp [hj]
lemma ON.res (h : ON s Y) (c : ι → ℝ) (hg : Continuous g) : av (fun y => (g y - ∑ i ∈ s, c i * Y i y) ^ 2) =
    av (fun y => g y ^ 2) - ∑ i ∈ s, av (fun y => Y i y * g y) ^ 2 + ∑ i ∈ s, (c i - av fun y => Y i y * g y) ^ 2 := by
  have := h.1
  --> this : ∀ (i : ι), Continuous (Y i)
  rw [av_congr (g := fun y => g y ^ 2 - 2 * ((∑ i ∈ s, c i * Y i y) * g y) + (∑ i ∈ s, c i * Y i y) * ∑ i ∈ s, c i * Y i y) fun y _ => by ring,
    av_add (by fun_prop) (by fun_prop), av_sub (by fun_prop) (by fun_prop), av_mul, av_comb _ _ h.1 hg, av_comb _ _ h.1 (by fun_prop),
    sub_add, sub_add, mul_sum, ← sum_sub_distrib, ← sum_sub_distrib]
  --> ⊢ (av fun y => g y ^ 2) - ∑ x ∈ s, (2 * (c x * av fun y => Y x y * g y) - c x * av fun y => Y x y * ∑ i ∈ s, c i * Y i y) = (av fun y => g y ^ 2) - ∑ x ∈ s, ((av fun y => Y x y * g y) ^ 2 - (c x - av fun y => Y x y * g y) ^ 2)
  congr 1; /-> ⊢ ∑ x ∈ s, (2 * (c x * av fun y => Y x y * g y) - c x * av fun y => Y x y * ∑ i ∈ s, c i * Y i y) = ∑ x ∈ s, ((av fun y => Y x y * g y) ^ 2 - (c x - av fun y => Y x y * g y) ^ 2) -/ exact sum_congr rfl fun i hi => by rw [h.coef c hi]; /-> i : ι;  hi : i ∈ s  ⊢ 2 * (c i * av fun y => Y i y * g y) - c i * c i = (av fun y => Y i y * g y) ^ 2 - (c i - av fun y => Y i y * g y) ^ 2 -/ ring
lemma ON.bessel (h : ON s Y) (hg : Continuous g) : ∑ i ∈ s, av (fun y => Y i y * g y) ^ 2 ≤ av fun y => g y ^ 2 := by
  have := (av_nonneg fun _ _ => sq_nonneg _).trans_eq (h.res (fun i => av fun y => Y i y * g y) hg)
  --> this : 0 ≤ (av fun y => g y ^ 2) - ∑ i ∈ s, (av fun y => Y i y * g y) ^ 2 + ∑ i ∈ s, ((av fun y => Y i y * g y) - av fun y => Y i y * g y) ^ 2
  simpa using this
end

lemma exists_Y (l : ℕ) : ∃ Y : ℕ → Space → ℝ, (∀ m, Eig l (Y m)) ∧ ON (range (2 * l + 1)) Y ∧
    ∀ x y, ‖x‖ = 1 → ‖y‖ = 1 → Z l ⟪x, y⟫ = ∑ m ∈ range (2 * l + 1), Y m x * Y m y := by
  have res : ∀ k (Y : ℕ → Space → ℝ), (∀ m, Eig l (Y m)) → ON (range k) Y → (∀ x, ‖x‖ = 1 →
      av (fun y => (Z l ⟪x, y⟫ - ∑ m ∈ range k, Y m x * Y m y) ^ 2) = 2 * l + 1 - ∑ m ∈ range k, Y m x * Y m x) ∧
      av (fun x => 2 * l + 1 - ∑ m ∈ range k, Y m x * Y m x) = 2 * l + 1 - k := by
    intro k Y e o; have := o.1
    --> k : ℕ;  Y : ℕ → Space → ℝ;  e : ∀ (m : ℕ), Eig l (Y m);  o : ON (range k) Y
    --> this : ∀ (i : ℕ), Continuous (Y i)
    refine ⟨fun x hx => ?_, ?_⟩
    --> x : Space;  hx : ‖x‖ = 1
    --> ⊢ (av fun y => (Z l ⟪x, y⟫ - ∑ m ∈ range k, Y m x * Y m y) ^ 2) = 2 * ↑l + 1 - ∑ m ∈ range k, Y m x * Y m x
    · rw [o.res _ (by fun_prop)]; /-> ⊢ (av fun y => Z l ⟪x, y⟫ ^ 2) - ∑ i ∈ range k, (av fun y => Y i y * Z l ⟪x, y⟫) ^ 2 + ∑ i ∈ range k, (Y i x - av fun y => Y i y * Z l ⟪x, y⟫) ^ 2 = … -/ simp [av_comm (Y _), (e _).repro hx, sq, normZ l hx]
    --> ⊢ (av fun x => 2 * ↑l + 1 - ∑ m ∈ range k, Y m x * Y m x) = 2 * ↑l + 1 - ↑k
    · rw [av_sub (by fun_prop) (by fun_prop), av_sum _ fun i => by fun_prop, sum_congr rfl fun i hi => o.2 i hi i hi]; /-> ⊢ ((av fun x => 2 * ↑l + 1) - ∑ i ∈ range k, if i = i then 1 else 0) = 2 * ↑l + 1 - ↑k -/ simp
  have : ∀ k ≤ 2 * l + 1, ∃ Y : ℕ → Space → ℝ, (∀ m, Eig l (Y m)) ∧ ON (range k) Y := by
    intro k hk; induction k with
    --> hk : 0 ≤ 2 * l + 1  ⊢ ∃ Y, (∀ (m : ℕ), Eig l (Y m)) ∧ ON (range 0) Y
    | zero => exact ⟨_, fun _ => eigZ l (x := ee 0) (by simp [ee]), fun _ => by fun_prop, by simp⟩
    | succ k ih =>
      --> k : ℕ;  ih : k ≤ 2 * l + 1 → ∃ Y, (∀ (m : ℕ), Eig l (Y m)) ∧ ON (range k) Y;  hk : k + 1 ≤ 2 * l + 1
      --> ⊢ ∃ Y, (∀ (m : ℕ), Eig l (Y m)) ∧ ON (range (k + 1)) Y
      obtain ⟨Y, e, o⟩ := ih (by omega)
      --> Y : ℕ → Space → ℝ;  e : ∀ (m : ℕ), Eig l (Y m);  o : ON (range k) Y
      obtain ⟨r1, r2⟩ := res k Y e o
      --> r1 : ∀ (x : Space), ‖x‖ = 1 → (av fun y => (Z l ⟪x, y⟫ - ∑ m ∈ range k, Y m x * Y m y) ^ 2) = 2 * ↑l + 1 - ∑ m ∈ range k, Y m x * Y m x
      --> r2 : (av fun x => 2 * ↑l + 1 - ∑ m ∈ range k, Y m x * Y m x) = 2 * ↑l + 1 - ↑k
      have := o.1
      --> this : ∀ (i : ℕ), Continuous (Y i)
      obtain ⟨x, hx, p⟩ : ∃ x, ‖x‖ = 1 ∧ 0 < 2 * l + 1 - ∑ m ∈ range k, Y m x * Y m x := by
        by_contra! h
        --> h : ∀ (x : Space), ‖x‖ = 1 → 2 * ↑l + 1 - ∑ m ∈ range k, Y m x * Y m x ≤ 0  ⊢ False
        have := av_mono (by fun_prop) continuous_const h
        --> this : (av fun y => 2 * ↑l + 1 - ∑ m ∈ range k, Y m y * Y m y) ≤ av fun x => 0
        rw [r2, av_const] at this; rify at hk; /-> this : 2 * ↑l + 1 - ↑k ≤ 0;  hk : ↑k + 1 ≤ 2 * ↑l + 1 -/ linarith
      rw [← r1 x hx] at p
      --> p : 0 < av fun y => (Z l ⟪x, y⟫ - ∑ m ∈ range k, Y m x * Y m y) ^ 2
      obtain ⟨a, ha⟩ : ∃ a : ℝ, a ^ 2 * av (fun y => (Z l ⟪x, y⟫ - ∑ m ∈ range k, Y m x * Y m y) ^ 2) = 1 :=
        ⟨√_, by rw [Real.sq_sqrt (inv_pos.2 p).le, inv_mul_cancel₀ p.ne']⟩
      obtain ⟨W, hW⟩ : ∃ W, W = fun y => a * Z l ⟪x, y⟫ + -a * ∑ m ∈ range k, Y m x * Y m y := ⟨_, rfl⟩
      have eW : Eig l W := by
        have := (eigZ l hx).comb (Lap.sum (range k) (Y · x) e) a (-a)
        --> this : Lap (fun y => a * Z l ⟪x, y⟫ + -a * ∑ i ∈ range k, Y i x * Y i y) fun y => a * (↑l * (↑l + 1) * (fun y => Z l ⟪x, y⟫) y) + -a * ∑ i ∈ range k, Y i x * (↑l * (↑l + 1) * Y i y)
        rw [hW, Eig]; convert this using 2 with y
        --> y : Space
        --> ⊢ ↑l * (↑l + 1) * (a * Z l ⟪x, y⟫ + -a * ∑ m ∈ range k, Y m x * Y m y) = a * (↑l * (↑l + 1) * (fun y => Z l ⟪x, y⟫) y) + -a * ∑ i ∈ range k, Y i x * (↑l * (↑l + 1) * Y i y)
        simp only [mul_left_comm (Y _ x), ← mul_sum]; /-> ⊢ … = a * (↑l * (↑l + 1) * Z l ⟪x, y⟫) + -a * (↑l * (↑l + 1) * ∑ i ∈ range k, Y i x * Y i y) -/ ring
      have n : av (fun y => W y * W y) = 1 := by rw [← ha, ← av_mul, hW]; /-> ⊢ (av fun y => (fun y => a * Z l ⟪x, y⟫ + -a * ∑ m ∈ range k, Y m x * Y m y) y * (fun y => a * Z l ⟪x, y⟫ + -a * ∑ m ∈ range k, Y m x * Y m y) y) = av fun y => a ^ 2 * (Z l ⟪x, y⟫ - ∑ m ∈ range k, Y m x * Y m y) ^ 2 -/ exact av_congr fun y _ => by ring
      have z : ∀ j < k, av (fun y => Y j y * W y) = 0 := fun j hj => by
        --> j : ℕ;  hj : j < k  ⊢ (av fun y => Y j y * W y) = 0
        rw [av_congr (g := fun y => a * (Z l ⟪x, y⟫ * Y j y - Y j y * ∑ m ∈ range k, Y m x * Y m y)) fun y _ => by rw [hW]; /-> y : Space;  x✝ : ‖y‖ = 1  ⊢ Y j y * (fun y => a * Z l ⟪x, y⟫ + -a * ∑ m ∈ range k, Y m x * Y m y) y = a * (Z l ⟪x, y⟫ * Y j y - Y j y * ∑ m ∈ range k, Y m x * Y m y) -/ ring,
          av_mul, av_sub (by fun_prop) (by fun_prop), (e j).repro hx, o.coef _ (mem_range.2 hj)]; /-> ⊢ a * (Y j x - Y j x) = 0 -/ simp
      have e' : ∀ m, Eig l (if m = k then W else Y m) := fun m => by split_ifs; /-> m : ℕ;  h✝ : m = k  ⊢ Eig l W -/ exacts [eW, e m]
      refine ⟨_, e', fun m => (e' m).cd.continuous, fun i hi j hj => ?_⟩
      --> i : ℕ;  hi : i ∈ range (k + 1);  j : ℕ;  hj : j ∈ range (k + 1)
      --> ⊢ (av fun y => (fun m => if m = k then W else Y m) i y * (fun m => if m = k then W else Y m) j y) = if i = j then 1 else 0
      rw [mem_range] at hi hj
      --> hi : i < k + 1;  hj : j < k + 1
      by_cases h1 : i = k <;> by_cases h2 : j = k <;> simp only [h1, h2, if_true, if_false]
      --> h1 : i = k;  h2 : j = k  ⊢ (av fun y => W y * W y) = 1
      · exact n
      --> h1 : i = k;  h2 : ¬j = k  ⊢ (av fun y => W y * Y j y) = if k = j then 1 else 0
      · rw [av_comm, z j (by omega), if_neg (Ne.symm h2)]
      --> h1 : ¬i = k;  h2 : j = k  ⊢ (av fun y => Y i y * W y) = 0
      · exact z i (by omega)
      --> h1 : ¬i = k;  h2 : ¬j = k  ⊢ (av fun y => Y i y * Y j y) = if i = j then 1 else 0
      · exact o.2 i (by simp; omega) j (by simp; /-> ⊢ j < k -/ omega)
  obtain ⟨Y, e, o⟩ := this _ le_rfl
  --> Y : ℕ → Space → ℝ;  e : ∀ (m : ℕ), Eig l (Y m);  o : ON (range (2 * l + 1)) Y
  obtain ⟨r1, r2⟩ := res _ Y e o
  --> r1 : ∀ (x : Space), ‖x‖ = 1 → (av fun y => (Z l ⟪x, y⟫ - ∑ m ∈ range (2 * l + 1), Y m x * Y m y) ^ 2) = 2 * ↑l + 1 - ∑ m ∈ range (2 * l + 1), Y m x * Y m x
  --> r2 : (av fun x => 2 * ↑l + 1 - ∑ m ∈ range (2 * l + 1), Y m x * Y m x) = 2 * ↑l + 1 - ↑(2 * l + 1)
  have := o.1
  --> this : ∀ (i : ℕ), Continuous (Y i)
  refine ⟨Y, e, o, fun x y hx hy => ?_⟩
  --> x y : Space;  hx : ‖x‖ = 1;  hy : ‖y‖ = 1
  have h := av_zero (by fun_prop) (fun x hx => (av_nonneg fun _ _ => sq_nonneg _).trans_eq (r1 x hx)) (r2.trans (by simp)) hx
  --> h : 2 * ↑l + 1 - ∑ m ∈ range (2 * l + 1), Y m x * Y m x = 0
  simpa [sub_eq_zero] using av_zero (by fun_prop) (fun _ _ => sq_nonneg _) ((r1 x hx).trans h) hy

def YY (l : ℕ) := (exists_Y l).choose
abbrev Ix (L : ℕ) := (l : Fin L) × Fin (2 * l.1 + 1)
variable {L : ℕ}
def lv (α : Ix L) : ℕ := α.1
def Y (α : Ix L) : Space → ℝ := YY α.1 α.2
lemma lv_lt (α : Ix L) : lv α < L := α.1.2
lemma eigY (α : Ix L) : Eig (lv α) (Y α) := (exists_Y _).choose_spec.1 _
@[fun_prop] lemma Y_c (α : Ix L) : Continuous (Y α) := (eigY α).cd.continuous
lemma sum_Ix (f : ℕ → (Space → ℝ) → ℝ) : ∑ α : Ix L, f (lv α) (Y α) = ∑ l ∈ range L, ∑ m ∈ range (2 * l + 1), f l (YY l m) := by
  simp only [Fintype.sum_sigma, sum_range]; /-> ⊢ ∑ x, ∑ y, f (lv ⟨x, y⟩) (Y ⟨x, y⟩) = ∑ i, ∑ i_1, f (↑i) (YY ↑i ↑i_1) -/ rfl
lemma sum_lv (f : ℕ → ℝ) : ∑ α : Ix L, f (lv α) = ∑ l ∈ range L, (2 * l + 1) * f l := by
  simpa using sum_Ix (L := L) fun l _ => f l
lemma Y_orth (α β : Ix L) : av (fun y => Y α y * Y β y) = if α = β then 1 else 0 := by
  by_cases h : lv α = lv β
  --> h : lv α = lv β
  · obtain ⟨l, m⟩ := α; obtain ⟨k, n⟩ := β
    --> l : Fin L;  m : Fin (2 * ↑l + 1);  k : Fin L;  n : Fin (2 * ↑k + 1);  h : lv ⟨l, m⟩ = lv ⟨k, n⟩
    --> ⊢ (av fun y => Y ⟨l, m⟩ y * Y ⟨k, n⟩ y) = if ⟨l, m⟩ = ⟨k, n⟩ then 1 else 0
    obtain rfl : l = k := Fin.ext h
    --> ⊢ (av fun y => Y ⟨l, m⟩ y * Y ⟨l, n⟩ y) = if ⟨l, m⟩ = ⟨l, n⟩ then 1 else 0
    refine ((exists_Y l).choose_spec.2.1.2 m (mem_range.2 m.2) n (mem_range.2 n.2)).trans ?_
    --> ⊢ (if ↑m = ↑n then 1 else 0) = if ⟨l, m⟩ = ⟨l, n⟩ then 1 else 0
    simp [Fin.ext_iff]
  --> h : ¬lv α = lv β
  · rw [(eigY α).orth (eigY β) h, if_neg (by rintro rfl; /-> h : ¬lv α = lv α  ⊢ False -/ exact h rfl)]
lemma Y_on : ON univ (Y (L := L)) := ⟨Y_c, fun _ _ _ _ => Y_orth _ _⟩
lemma Y_add (c : ℕ → ℝ) {x y : Space} (hx : ‖x‖ = 1) (hy : ‖y‖ = 1) :
    ∑ α : Ix L, c (lv α) * (Y α x * Y α y) = ∑ l ∈ range L, c l * Z l ⟪x, y⟫ := by
  rw [sum_Ix fun l Y => c l * (Y x * Y y)]
  --> ⊢ ∑ l ∈ range L, ∑ m ∈ range (2 * l + 1), c l * (YY l m x * YY l m y) = ∑ l ∈ range L, c l * Z l ⟪x, y⟫
  exact sum_congr rfl fun l _ => by rw [← mul_sum, (exists_Y l).choose_spec.2.2 x y hx hy]; /-> l : ℕ;  x✝ : l ∈ range L  ⊢ c l * ∑ i ∈ range (2 * l + 1), YY l i x * YY l i y = c l * ∑ m ∈ range (2 * l + 1), ⋯.choose m x * ⋯.choose m y -/ rfl
lemma sum_Ix_le {M} (h : L ≤ M) (f : ℕ → (Space → ℝ) → ℝ) (hf : ∀ l Y, L ≤ l → 0 ≤ f l Y) :
    ∑ α : Ix L, f (lv α) (Y α) ≤ ∑ α : Ix M, f (lv α) (Y α) := by
  rw [sum_Ix, sum_Ix]
  --> ⊢ ∑ l ∈ range L, ∑ m ∈ range (2 * l + 1), f l (YY l m) ≤ ∑ l ∈ range M, ∑ m ∈ range (2 * l + 1), f l (YY l m)
  exact sum_le_sum_of_subset_of_nonneg (range_mono h) fun l _ hl => sum_nonneg fun _ _ => hf _ _ (by simpa using hl)

/-- Separation of the angular momenta. -/
lemma gap {g : Space → ℝ} (hg : ContDiff ℝ 1 g) : L * (L + 1) * av (fun y => g y ^ 2) ≤
    Q g g - ∑ α : Ix L, (lv α * (lv α + 1) - L * (L + 1)) * av (fun y => Y α y * g y) ^ 2 := by
  have cg := hg.continuous
  --> cg : Continuous g
  obtain ⟨h, hh⟩ : ∃ h : ℕ → Space → ℝ, h = fun n x => (av fun y => (1 + ⟪x, y⟫) ^ n)⁻¹ * av fun y => (1 + ⟪x, y⟫) ^ n * g y := ⟨_, rfl⟩
  have sp : ∀ n, ∃ k : Ix (n + L + 1) → ℝ, ∀ x, ‖x‖ = 1 → h n x = ∑ α, k α * Y α x := fun n => by
    --> n : ℕ  ⊢ ∃ k, ∀ (x : Space), ‖x‖ = 1 → h n x = ∑ α, k α * Y α x
    obtain ⟨c, e⟩ := ex_peak n
    --> c : ℕ → ℝ;  e : Ex n c fun t => (1 + t) ^ n
    refine ⟨fun α => (c 0)⁻¹ * c (lv α) * av fun y => Y α y * g y, fun x hx => ?_⟩
    --> x : Space;  hx : ‖x‖ = 1
    --> ⊢ h n x = ∑ α, (fun α => (c 0)⁻¹ * c (lv α) * av fun y => Y α y * g y) α * Y α x
    have a := e.av n.lt_succ_self x (eigZ 0 hx).cd.continuous
    --> a : (av fun y => (1 + ⟪x, y⟫) ^ n * Z 0 ⟪x, y⟫) = ∑ l ∈ range n.succ, c l * av fun y => Z l ⟪x, y⟫ * Z 0 ⟪x, y⟫
    rw [sum_eq_single_of_mem 0 (by simp) fun k _ hk => by rw [(eigZ k hx).orth (eigZ 0 hx) hk, mul_zero]] at a
    --> a : (av fun y => (1 + ⟪x, y⟫) ^ n * Z 0 ⟪x, y⟫) = c 0 * av fun y => Z 0 ⟪x, y⟫ * Z 0 ⟪x, y⟫
    simp only [Z_zero, mul_one, av_const] at a
    --> a : (av fun y => (1 + ⟪x, y⟫) ^ n) = c 0
    simp only [hh, a]
    --> ⊢ ((c 0)⁻¹ * av fun y => (1 + ⟪x, y⟫) ^ n * g y) = ∑ x_1, ((c 0)⁻¹ * c (lv x_1) * av fun y => Y x_1 y * g y) * Y x_1 x
    rw [av_lin univ (fun α : Ix (n + L + 1) => c (lv α) * Y α x) (fun α y => Y α y * g y) (fun _ => by fun_prop), mul_sum]
    --> ⊢ ∑ i, (c 0)⁻¹ * (c (lv i) * Y i x * av fun y => Y i y * g y) = …
    · exact sum_congr rfl fun _ _ => by ring
    --> ⊢ ∀ (y : Space), ‖y‖ = 1 → (1 + ⟪x, y⟫) ^ n * g y = ∑ i, c (lv i) * Y i x * (Y i y * g y)
    · intro y hy
      --> y : Space;  hy : ‖y‖ = 1
      have := e.2 (n + L + 1) (by omega) ⟪x, y⟫
      --> this : (fun t => (1 + t) ^ n) ⟪x, y⟫ = ∑ l ∈ range (n + L + 1), c l * Z l ⟪x, y⟫
      dsimp only at this
      --> this : (1 + ⟪x, y⟫) ^ n = ∑ l ∈ range (n + L + 1), c l * Z l ⟪x, y⟫
      rw [this, ← Y_add c hx hy, sum_mul]; /-> ⊢ ∑ i, c (lv i) * (Y i x * Y i y) * g y = ∑ i, c (lv i) * Y i x * (Y i y * g y) -/ exact sum_congr rfl fun _ _ => by ring
  obtain ⟨C, hC⟩ := (isCompact_sphere (0 : Space) 1).exists_bound_of_continuousOn cg.continuousOn
  --> C : ℝ;  hC : ∀ x ∈ Metric.sphere 0 1, ‖g x‖ ≤ C
  simp only [mem_sphere_zero_iff_norm, Real.norm_eq_abs] at hC
  --> hC : ∀ (x : Space), ‖x‖ = 1 → |g x| ≤ C
  have bd : ∀ n x, ‖x‖ = 1 → |h n x| ≤ C := fun n x hx => by
    --> n : ℕ;  x : Space;  hx : ‖x‖ = 1  ⊢ |h n x| ≤ C
    have p : ∀ y : Space, ‖y‖ = 1 → 0 ≤ (1 + ⟪x, y⟫) ^ n := fun y hy => pow_nonneg (by linarith [neg_one_le_real_inner_of_norm_eq_one hx hy]) _
    rw [hh, abs_mul, abs_inv, abs_of_nonneg (av_nonneg p)]
    --> ⊢ (av fun y => (1 + ⟪x, y⟫) ^ n)⁻¹ * |av fun y => (1 + ⟪x, y⟫) ^ n * g y| ≤ C
    refine inv_mul_le_of_le_mul₀ (av_nonneg p) ((abs_nonneg _).trans (hC x hx)) (abs_integral_le_integral_abs.trans ?_)
    --> ⊢ ∫ (a : ↑S2), |(fun y => (1 + ⟪x, y⟫) ^ n * g y) ↑a| ∂σ ≤ (av fun y => (1 + ⟪x, y⟫) ^ n) * C
    rw [mul_comm, ← av_mul]
    --> ⊢ ∫ (a : ↑S2), |(fun y => (1 + ⟪x, y⟫) ^ n * g y) ↑a| ∂σ ≤ av fun y => C * (1 + ⟪x, y⟫) ^ n
    refine av_mono (f := fun y => |(1 + ⟪x, y⟫) ^ n * g y|) (by fun_prop) (by fun_prop) fun y hy => ?_
    --> y : Space;  hy : ‖y‖ = 1  ⊢ |(1 + ⟪x, y⟫) ^ n * g y| ≤ C * (1 + ⟪x, y⟫) ^ n
    rw [abs_mul, abs_of_nonneg (p y hy), mul_comm]; /-> ⊢ |g y| * (1 + ⟪x, y⟫) ^ n ≤ C * (1 + ⟪x, y⟫) ^ n -/ exact mul_le_mul_of_nonneg_right (hC y hy) (p y hy)
  have lim : Tendsto (fun n => av fun x => (g x - h n x) ^ 2) atTop (𝓝 (av fun x => (g x - g x) ^ 2)) := by
    refine tendsto_integral_of_dominated_convergence (fun _ => (C + C) ^ 2) (fun n => ?_) (integrable_const _) (fun n => .of_forall fun x => ?_)
      (.of_forall fun x => hh ▸ ((peak cg (by simp)).const_sub _).pow 2)
    --> n : ℕ  ⊢ AEStronglyMeasurable (fun ω => (fun x => (g x - h n x) ^ 2) ↑ω) σ
    · obtain ⟨k, hk⟩ := sp n
      --> k : Ix (n + L + 1) → ℝ;  hk : ∀ (x : Space), ‖x‖ = 1 → h n x = ∑ α, k α * Y α x
      simp only [fun x : S2 => hk x (by simp)]; /-> ⊢ AEStronglyMeasurable (fun ω => (g ↑ω - ∑ α, k α * Y α ↑ω) ^ 2) σ -/ exact Continuous.aestronglyMeasurable (by fun_prop)
    --> n : ℕ;  x : ↑S2  ⊢ ‖(fun x => (g x - h n x) ^ 2) ↑x‖ ≤ (C + C) ^ 2
    · rw [norm_pow]; /-> ⊢ ‖g ↑x - h n ↑x‖ ^ 2 ≤ (C + C) ^ 2 -/ exact pow_le_pow_left₀ (norm_nonneg _) ((abs_sub _ _).trans (add_le_add (hC _ (by simp)) (bd _ _ (by simp)))) 2
  have lim2 := (lim.const_sub (av fun y => g y ^ 2)).const_mul (L * (L + 1) : ℝ)
  --> lim2 : Tendsto (fun x => ↑L * (↑L + 1) * ((av fun y => g y ^ 2) - av fun x_1 => (g x_1 - h x x_1) ^ 2)) atTop (𝓝 (↑L * (↑L + 1) * ((av fun y => g y ^ 2) - av fun x => (g x - g x) ^ 2)))
  rw [show (av fun x => (g x - g x) ^ 2) = 0 by simp, sub_zero] at lim2
  --> lim2 : Tendsto … atTop (𝓝 (↑L * (↑L + 1) * av fun y => g y ^ 2))
  refine le_of_tendsto' lim2 fun n => ?_
  --> n : ℕ  ⊢ ↑L * (↑L + 1) * ((av fun y => g y ^ 2) - av fun x => (g x - h n x) ^ 2) ≤ …
  obtain ⟨k, hk⟩ := sp n
  --> k : Ix (n + L + 1) → ℝ;  hk : ∀ (x : Space), ‖x‖ = 1 → h n x = ∑ α, k α * Y α x
  rw [av_congr (f := fun x => (g x - h n x) ^ 2) fun x hx => by rw [hk x hx], Y_on.res k cg]
  --> ⊢ ↑L * (↑L + 1) * ((av fun y => g y ^ 2) - ((av fun y => g y ^ 2) - ∑ i, (av fun y => Y i y * g y) ^ 2 + ∑ i, (k i - av fun y => Y i y * g y) ^ 2)) ≤ …
  have a := sum_Ix_le (L := L) (M := n + L + 1) (by omega) (fun l Y => (l * (l + 1) - L * (L + 1)) * av (fun y => Y y * g y) ^ 2)
    fun l Y hl => mul_nonneg (sub_nonneg.2 (by gcongr)) (sq_nonneg _)
  --> a : ∑ α, (↑(lv α) * (↑(lv α) + 1) - ↑L * (↑L + 1)) * (av fun y => Y α y * g y) ^ 2 ≤ ∑ α, (↑(lv α) * (↑(lv α) + 1) - ↑L * (↑L + 1)) * (av fun y => Y α y * g y) ^ 2
  have lp := Lap.sum univ (fun α : Ix (n + L + 1) => av fun y => Y α y * g y) eigY
  --> lp : Lap (fun y => ∑ i, (av fun y => Y i y * g y) * Y i y) fun y => ∑ i, (av fun y => Y i y * g y) * (↑(lv i) * (↑(lv i) + 1) * Y i y)
  have q1 := lp.eq g hg; have q2 := lp.eq _ lp.cd
  --> q1 : Q (fun y => ∑ i, (av fun y => Y i y * g y) * Y i y) g = av fun y => (∑ i, (av fun y => Y i y * g y) * (↑(lv i) * (↑(lv i) + 1) * Y i y)) * g y
  --> q2 : (Q (fun y => ∑ i, (av fun y => Y i y * g y) * Y i y) fun y => ∑ i, (av fun y => Y i y * g y) * Y i y) = av fun y => (∑ i, (av fun y => Y i y * g y) * (↑(lv i) * (↑(lv i) + 1) * Y i y)) * ∑ i, (av fun y => Y i y * g y) * Y i y
  simp only [← mul_assoc (av _)] at q1 q2
  --> q1 : … = av fun y => (∑ x, (av fun y => Y x y * g y) * ↑(lv x) * (↑(lv x) + 1) * Y x y) * g y
  --> q2 : … = av fun y => (∑ x, (av fun y => Y x y * g y) * ↑(lv x) * (↑(lv x) + 1) * Y x y) * …
  rw [av_comb _ _ Y_c (by fun_prop)] at q1 q2
  --> q1 : … = ∑ i, (av fun y => Y i y * g y) * ↑(lv i) * (↑(lv i) + 1) * av fun y => Y i y * g y
  --> q2 : … = ∑ i, (av fun y => Y i y * g y) * ↑(lv i) * (↑(lv i) + 1) * av fun y => Y i y * …
  simp only [Y_on.coef _ (mem_univ _)] at q2
  --> q2 : … = ∑ x, (av fun y => Y x y * g y) * ↑(lv x) * (↑(lv x) + 1) * av fun y => Y x y * g y
  have q3 : ∀ f, ContDiff ℝ 1 f → 2 * Q f g ≤ Q f f + Q g g := fun f hf => by
    --> f : Space → ℝ;  hf : ContDiff ℝ 1 f  ⊢ 2 * Q f g ≤ Q f f + Q g g
    have := tg_c hf; have := tg_c hg
    --> this✝ : ∀ (k : Fin 3), Continuous (tg f k);  this : ∀ (k : Fin 3), Continuous (tg g k)
    rw [Q, Q, Q, ← av_mul, ← av_add (by fun_prop) (by fun_prop)]
    --> ⊢ (av fun y => 2 * ∑ k, tg f k y * tg g k y) ≤ av fun y => ∑ k, tg f k y * tg f k y + ∑ k, tg g k y * tg g k y
    refine av_mono (by fun_prop) (by fun_prop) fun y _ => ?_
    --> y : Space;  x✝ : ‖y‖ = 1
    --> ⊢ 2 * ∑ k, tg f k y * tg g k y ≤ ∑ k, tg f k y * tg f k y + ∑ k, tg g k y * tg g k y
    rw [mul_sum, ← sum_add_distrib]; /-> ⊢ ∑ i, 2 * (tg f i y * tg g i y) ≤ ∑ x, (tg f x y * tg f x y + tg g x y * tg g x y) -/ exact sum_le_sum fun k _ => by nlinarith [sq_nonneg (tg f k y - tg g k y)]
  have q4 := q3 _ lp.cd
  --> q4 : 2 * Q (fun y => ∑ i, (av fun y => Y i y * g y) * Y i y) g ≤ (Q (fun y => ∑ i, (av fun y => Y i y * g y) * Y i y) fun y => ∑ i, (av fun y => Y i y * g y) * Y i y) + Q g g
  rw [q2, ← q1] at q4
  --> q4 : … ≤ Q … g + Q g g
  have b : 0 ≤ (L * (L + 1) : ℝ) * ∑ i, (k i - av fun y => Y i y * g y) ^ 2 := by positivity
  conv_rhs at a => simp only [sub_mul, sum_sub_distrib, ← mul_sum]
  --> a : … ≤ ∑ x, ↑(lv x) * (↑(lv x) + 1) * (av fun y => Y x y * g y) ^ 2 - ↑L * (↑L + 1) * ∑ i, (av fun y => Y i y * g y) ^ 2
  rw [sum_congr rfl (g := fun α => lv α * (lv α + 1) * av (fun y => Y α y * g y) ^ 2) fun _ _ => by ring] at q1
  --> q1 : … = ∑ α, ↑(lv α) * (↑(lv α) + 1) * (av fun y => Y α y * g y) ^ 2
  linarith

def Γ (a b c : Ix L) : ℝ := av fun y => Y a y * (Y b y * Y c y)
lemma Γ_comm (a b c : Ix L) : Γ a b c = Γ a c b := by simp only [Γ, mul_comm]
lemma K1 {g} (hg : IsGaunt g) (c : ℕ → ℕ → ℝ) (β : Ix L) {x : Space} (hx : ‖x‖ = 1) :
    ∑ γ, ∑ α, Γ γ α β * c (lv γ) (lv α) * (Y γ x * Y α x) = (∑ l ∈ range L, ∑ k ∈ range L, g l k (lv β) * c l k) * Y β x := by
  trans av fun y => ∑ l ∈ range L, ∑ k ∈ range L, c l k * (Z l ⟪x, y⟫ * Z k ⟪x, y⟫ * Y β y)
  --> ⊢ … = av fun y => ∑ l ∈ range L, ∑ k ∈ range L, c l k * (Z l ⟪x, y⟫ * Z k ⟪x, y⟫ * Y β y)
  · rw [← Fintype.sum_prod_type', av_lin univ (fun p : Ix L × Ix L => c (lv p.1) (lv p.2) * (Y p.1 x * Y p.2 x))
      (fun p y => Y p.1 y * (Y p.2 y * Y β y)) fun _ => by fun_prop]
    --> ⊢ ∑ x_1, Γ x_1.1 x_1.2 β * c (lv x_1.1) (lv x_1.2) * (Y x_1.1 x * Y x_1.2 x) = ∑ i, c (lv i.1) (lv i.2) * (Y i.1 x * Y i.2 x) * av fun y => Y i.1 y * (Y i.2 y * Y β y)
    · exact sum_congr rfl fun _ _ => by rw [Γ]; /-> x✝¹ : Ix L × Ix L;  x✝ : x✝¹ ∈ univ  ⊢ (av fun y => Y x✝¹.1 y * (Y x✝¹.2 y * Y β y)) * c (lv x✝¹.1) (lv x✝¹.2) * (Y x✝¹.1 x * Y x✝¹.2 x) = c (lv x✝¹.1) (lv x✝¹.2) * (Y x✝¹.1 x * Y x✝¹.2 x) * av fun y => Y x✝¹.1 y * (Y x✝¹.2 y * Y β y) -/ ring
    --> ⊢ ∀ (y : Space), ‖y‖ = 1 → … = ∑ i, c (lv i.1) (lv i.2) * (Y i.1 x * Y i.2 x) * (Y i.1 y * (Y i.2 y * Y β y))
    intro y hy
    --> y : Space;  hy : ‖y‖ = 1
    have := congrArg (· * Y β y) (Y_add (L := L) (fun l => ∑ α : Ix L, c l (lv α) * (Y α x * Y α y)) hx hy)
    --> this : (∑ α, (∑ α_1, c (lv α) (lv α_1) * (Y α_1 x * Y α_1 y)) * (Y α x * Y α y)) * Y β y = (∑ l ∈ range L, (∑ α, c l (lv α) * (Y α x * Y α y)) * Z l ⟪x, y⟫) * Y β y
    conv_rhs at this => simp only [Y_add _ hx hy]
    --> this : … = (∑ x_1 ∈ range L, (∑ l ∈ range L, c x_1 l * Z l ⟪x, y⟫) * Z x_1 ⟪x, y⟫) * Y β y
    simp only [sum_mul] at this
    --> this : ∑ x_1, ∑ i, c (lv x_1) (lv i) * (Y i x * Y i y) * (Y x_1 x * Y x_1 y) * Y β y = ∑ x_1 ∈ range L, ∑ i ∈ range L, c x_1 i * Z i ⟪x, y⟫ * Z x_1 ⟪x, y⟫ * Y β y
    rw [Fintype.sum_prod_type]; /-> ⊢ … = ∑ x_1, ∑ y_1, c (lv (x_1, y_1).1) (lv (x_1, y_1).2) * (Y (x_1, y_1).1 x * Y (x_1, y_1).2 x) * (Y (x_1, y_1).1 y * (Y (x_1, y_1).2 y * Y β y)) -/ convert this.symm using 3 <;> ring
  --> ⊢ (av fun y => ∑ l ∈ range L, ∑ k ∈ range L, c l k * (Z l ⟪x, y⟫ * Z k ⟪x, y⟫ * Y β y)) = …
  · rw [av_sum _ fun _ => by fun_prop, sum_mul]; refine sum_congr rfl fun l _ => ?_
    --> l : ℕ;  x✝ : l ∈ range L  ⊢ (av fun y => …) = (∑ k ∈ range L, g l k (lv β) * c l k) * Y β x
    rw [av_sum _ fun _ => by fun_prop, sum_mul]; refine sum_congr rfl fun k _ => ?_
    --> k : ℕ;  x✝ : k ∈ range L
    --> ⊢ (av fun y => c l k * (Z l ⟪x, y⟫ * Z k ⟪x, y⟫ * Y β y)) = g l k (lv β) * c l k * Y β x
    rw [av_mul, (hg.ex l k).av (M := l + k + lv β + 1) (by omega) x (Y_c β),
      sum_eq_single_of_mem (lv β) (by simp) fun k _ hk => by rw [(eigZ k hx).orth (eigY β) hk, mul_zero], (eigY β).repro hx]
    --> ⊢ c l k * (g l k (lv β) * Y β x) = g l k (lv β) * c l k * Y β x
    ring
lemma K2 {g} (hg : IsGaunt g) (c : ℕ → ℕ → ℝ) (β β' : Ix L) :
    ∑ γ, ∑ α, Γ γ α β * c (lv γ) (lv α) * Γ γ α β' = if β = β' then ∑ l ∈ range L, ∑ k ∈ range L, g l k (lv β) * c l k else 0 := by
  rw [← mul_boole, ← Y_orth, ← av_mul, ← Fintype.sum_prod_type']
  --> ⊢ ∑ x, Γ x.1 x.2 β * c (lv x.1) (lv x.2) * Γ x.1 x.2 β' = av fun y => (∑ l ∈ range L, ∑ k ∈ range L, g l k (lv β) * c l k) * (Y β y * Y β' y)
  refine (av_lin _ _ _ (fun _ => by fun_prop) fun y hy => ?_).symm
  --> y : Space;  hy : ‖y‖ = 1
  --> ⊢ … = ∑ i, Γ i.1 i.2 β * c (lv i.1) (lv i.2) * (Y i.1 y * (Y i.2 y * Y β' y))
  rw [← mul_assoc, ← K1 hg c β hy, Fintype.sum_prod_type]; /-> ⊢ (∑ γ, ∑ α, Γ γ α β * c (lv γ) (lv α) * (Y γ y * Y α y)) * Y β' y = ∑ x, ∑ y_1, Γ (x, y_1).1 (x, y_1).2 β * c (lv (x, y_1).1) (lv (x, y_1).2) * (Y (x, y_1).1 y * (Y (x, y_1).2 y * Y β' y)) -/ simp only [sum_mul, mul_assoc]

lemma pow_kernel {c} (hc : IsPow c) (n : ℕ) {ι} [Fintype ι] (w : ι → ℝ) (x : ι → Space) (hx : ∀ i, ‖x i‖ = 1) :
    ∑ α : Ix L, c n (lv α) * (∑ i, w i * Y α (x i)) ^ 2 ≤ ∑ i, ∑ j, w i * w j * ⟪x i, x j⟫ ^ n := by
  refine (sum_Ix_le (L := L) (M := n + L + 1) (by omega) (fun l Y => c n l * (∑ i, w i * Y (x i)) ^ 2)
    fun l Y _ => mul_nonneg (hc.nonneg _ _) (sq_nonneg _)).trans_eq ?_
  --> ⊢ ∑ α, c n (lv α) * (∑ i, w i * Y α (x i)) ^ 2 = ∑ i, ∑ j, w i * w j * ⟪x i, x j⟫ ^ n
  have := (hc.ex n).2 (n + L + 1) (by omega)
  --> this : ∀ (t : ℝ), (fun x => x ^ n) t = ∑ l ∈ range (n + L + 1), c n l * Z l t
  dsimp only at this
  --> this : ∀ (t : ℝ), t ^ n = ∑ l ∈ range (n + L + 1), c n l * Z l t
  simp only [this, ← Y_add _ (hx _) (hx _), sq, sum_mul_sum]; simp only [mul_sum]
  --> ⊢ ∑ x_1, ∑ x_2, ∑ i, c n (lv x_1) * (w x_2 * Y x_1 (x x_2) * (w i * Y x_1 (x i))) = ∑ x_1, ∑ x_2, ∑ i, w x_1 * w x_2 * (c n (lv i) * (Y i (x x_1) * Y i (x x_2)))
  rw [sum_comm]; refine sum_congr rfl fun i _ => ?_
  --> i : ι;  x✝ : i ∈ univ
  --> ⊢ ∑ x_1, ∑ i_1, c n (lv x_1) * (w i * Y x_1 (x i) * (w i_1 * Y x_1 (x i_1))) = ∑ x_1, ∑ i_1, w i * w x_1 * (c n (lv i_1) * (Y i_1 (x i) * Y i_1 (x x_1)))
  rw [sum_comm]; /-> ⊢ ∑ y, ∑ x_1, c n (lv x_1) * (w i * Y x_1 (x i) * (w y * Y x_1 (x y))) = … -/ exact sum_congr rfl fun _ _ => sum_congr rfl fun _ _ => by ring
end MT
end
/-! ## One-electron operators acting on antisymmetric functions -/
noncomputable section
namespace MT
open MeasureTheory Finset Function

def BMs (X : Type) [MeasurableSpace X] : Subalgebra ℝ (X → ℝ) where
  carrier := {f | Measurable f ∧ ∃ C, ∀ x, |f x| ≤ C}
  mul_mem' := fun ⟨a, C, h⟩ ⟨b, D, k⟩ => ⟨a.mul b, C * D, fun x => by
    rw [Pi.mul_apply, abs_mul]; exact mul_le_mul (h x) (k x) (abs_nonneg _) ((abs_nonneg _).trans (h x))⟩
  add_mem' := fun ⟨a, C, h⟩ ⟨b, D, k⟩ => ⟨a.add b, C + D, fun x => (abs_add_le _ _).trans (add_le_add (h x) (k x))⟩
  algebraMap_mem' := fun r => ⟨measurable_const, |r|, fun _ => le_rfl⟩
/-- Bounded measurable functions. -/
def BM (X : Type) [MeasurableSpace X] : Type := BMs X
variable {X : Type} [MeasurableSpace X]
instance : CommRing (BM X) := inferInstanceAs (CommRing (BMs X))
instance : Algebra ℝ (BM X) := inferInstanceAs (Algebra ℝ (BMs X))
def BM.fn (f : BM X) : X → ℝ := f.1
instance : CoeFun (BM X) fun _ => X → ℝ := ⟨BM.fn⟩
def BM.mk (f : X → ℝ) (h : Measurable f) (b : ∃ C, ∀ x, |f x| ≤ C) : BM X := ⟨f, h, b⟩
@[simp] lemma BM.mk_fn (f : X → ℝ) (h b x) : BM.mk f h b x = f x := rfl
@[ext] lemma BM.ext {f g : BM X} (h : ∀ x, f x = g x) : f = g := Subtype.ext (funext h)
@[simp] lemma BM.add_fn (f g : BM X) (x) : (f + g) x = f x + g x := rfl
@[simp] lemma BM.sub_fn (f g : BM X) (x) : (f - g) x = f x - g x := rfl
@[simp] lemma BM.neg_fn (f : BM X) (x) : (-f) x = -f x := rfl
@[simp] lemma BM.mul_fn (f g : BM X) (x) : (f * g) x = f x * g x := rfl
@[simp] lemma BM.smul_fn (c : ℝ) (g : BM X) (x) : (c • g) x = c * g x := rfl
@[simp] lemma BM.zero_fn (x) : (0 : BM X) x = 0 := rfl
@[simp] lemma BM.one_fn (x) : (1 : BM X) x = 1 := rfl
@[simp] lemma BM.sum_fn {ι} (s : Finset ι) (f : ι → BM X) (x) : (∑ i ∈ s, f i) x = ∑ i ∈ s, f i x := by
  classical induction s using Finset.induction_on <;> simp_all
@[fun_prop] lemma BM.meas (f : BM X) : Measurable f := f.2.1
lemma BM.bdd (f : BM X) : ∃ C, ∀ x, |f x| ≤ C := f.2.2
def BM.comp {W : Type} [MeasurableSpace W] (f : BM X) (g : W → X) (h : Measurable g) : BM W :=
  .mk (fun x => f (g x)) (f.meas.comp h) (f.bdd.imp fun _ h _ => h _)
lemma BM.int (f : BM X) (μ : Measure X) [IsFiniteMeasure μ] : Integrable f μ :=
  f.bdd.elim fun C h => .of_bound f.meas.aestronglyMeasurable C (.of_forall h)
variable (μ : Measure X) [IsFiniteMeasure μ]
def II : BM X →ₗ[ℝ] ℝ where
  toFun f := ∫ x, f x ∂μ
  map_add' f g := integral_add (f.int μ) (g.int μ)
  map_smul' c f := integral_const_mul c f
lemma II_eq (f : BM X) : II μ f = ∫ x, f x ∂μ := rfl
lemma II_sq (f : BM X) : 0 ≤ II μ (f * f) := integral_nonneg fun x => mul_self_nonneg (f x)

variable {N : ℕ}
local notation "𝓜" => BM (Fin N → X)
local notation "JJ" => II (Measure.pi fun _ : Fin N => μ)
def up (i : Fin N) : BM X →ₗ[ℝ] 𝓜 where
  toFun f := f.comp (· i) (measurable_pi_apply i)
  map_add' _ _ := rfl
  map_smul' _ _ := rfl
@[simp] lemma up_fn (i : Fin N) (f : BM X) (x) : up i f x = f (x i) := rfl
lemma up_mul (i : Fin N) (f g : BM X) : up i (f * g) = up i f * up i g := rfl
def slice (F : 𝓜) (i : Fin N) (x : Fin N → X) : BM X := F.comp (update x i) (measurable_update x)
def T (i : Fin N) : 𝓜 →ₗ[ℝ] 𝓜 where
  toFun F := .mk (fun x => ∫ y, F (update x i y) ∂μ)
    ((F.meas.comp measurable_update').stronglyMeasurable.integral_prod_right' (ν := μ)).measurable
    (F.bdd.elim fun C h => ⟨_, fun x => norm_integral_le_of_norm_le_const (f := fun y => F (update x i y)) (.of_forall fun _ => h _)⟩)
  map_add' F G := BM.ext fun x => (II μ).map_add (slice F i x) (slice G i x)
  map_smul' c F := BM.ext fun x => (II μ).map_smul c (slice F i x)
lemma T_fn (i) (F : 𝓜) (x) : T μ i F x = ∫ y, F (update x i y) ∂μ := rfl
lemma T_mul (i) {G : 𝓜} (h : ∀ x y, G (update x i y) = G x) (F : 𝓜) : T μ i (G * F) = G * T μ i F := by
  ext x; /-> x : Fin N → X  ⊢ ((T μ i) (G * F)).fn x = (G * (T μ i) F).fn x -/ simp [T_fn, h, integral_const_mul]
lemma T_up {i j : Fin N} (h : j ≠ i) (f : BM X) (F : 𝓜) : T μ i (up j f * F) = up j f * T μ i F := T_mul μ i (by simp [h]) F
lemma T_comm {i j : Fin N} (h : i ≠ j) (F : 𝓜) : T μ i (T μ j F) = T μ j (T μ i F) := by
  ext x; simp only [T_fn, update_comm h]
  --> x : Fin N → X
  --> ⊢ ∫ (y : X), ∫ (y_1 : X), F.fn (update (update x j y_1) i y) ∂μ ∂μ = ∫ (y : X), ∫ (y_1 : X), F.fn (update (update x j y) i y_1) ∂μ ∂μ
  exact integral_integral_swap ((F.comp (fun p : X × X => update (update x j p.2) i p.1) (by fun_prop)).int _)
lemma mp_update (i : Fin N) : MeasurePreserving (fun p : (Fin N → X) × X => update p.1 i p.2)
    ((Measure.pi fun _ => μ).prod μ) (μ Set.univ • Measure.pi fun _ => μ) := …  -- left out, as it's proved elsewhere
lemma int_update (i : Fin N) {F : (Fin N → X) → ℝ} (h : Integrable F (.pi fun _ => μ)) :
    ∫ x, ∫ y, F (update x i y) ∂μ ∂(.pi fun _ => μ) = μ.real .univ * ∫ x, F x ∂(.pi fun _ => μ) ∧
    Integrable (fun x => ∫ y, F (update x i y) ∂μ) (.pi fun _ => μ) := by
  have mp := mp_update μ i
  --> mp : MeasurePreserving (fun p => update p.1 i p.2) ((Measure.pi fun x => μ).prod μ) (μ Set.univ • Measure.pi fun x => μ)
  have h1 := h.smul_measure (measure_ne_top μ .univ)
  --> h1 : Integrable F (μ Set.univ • Measure.pi fun x => μ)
  have h2 := mp.integrable_comp_of_integrable h1
  --> h2 : Integrable (F ∘ fun p => update p.1 i p.2) ((Measure.pi fun x => μ).prod μ)
  refine ⟨(integral_prod _ h2).symm.trans ((integral_map mp.aemeasurable (mp.map_eq ▸ h1.1)).symm.trans ?_), h2.integral_prod_left⟩
  --> ⊢ ∫ (y : Fin N → X), F y ∂Measure.map (fun p => update p.1 i p.2) ((Measure.pi fun x => μ).prod μ) = …
  rw [mp.map_eq, integral_smul_measure]; /-> ⊢ ((μ Set.univ).toReal • …) = μ.real Set.univ * ∫ (x : Fin N → X), F x ∂Measure.pi fun x => μ -/ rfl
lemma T_T (i) (F G : 𝓜) : JJ (T μ i F * T μ i G) = μ.real .univ * JJ (T μ i F * G) := by
  rw [← T_mul μ i (by simp [T_fn])]; /-> ⊢ (II (Measure.pi fun x => μ)) ((T μ i) ((T μ i) F * G)) = … -/ exact (int_update μ i (BM.int _ _)).1
variable [NeZero μ]
lemma T_adj (i) (F G : 𝓜) : JJ (F * T μ i G) = JJ (T μ i F * G) :=
  mul_left_cancel₀ (measureReal_univ_pos (μ := μ)).ne' (by rw [← T_T, mul_comm F, ← T_T, mul_comm])

def E (i : Fin N) (u v : BM X) : 𝓜 →ₗ[ℝ] 𝓜 := LinearMap.mulLeft ℝ (up i u) ∘ₗ T μ i ∘ₗ LinearMap.mulLeft ℝ (up i v)
lemma E_eq (i u v) (F : 𝓜) : E μ i u v F = up i u * T μ i (up i v * F) := rfl
lemma E_adj (i u v) (F G : 𝓜) : JJ (E μ i u v F * G) = JJ (F * E μ i v u G) := by
  rw [E_eq, E_eq, mul_right_comm, T_adj]; congr 1; /-> ⊢ (T μ i) ((up i) u * G) * ((up i) v * F) = F * ((up i) v * (T μ i) ((up i) u * G)) -/ ring
lemma E_E (i u v w z) (F : 𝓜) : E μ i u v (E μ i w z F) = II μ (v * w) • E μ i u z F := by
  ext x; simp [E_eq, T_fn, II_eq, ← mul_assoc, integral_mul_const]; left; /-> x : Fin N → X  ⊢ u.fn (x i) * ∫ (a : X), v.fn a * w.fn a ∂μ = (∫ (a : X), v.fn a * w.fn a ∂μ) * u.fn (x i) -/ ring
lemma E_two {i j} (h : i ≠ j) (u v w z) (F : 𝓜) :
    E μ i u v (E μ j w z F) = up i u * up j w * T μ i (T μ j (up i v * up j z * F)) := by
  rw [E_eq, E_eq, mul_left_comm (up i v), T_up μ h.symm, ← T_up μ h v]; /-> ⊢ (up i) u * ((up j) w * (T μ i) ((T μ j) ((up i) v * ((up j) z * F)))) = … -/ simp only [mul_assoc]
lemma E_comm {i j} (h : i ≠ j) (u v w z) (F : 𝓜) : E μ i u v (E μ j w z F) = E μ j w z (E μ i u v F) := by
  rw [E_two μ h, E_two μ h.symm, T_comm μ h, mul_comm (up i u), mul_comm (up i v)]
def sw (i j : Fin N) : 𝓜 →ₗ[ℝ] 𝓜 where
  toFun F := F.comp (· ∘ Equiv.swap i j) (measurable_pi_lambda _ fun _ => measurable_pi_apply _)
  map_add' _ _ := rfl
  map_smul' _ _ := rfl
lemma sw_fn (i j) (F : 𝓜) (x) : sw i j F x = F (x ∘ Equiv.swap i j) := rfl
lemma sw_E (i j k u v) (F : 𝓜) : sw i j (E μ k u v F) = E μ (Equiv.swap i j k) u v (sw i j F) := by
  ext x; /-> x : Fin N → X  ⊢ ((sw i j) ((E μ k u v) F)).fn x = ((E μ ((Equiv.swap i j) k) u v) ((sw i j) F)).fn x -/ simp [sw_fn, E_eq, T_fn, update_comp_equiv]
def Anti (s : Finset (Fin N)) (F : 𝓜) : Prop := ∀ i ∈ s, ∀ j ∈ s, i ≠ j → sw i j F = -F
lemma E_anti {i j} (h : i ≠ j) (u v w z) {F : 𝓜} (a : sw i j F = -F) : E μ i u v (E μ j w z F) = -E μ i u z (E μ j w v F) := by
  have := sw_E μ i j j u z (E μ i w v F)
  --> this : (sw i j) ((E μ j u z) ((E μ i w v) F)) = (E μ ((Equiv.swap i j) j) u z) ((sw i j) ((E μ i w v) F))
  rw [sw_E μ i j i, a, map_neg, map_neg, Equiv.swap_apply_left, Equiv.swap_apply_right, ← E_comm μ h] at this
  --> this : (sw i j) ((E μ i w v) ((E μ j u z) F)) = -(E μ i u z) ((E μ j w v) F)
  rw [← this, E_two μ h, E_two μ h]
  --> ⊢ (up i) u * (up j) w * (T μ i) ((T μ j) ((up i) v * (up j) z * F)) = (sw i j) ((up i) w * (up j) u * (T μ i) ((T μ j) ((up i) v * (up j) z * F)))
  have e : ∀ (x : Fin N → X) y z, update (update (x ∘ Equiv.swap i j) i y) j z = update (update x i y) j z := fun x y z => by
    --> this : (sw i j) ((E μ i w v) ((E μ j u z✝) F)) = -(E μ i u z✝) ((E μ j w v) F);  x : Fin N → X
    --> y z : X  ⊢ update (update (x ∘ ⇑(Equiv.swap i j)) i y) j z = update (update x i y) j z
    ext k; simp only [update_apply, comp, Equiv.swap_apply_def]; /-> k : Fin N  ⊢ (if k = j then z else if k = i then y else x (if k = i then j else if k = j then i else k)) = if k = j then z else if k = i then y else x k -/ split_ifs <;> rfl
  ext x; simp only [sw_fn, BM.mul_fn, T_fn, e]; /-> x : Fin N → X  ⊢ (long) -/ simp [mul_comm]
def bb (s : Finset (Fin N)) (u v : BM X) : 𝓜 →ₗ[ℝ] 𝓜 := ∑ i ∈ s, E μ i u v
variable {s : Finset (Fin N)} {F : BM (Fin N → X)}
lemma bb_eq (u v) : bb μ s u v F = ∑ i ∈ s, E μ i u v F := by simp [bb]
lemma bb_adj (u v) (F G : 𝓜) : JJ (bb μ s u v F * G) = JJ (F * bb μ s v u G) := by
  simp only [bb_eq, sum_mul, mul_sum, map_sum, E_adj]
lemma bb_bb (u v w z) : bb μ s u v (bb μ s w z F) = II μ (v * w) • bb μ s u z F + ∑ i ∈ s, ∑ j ∈ s, if i = j then 0 else E μ i u v (E μ j w z F) := by
  rw [bb_eq]; simp only [bb_eq, map_sum, smul_sum, ← sum_add_distrib]
  --> ⊢ ∑ x ∈ s, ∑ x_1 ∈ s, (E μ x u v) ((E μ x_1 w z) F) = ∑ x ∈ s, ((II μ) (v * w) • (E μ x u z) F + ∑ j ∈ s, if x = j then 0 else (E μ x u v) ((E μ j w z) F))
  refine sum_congr rfl fun i hi => ?_
  --> i : Fin N;  hi : i ∈ s
  --> ⊢ ∑ x ∈ s, (E μ i u v) ((E μ x w z) F) = (II μ) (v * w) • (E μ i u z) F + ∑ j ∈ s, if i = j then 0 else (E μ i u v) ((E μ j w z) F)
  rw [← add_sum_erase _ _ hi, E_E]; /-> ⊢ (II μ) (v * w) • (E μ i u z) F + ∑ x ∈ s.erase i, (E μ i u v) ((E μ x w z) F) = … -/ simp [sum_ite, filter_ne]
lemma bb_comm (u v w z) : bb μ s u v (bb μ s w z F) - bb μ s w z (bb μ s u v F) = II μ (v * w) • bb μ s u z F - II μ (z * u) • bb μ s w v F := by
  rw [bb_bb, bb_bb, sum_comm, sum_congr rfl fun j _ => sum_congr rfl fun i _ => if_ctx_congr eq_comm (fun _ => rfl) fun h => E_comm μ (Ne.symm h) ..]; /-> ⊢ ((II μ) (v * w) • (bb μ s u z) F + ∑ j ∈ s, ∑ i ∈ s, if j = i then 0 else (E μ j w z) ((E μ i u v) F)) - ((II μ) (z * u) • (bb μ s w v) F + ∑ i ∈ s, ∑ j ∈ s, if i = j then 0 else (E μ i w z) ((E μ j u v) F)) = … -/ abel
lemma bb_anti (a : Anti s F) (u v w z) : bb μ s u v (bb μ s w z F) + bb μ s u z (bb μ s w v F) = II μ (v * w) • bb μ s u z F + II μ (z * w) • bb μ s u v F := by
  rw [bb_bb, bb_bb, add_add_add_comm, add_eq_left, ← sum_add_distrib]
  --> ⊢ ∑ x ∈ s, ((∑ j ∈ s, if x = j then 0 else (E μ x u v) ((E μ j w z) F)) + ∑ j ∈ s, if x = j then 0 else (E μ x u z) ((E μ j w v) F)) = 0
  refine sum_eq_zero fun i hi => ?_
  --> i : Fin N;  hi : i ∈ s
  --> ⊢ ((∑ j ∈ s, if i = j then 0 else (E μ i u v) ((E μ j w z) F)) + ∑ j ∈ s, if i = j then 0 else (E μ i u z) ((E μ j w v) F)) = 0
  rw [← sum_add_distrib]; refine sum_eq_zero fun j hj => ?_
  --> j : Fin N;  hj : j ∈ s
  --> ⊢ ((if i = j then 0 else (E μ i u v) ((E μ j w z) F)) + if i = j then 0 else (E μ i u z) ((E μ j w v) F)) = 0
  split_ifs with h; simp; rw [E_anti μ h u v w z (a i hi j hj h)]; /-> h : ¬i = j  ⊢ -(E μ i u z) ((E μ j w v) F) + (E μ i u z) ((E μ j w v) F) = 0 -/ simp
lemma Anti.bb (a : Anti s F) (u v) : Anti s (bb μ s u v F) := fun i hi j hj h => by
  --> ⊢ (sw i j) ((MT.bb μ s u v) F) = -(MT.bb μ s u v) F
  simp only [bb_eq, map_sum, sw_E, a i hi j hj h, map_neg, sum_neg_distrib]
  --> ⊢ -∑ x ∈ s, (E μ ((Equiv.swap i j) x) u v) F = -∑ i ∈ s, (E μ i u v) F
  congr 1; /-> ⊢ ∑ x ∈ s, (E μ ((Equiv.swap i j) x) u v) F = ∑ i ∈ s, (E μ i u v) F -/ exact sum_equiv (Equiv.swap i j) (fun k => by rw [Equiv.swap_apply_def]; grind) fun _ _ => rfl
def ww (s : Finset (Fin N)) (F : 𝓜) : BM X →ₗ[ℝ] BM X →ₗ[ℝ] 𝓜 := .mk₂ ℝ (fun u v => bb μ s u v F)
  (by simp [bb_eq, E_eq, add_mul, sum_add_distrib]) (by simp [bb_eq, E_eq, smul_sum])
  (by simp [bb_eq, E_eq, add_mul, mul_add, sum_add_distrib]) (by simp [bb_eq, E_eq, smul_sum])
/-- The one-electron density matrix. -/
def gam (s : Finset (Fin N)) (F : 𝓜) : BM X →ₗ[ℝ] BM X →ₗ[ℝ] ℝ := (ww μ s F).compr₂ (JJ ∘ₗ LinearMap.mulLeft ℝ F)
lemma ww_eq (u v) : ww μ s F u v = bb μ s u v F := rfl
lemma gam_eq (u v) : JJ (F * bb μ s u v F) = gam μ s F u v := rfl
lemma gam_comm (u v) : gam μ s F u v = gam μ s F v u := by rw [← gam_eq, ← bb_adj, mul_comm]; /-> ⊢ (II (Measure.pi fun x => μ)) (F * (bb μ s v u) F) = ((gam μ s F) v) u -/ rfl
/-- The P condition. -/
lemma condP (a : Anti s F) (u v) : JJ (bb μ s u v F * bb μ s u v F) ≤ II μ (u * u) * gam μ s F v v := by
  rw [bb_adj, bb_bb, mul_add, map_add, mul_smul_comm, map_smul, gam_eq, smul_eq_mul, add_le_iff_nonpos_right]
  --> ⊢ (II (Measure.pi fun x => μ)) (F * ∑ i ∈ s, ∑ j ∈ s, if i = j then 0 else (E μ i v u) ((E μ j u v) F)) ≤ 0
  simp only [mul_sum, map_sum]
  --> ⊢ ∑ x ∈ s, ∑ x_1 ∈ s, (II (Measure.pi fun x => μ)) (F * if x = x_1 then 0 else (E μ x v u) ((E μ x_1 u v) F)) ≤ 0
  refine sum_nonpos fun i hi => sum_nonpos fun j hj => ?_
  --> i : Fin N;  hi : i ∈ s;  j : Fin N;  hj : j ∈ s
  --> ⊢ (II (Measure.pi fun x => μ)) (F * if i = j then 0 else (E μ i v u) ((E μ j u v) F)) ≤ 0
  split_ifs with h; /-> h : i = j  ⊢ (II (Measure.pi fun x => μ)) (F * 0) ≤ 0 -/ simp
  --> h : ¬i = j  ⊢ (II (Measure.pi fun x => μ)) (F * (E μ i v u) ((E μ j u v) F)) ≤ 0
  rw [E_anti μ h _ _ _ _ (a i hi j hj h), mul_neg, map_neg, neg_nonpos, E_two μ h, ← mul_assoc, mul_comm F]
  --> ⊢ 0 ≤ (II (Measure.pi fun x => μ)) ((up i) v * (up j) u * F * (T μ i) ((T μ j) ((up i) v * (up j) u * F)))
  generalize up i v * up j u * F = G
  --> G : 𝓜  ⊢ 0 ≤ (II (Measure.pi fun x => μ)) (G * (T μ i) ((T μ j) G))
  have p := measureReal_univ_pos (μ := μ)
  --> p : 0 < μ.real Set.univ
  have := II_sq (Measure.pi fun _ : Fin N => μ) (T μ i (T μ j G))
  --> this : 0 ≤ (II (Measure.pi fun x => μ)) ((T μ i) ((T μ j) G) * (T μ i) ((T μ j) G))
  rw [T_T, T_comm μ h, T_T, ← T_comm μ h, mul_comm _ G] at this
  --> this : 0 ≤ μ.real Set.univ * (μ.real Set.univ * (II (Measure.pi fun x => μ)) (G * (T μ i) ((T μ j) G)))
  exact nonneg_of_mul_nonneg_right (nonneg_of_mul_nonneg_right this p) p
lemma bb_rep (a : Anti s F) (u v w) : bb μ s u v (bb μ s w v F) = II μ (v * w) • bb μ s u v F := by
  have := bb_anti μ a u v w v
  --> this : (bb μ s u v) ((bb μ s w v) F) + (bb μ s u v) ((bb μ s w v) F) = (II μ) (v * w) • (bb μ s u v) F + (II μ) (v * w) • (bb μ s u v) F
  rw [← two_smul ℝ, ← two_smul ℝ (_ • _)] at this; /-> this : 2 • (bb μ s u v) ((bb μ s w v) F) = 2 • (II μ) (v * w) • (bb μ s u v) F -/ exact smul_right_injective _ two_ne_zero this
lemma hole_sq (a : Anti s F) (u) : JJ ((II μ (u * u) • F - bb μ s u u F) * (II μ (u * u) • F - bb μ s u u F)) =
    II μ (u * u) * (II μ (u * u) * JJ (F * F) - gam μ s F u u) := by
  simp only [sub_mul, mul_sub, smul_mul_assoc, mul_smul_comm, map_sub, map_smul, bb_adj, bb_rep μ a, gam_eq, smul_eq_mul]; /-> ⊢ (II μ) (u * u) * ((II μ) (u * u) * …) - (II μ) (u * u) * ((gam μ s F) u) u - ((II μ) (u * u) * ((gam μ s F) u) u - (II μ) (u * u) * ((gam μ s F) u) u) = (II μ) (u * u) * ((II μ) (u * u) * (II (Measure.pi fun x => μ)) (F * F)) - (II μ) (u * u) * ((gam μ s F) u) u -/ ring
/-- The Pauli principle. -/
lemma pauli (a : Anti s F) (u) : gam μ s F u u ≤ II μ (u * u) * JJ (F * F) := by
  have d := discrim_le_zero (a := JJ (F * F)) (b := -2 * gam μ s F u u) (c := II μ (u * u) * gam μ s F u u) fun t => by
    --> t : ℝ  ⊢ 0 ≤ … * (t * t) + -2 * ((gam μ s F) u) u * t + (II μ) (u * u) * ((gam μ s F) u) u
    refine (II_sq (Measure.pi fun _ : Fin N => μ) (t • F - bb μ s u u F)).trans_eq ?_
    --> ⊢ (II (Measure.pi fun x => μ)) ((t • F - (bb μ s u u) F) * (t • F - (bb μ s u u) F)) = …
    simp only [sub_mul, mul_sub, smul_mul_assoc, mul_smul_comm, map_sub, map_smul, bb_adj, bb_rep μ a, gam_eq, smul_eq_mul]; /-> ⊢ t * (t * …) - t * ((gam μ s F) u) u - (t * ((gam μ s F) u) u - (II μ) (u * u) * ((gam μ s F) u) u) = (II (Measure.pi fun x => μ)) (F * F) * (t * t) + -2 * ((gam μ s F) u) u * t + (II μ) (u * u) * ((gam μ s F) u) u -/ ring
  --> d : discrim ((II (Measure.pi fun x => μ)) (F * F)) (-2 * ((gam μ s F) u) u) ((II μ) (u * u) * ((gam μ s F) u) u) ≤ 0
  have := mul_nonneg (II_sq μ u) (II_sq (Measure.pi fun _ : Fin N => μ) F)
  --> this : 0 ≤ (II μ) (u * u) * (II (Measure.pi fun x => μ)) (F * F)
  rw [discrim] at d; by_contra! h; /-> d : (-2 * ((gam μ s F) u) u) ^ 2 - 4 * (II (Measure.pi fun x => μ)) (F * F) * … ≤ 0;  h : (II μ) (u * u) * (II (Measure.pi fun x => μ)) (F * F) < ((gam μ s F) u) u  ⊢ False -/ nlinarith
/-- The Q condition. -/
lemma condQ (a : Anti s F) (u v) (hu : 0 < II μ (u * u)) : JJ (bb μ s u v F * bb μ s u v F) ≤
    (II μ (u * u) * II μ (v * v) - II μ (u * v) ^ 2) * JJ (F * F) - II μ (v * v) * gam μ s F u u + 2 * II μ (u * v) * gam μ s F u v := by
  obtain ⟨c, w, rfl, o⟩ : ∃ (c : ℝ) (w : _), v = w + c • u ∧ II μ (u * w) = 0 :=
    ⟨II μ (u * v) / II μ (u * u), _, (sub_add_cancel _ _).symm, by simp [mul_sub, hu.ne']⟩
  --> c : ℝ;  w : BM X;  o : (II μ) (u * w) = 0
  --> ⊢ (II (Measure.pi fun x => μ)) ((bb μ s u (w + c • u)) F * (bb μ s u (w + c • u)) F) ≤ ((II μ) (u * u) * (II μ) ((w + c • u) * (w + c • u)) - (II μ) (u * (w + c • u)) ^ 2) * … - (II μ) ((w + c • u) * (w + c • u)) * ((gam μ s F) u) u + 2 * (II μ) (u * (w + c • u)) * ((gam μ s F) u) (w + c • u)
  have o' : II μ (w * u) = 0 := by rwa [mul_comm]
  have r1 := bb_anti μ a u w u u; have r2 := bb_comm μ (s := s) (F := F) u w u u
  --> r1 : (bb μ s u w) ((bb μ s u u) F) + (bb μ s u u) ((bb μ s u w) F) = (II μ) (w * u) • (bb μ s u u) F + (II μ) (u * u) • (bb μ s u w) F
  --> r2 : (bb μ s u w) ((bb μ s u u) F) - (bb μ s u u) ((bb μ s u w) F) = (II μ) (w * u) • (bb μ s u u) F - (II μ) (u * u) • (bb μ s u w) F
  have z : bb μ s u w (bb μ s u u F) = 0 := by rw [o'] at r1 r2; /-> r1 : … = 0 • (bb μ s u u) F + (II μ) (u * u) • (bb μ s u w) F;  r2 : … = 0 • (bb μ s u u) F - (II μ) (u * u) • (bb μ s u w) F -/ linear_combination (norm := module) (1 / 2 : ℝ) • r1 + (1 / 2 : ℝ) • r2
  rw [z, o', zero_smul, zero_add, zero_add] at r1
  --> r1 : (bb μ s u u) ((bb μ s u w) F) = (II μ) (u * u) • (bb μ s u w) F
  have a' : Anti s (II μ (u * u) • F - bb μ s u u F) := fun i hi j hj h => by
    --> i : Fin N;  hi : i ∈ s;  j : Fin N;  hj : j ∈ s;  h : i ≠ j
    --> ⊢ (sw i j) ((II μ) (u * u) • F - (bb μ s u u) F) = -((II μ) (u * u) • F - (bb μ s u u) F)
    rw [map_sub, map_smul, a i hi j hj h, a.bb μ u u i hi j hj h]; /-> ⊢ (II μ) (u * u) • -F - -(bb μ s u u) F = -((II μ) (u * u) • F - (bb μ s u u) F) -/ module
  have k := (condP μ a' u w).trans (mul_le_mul_of_nonneg_left (pauli μ a' w) hu.le)
  --> k : (II (Measure.pi fun x => μ)) ((bb μ s u w) ((II μ) (u * u) • F - (bb μ s u u) F) * (bb μ s u w) ((II μ) (u * u) • F - (bb μ s u u) F)) ≤ (II μ) (u * u) * ((II μ) (w * w) * (II (Measure.pi fun x => μ)) (((II μ) (u * u) • F - (bb μ s u u) F) * ((II μ) (u * u) • F - (bb μ s u u) F)))
  rw [hole_sq μ a, map_sub, z] at k
  --> k : (II (Measure.pi fun x => μ)) (((bb μ s u w) ((II μ) (u * u) • F) - 0) * ((bb μ s u w) ((II μ) (u * u) • F) - 0)) ≤ (II μ) (u * u) * ((II μ) (w * w) * ((II μ) (u * u) * ((II μ) (u * u) * (II (Measure.pi fun x => μ)) (F * F) - ((gam μ s F) u) u)))
  simp only [sub_zero, map_smul, smul_mul_assoc, mul_smul_comm, smul_eq_mul] at k
  --> k : (II μ) (u * u) * ((II μ) (u * u) * (II (Measure.pi fun x => μ)) ((bb μ s u w) F * (bb μ s u w) F)) ≤ …
  have k2 := le_of_mul_le_mul_left ((le_of_mul_le_mul_left k hu).trans_eq (mul_left_comm _ _ _)) hu
  --> k2 : (II (Measure.pi fun x => μ)) ((bb μ s u w) F * (bb μ s u w) F) ≤ (II μ) (w * w) * ((II μ) (u * u) * (II (Measure.pi fun x => μ)) (F * F) - ((gam μ s F) u) u)
  rw [← ww_eq]
  --> ⊢ (II (Measure.pi fun x => μ)) (((ww μ s F) u) (w + c • u) * ((ww μ s F) u) (w + c • u)) ≤ …
  simp only [map_add, map_smul, ww_eq μ u w, ww_eq μ u u, add_mul, mul_add, smul_mul_assoc, mul_smul_comm, smul_eq_mul, o, o', bb_adj, r1, bb_rep μ a w u, bb_rep μ a u u, gam_eq, gam_comm μ w u] at k2 ⊢
  --> k2 : (II (Measure.pi fun x => μ)) (F * (bb μ s w u) ((bb μ s u w) F)) ≤ …  ⊢ (long)
  linarith

/-- What the rest of the proof uses about a state of electrons with two spins. -/
structure Fermi {A M : Type} [CommRing A] [Algebra ℝ A] [CommRing M] [Algebra ℝ M]
    (I : A →ₗ[ℝ] ℝ) (J : M →ₗ[ℝ] ℝ) (w : A →ₗ[ℝ] A →ₗ[ℝ] M) (g : A →ₗ[ℝ] A →ₗ[ℝ] ℝ) (n : ℝ) : Prop where
  pos : ∀ x, 0 ≤ J (x * x)
  symm : ∀ u v, g u v = g v u
  comm : ∀ u v u' v', J (w v u * w v' u') - J (w u v * w u' v') = I (v * v') * g u u' - I (u * u') * g v v'
  pauli : ∀ u, g u u ≤ 2 * I (u * u) * n
  PQ : ∀ (t h : ℝ) u v, 0 ≤ h → h ≤ 1 → 0 < I (u * u) → J ((w u v + t • w v u) * (w u v + t • w v u)) ≤ Numerics.wD t h * (I (u * u) * I (v * v) - I (u * v) ^ 2) * n +
    Numerics.wA t h * I (u * u) * g v v + Numerics.wB t h * I (v * v) * g u u + Numerics.wC t h * I (u * v) * g u v
lemma bogo (a : Anti s F) (t : ℝ) (u v) : JJ ((bb μ s u v F + t • bb μ s v u F) * (bb μ s u v F + t • bb μ s v u F)) =
    (1 + t ^ 2) * JJ (bb μ s u v F * bb μ s u v F) + t ^ 2 * (II μ (v * v) * gam μ s F u u - II μ (u * u) * gam μ s F v v) + 2 * t * II μ (u * v) * gam μ s F u v := by
  have c := congrArg (fun x => JJ (F * x)) (bb_comm μ (s := s) (F := F) u v v u)
  --> c : (II (Measure.pi fun x => μ)) (F * ((bb μ s u v) ((bb μ s v u) F) - (bb μ s v u) ((bb μ s u v) F))) = (II (Measure.pi fun x => μ)) (F * ((II μ) (v * v) • (bb μ s u u) F - (II μ) (u * u) • (bb μ s v v) F))
  simp only [add_mul, mul_add, mul_sub, smul_mul_assoc, mul_smul_comm, map_add, map_sub, map_smul, bb_adj, bb_rep μ a, gam_eq, smul_eq_mul, mul_comm v u, gam_comm μ v u] at c ⊢
  --> c : (II (Measure.pi fun x => μ)) (F * (bb μ s u v) ((bb μ s v u) F)) - (II (Measure.pi fun x => μ)) (F * (bb μ s v u) ((bb μ s u v) F)) = (II μ) (v * v) * ((gam μ s F) u) u - (II μ) (u * u) * ((gam μ s F) v) v
  --> ⊢ (long)
  linear_combination t ^ 2 * c
lemma fermi (a : Anti s F) (b : Anti sᶜ F) : Fermi (II μ) JJ (ww μ univ F) (gam μ univ F) (JJ (F * F)) := by
  have e : ∀ u v, bb μ univ u v F = bb μ s u v F + bb μ sᶜ u v F := fun u v => by simp only [bb_eq, sum_add_sum_compl]
  have g : ∀ u v, gam μ univ F u v = gam μ s F u v + gam μ sᶜ F u v := fun u v => by simp only [← gam_eq, e, mul_add, map_add]
  have t : ∀ x y : 𝓜, JJ ((x + y) * (x + y)) ≤ 2 * JJ (x * x) + 2 * JJ (y * y) := fun x y => by
    --> x y : 𝓜
    --> ⊢ (II (Measure.pi fun x => μ)) ((x + y) * (x + y)) ≤ 2 * (II (Measure.pi fun x => μ)) (x * x) + 2 * (II (Measure.pi fun x => μ)) (y * y)
    have := II_sq (Measure.pi fun _ : Fin N => μ) (x - y)
    --> this : 0 ≤ (II (Measure.pi fun x => μ)) ((x - y) * (x - y))
    simp only [add_mul, mul_add, sub_mul, mul_sub, map_add, map_sub] at this ⊢; /-> this : 0 ≤ (II (Measure.pi fun x => μ)) (x * x) - (II (Measure.pi fun x => μ)) (y * x) - ((II (Measure.pi fun x => μ)) (x * y) - (II (Measure.pi fun x => μ)) (y * y))  ⊢ … + (II (Measure.pi fun x => μ)) (y * x) + ((II (Measure.pi fun x => μ)) (x * y) + …) ≤ 2 * (II (Measure.pi fun x => μ)) (x * x) + 2 * (II (Measure.pi fun x => μ)) (y * y) -/ linarith
  refine ⟨II_sq _, gam_comm μ, fun u v u' v' => ?_, fun u => ?_, fun c h u v h0 h1 p => ?_⟩
  --> u v u' v' : BM X
  --> ⊢ (II (Measure.pi fun x => μ)) (((ww μ univ F) v) u * ((ww μ univ F) v') u') - (II (Measure.pi fun x => μ)) (((ww μ univ F) u) v * ((ww μ univ F) u') v') = (II μ) (v * v') * ((gam μ univ F) u) u' - (II μ) (u * u') * ((gam μ univ F) v) v'
  · simp only [ww_eq]
    --> ⊢ (II (Measure.pi fun x => μ)) ((bb μ univ v u) F * (bb μ univ v' u') F) - (II (Measure.pi fun x => μ)) ((bb μ univ u v) F * (bb μ univ u' v') F) = …
    rw [mul_comm (bb μ univ u v F), bb_adj, bb_adj, ← map_sub, ← mul_sub, bb_comm]
    --> ⊢ (II (Measure.pi fun x => μ)) (F * ((II μ) (v * v') • (bb μ univ u u') F - (II μ) (u' * u) • (bb μ univ v' v) F)) = …
    simp only [mul_sub, mul_smul_comm, map_sub, map_smul, gam_eq, smul_eq_mul, mul_comm u' u, gam_comm μ v' v]
  --> u : BM X  ⊢ ((gam μ univ F) u) u ≤ 2 * (II μ) (u * u) * (II (Measure.pi fun x => μ)) (F * F)
  · rw [g]; /-> ⊢ ((gam μ s F) u) u + ((gam μ sᶜ F) u) u ≤ 2 * (II μ) (u * u) * (II (Measure.pi fun x => μ)) (F * F) -/ linarith [pauli μ a u, pauli μ b u]
  --> c h : ℝ;  u v : BM X;  h0 : 0 ≤ h;  h1 : h ≤ 1;  p : 0 < (II μ) (u * u)
  --> ⊢ (II (Measure.pi fun x => μ)) ((((ww μ univ F) u) v + c • ((ww μ univ F) v) u) * (((ww μ univ F) u) v + c • ((ww μ univ F) v) u)) ≤ Numerics.wD c h * ((II μ) (u * u) * (II μ) (v * v) - (II μ) (u * v) ^ 2) * (II (Measure.pi fun x => μ)) (F * F) + Numerics.wA c h * (II μ) (u * u) * ((gam μ univ F) v) v + Numerics.wB c h * (II μ) (v * v) * ((gam μ univ F) u) u + Numerics.wC c h * (II μ) (u * v) * ((gam μ univ F) u) v
  · rw [ww_eq, ww_eq, e, e, g, g, g, smul_add, add_add_add_comm]; refine (t _ _).trans ?_
    rw [bogo μ a, bogo μ b, Numerics.wA, Numerics.wB, Numerics.wC, Numerics.wD]
    have := sub_nonneg.2 h1
    --> this : 0 ≤ 1 - h  ⊢ (long)
    linear_combination 2 * (1 + c ^ 2) * (1 - h) * (condP μ a u v + condP μ b u v) + 2 * (1 + c ^ 2) * h * (condQ μ a u v p + condQ μ b u v p)
lemma comm_mul (f u v : BM X) (c : ℝ) : JJ ((∑ i, up i f - c • 1) * F * (ww μ univ F u v - ww μ univ F v u)) =
    gam μ univ F (f * u) v - gam μ univ F u (f * v) := by
  have k : (∑ i, up i f) * bb μ univ u v F - bb μ univ u v ((∑ i, up i f) * F) = bb μ univ (f * u) v F - bb μ univ u (f * v) F := by
    simp only [bb_eq, mul_sum, ← sum_sub_distrib]; refine sum_congr rfl fun i _ => ?_
    --> i : Fin N;  x✝ : i ∈ univ
    --> ⊢ (∑ i, (up i) f) * (E μ i u v) F - (E μ i u v) ((∑ i, (up i) f) * F) = (E μ i (f * u) v) F - (E μ i u (f * v)) F
    simp only [sum_mul, map_sum, ← sum_sub_distrib]
    --> ⊢ ∑ x, ((up x) f * (E μ i u v) F - (E μ i u v) ((up x) f * F)) = (E μ i (f * u) v) F - (E μ i u (f * v)) F
    rw [sum_eq_single_of_mem i (mem_univ i) fun j _ h => by rw [E_eq, E_eq, mul_left_comm (up i v), T_up μ h]; /-> j : Fin N;  x✝ : j ∈ univ;  h : j ≠ i  ⊢ (up j) f * ((up i) u * (T μ i) ((up i) v * F)) - (up i) u * ((up j) f * (T μ i) ((up i) v * F)) = 0 -/ ring]
    --> ⊢ (up i) f * (E μ i u v) F - (E μ i u v) ((up i) f * F) = (E μ i (f * u) v) F - (E μ i u (f * v)) F
    simp only [E_eq, up_mul, mul_assoc, mul_left_comm (up i v)]
  rw [← gam_eq, ← gam_eq, ← map_sub, ← mul_sub, ← k, mul_sub F, map_sub JJ (F * _), ← bb_adj μ v u]
  --> ⊢ … = (II (Measure.pi fun x => μ)) (F * ((∑ i, (up i) f) * (bb μ univ u v) F)) - (II (Measure.pi fun x => μ)) ((bb μ univ v u) F * ((∑ i, (up i) f) * F))
  have z : JJ (F * bb μ univ u v F) = JJ (F * bb μ univ v u F) := gam_comm μ u v
  simp only [ww_eq, sub_mul, mul_sub, smul_mul_assoc, one_mul, map_sub, map_smul, z]
  --> ⊢ (II (Measure.pi fun x => μ)) ((∑ i, (up i) f) * F * (bb μ univ u v) F) - c • (II (Measure.pi fun x => μ)) (F * (bb μ univ v u) F) - ((II (Measure.pi fun x => μ)) ((∑ i, (up i) f) * F * (bb μ univ v u) F) - c • (II (Measure.pi fun x => μ)) (F * (bb μ univ v u) F)) = …
  rw [mul_comm (bb μ univ v u F), mul_left_comm F, mul_assoc]; /-> ⊢ (II (Measure.pi fun x => μ)) ((∑ i, (up i) f) * (F * (bb μ univ u v) F)) - … - … = (II (Measure.pi fun x => μ)) ((∑ i, (up i) f) * (F * (bb μ univ u v) F)) - (II (Measure.pi fun x => μ)) ((∑ i, (up i) f) * F * (bb μ univ v u) F) -/ ring
end MT
end
/-! ## Sums of squares for the multipole fluctuations in one sphere -/
noncomputable section
namespace MT
open Finset
open scoped RealInnerProductSpace

lemma av_bil {M ι : Type} [AddCommGroup M] [Module ℝ M] [Fintype ι] (B : M →ₗ[ℝ] M →ₗ[ℝ] ℝ) {φ : ι → Space → ℝ}
    (h : ∀ i, Continuous (φ i)) (m m' : ι → M) : Continuous (fun y => B (∑ i, φ i y • m i) (∑ i, φ i y • m' i)) ∧
    av (fun y => B (∑ i, φ i y • m i) (∑ i, φ i y • m' i)) = ∑ j, ∑ i, B (m i) (m' j) * av fun y => φ j y * φ i y := by
  simp only [map_sum, map_smul, LinearMap.sum_apply, LinearMap.smul_apply, smul_eq_mul, mul_sum, ← Fintype.sum_prod_type']
  --> ⊢ (Continuous fun y => ∑ x, φ x.1 y * (φ x.2 y * (B (m x.2)) (m' x.1))) ∧ (av fun y => ∑ x, φ x.1 y * (φ x.2 y * (B (m x.2)) (m' x.1))) = ∑ x, (B (m x.2)) (m' x.1) * av fun y => φ x.1 y * φ x.2 y
  exact ⟨by fun_prop, av_lin _ _ _ (fun _ => by fun_prop) fun y _ => sum_congr rfl fun _ _ => by ring⟩
variable {A M : Type} [CommRing A] [Algebra ℝ A] [CommRing M] [Algebra ℝ M]
  {I : A →ₗ[ℝ] ℝ} {J : M →ₗ[ℝ] ℝ} {w : A →ₗ[ℝ] A →ₗ[ℝ] M} {g : A →ₗ[ℝ] A →ₗ[ℝ] ℝ} {n : ℝ} {L : ℕ}
lemma vec_bessel {ι : Type} [Fintype ι] (B : M →ₗ[ℝ] M →ₗ[ℝ] ℝ) (p : ∀ x, 0 ≤ B x x) {φ : ι → Space → ℝ} (h : ∀ i, Continuous (φ i)) (m : ι → M) :
    ∑ γ : Ix L, B (∑ i, av (fun y => Y γ y * φ i y) • m i) (∑ i, av (fun y => Y γ y * φ i y) • m i) ≤
    av fun y => B (∑ i, φ i y • m i) (∑ i, φ i y • m i) := by
  have k := (av_nonneg fun _ _ => p _).trans_eq (av_bil B (φ := fun i y => φ i y - ∑ γ : Ix L, av (fun y => Y γ y * φ i y) * Y γ y) (fun _ => by fun_prop) m m).2
  --> k : 0 ≤ ∑ j, ∑ i, (B (m i)) (m j) * av fun y => (φ j y - ∑ γ, (av fun y => Y γ y * φ j y) * Y γ y) * (φ i y - ∑ γ, (av fun y => Y γ y * φ i y) * Y γ y)
  have e : ∀ j i, av (fun y => (φ j y - ∑ γ : Ix L, av (fun y => Y γ y * φ j y) * Y γ y) * (φ i y - ∑ γ : Ix L, av (fun y => Y γ y * φ i y) * Y γ y)) =
      av (fun y => φ j y * φ i y) - ∑ γ : Ix L, av (fun y => Y γ y * φ i y) * av (fun y => Y γ y * φ j y) := fun j i => by
    --> j i : ι
    --> ⊢ (av fun y => (φ j y - ∑ γ, (av fun y => Y γ y * φ j y) * Y γ y) * (φ i y - ∑ γ, (av fun y => Y γ y * φ i y) * Y γ y)) = (av fun y => φ j y * φ i y) - ∑ γ, (av fun y => Y γ y * φ i y) * av fun y => Y γ y * φ j y
    simp only [sub_mul, mul_sub]
    --> ⊢ (av fun y => φ j y * φ i y - (∑ γ, (av fun y => Y γ y * φ j y) * Y γ y) * φ i y - (φ j y * … - (∑ γ, (av fun y => Y γ y * φ j y) * Y γ y) * ∑ γ, (av fun y => Y γ y * φ i y) * Y γ y)) = …
    rw [av_sub (by fun_prop) (by fun_prop), av_sub (by fun_prop) (by fun_prop), av_sub (by fun_prop) (by fun_prop), av_comm (φ j) fun y => ∑ _, _,
      av_comb _ _ Y_c (by fun_prop), av_comb _ _ Y_c (by fun_prop), av_comb _ _ Y_c (by fun_prop)]
    --> ⊢ ((av fun y => φ j y * φ i y) - ∑ i_1, (av fun y => Y i_1 y * φ j y) * av fun y => Y i_1 y * φ i y) - ((∑ i_1, (av fun y => Y i_1 y * φ i y) * av fun y => Y i_1 y * φ j y) - ∑ i_1, (av fun y => Y i_1 y * φ j y) * av fun y => Y i_1 y * …) = …
    simp only [Y_on.coef _ (mem_univ _)]; /-> ⊢ … - (… - ∑ i_1, (av fun y => Y i_1 y * φ j y) * av fun y => Y i_1 y * φ i y) = (av fun y => φ j y * φ i y) - ∑ i_1, (av fun y => Y i_1 y * φ i y) * av fun y => Y i_1 y * φ j y -/ ring
  simp only [e] at k
  --> k : 0 ≤ ∑ x, ∑ x_1, (B (m x_1)) (m x) * ((av fun y => φ x y * φ x_1 y) - ∑ γ, (av fun y => Y γ y * φ x_1 y) * av fun y => Y γ y * φ x y)
  simp only [mul_sub, sum_sub_distrib, sub_nonneg] at k
  --> k : (∑ x, ∑ x_1, (B (m x_1)) (m x) * …) ≤ ∑ x, ∑ x_1, (B (m x_1)) (m x) * av fun y => φ x y * φ x_1 y
  rw [(av_bil B h m m).2]; refine le_of_eq_of_le ?_ k
  --> ⊢ … = ∑ x, ∑ x_1, (B (m x_1)) (m x) * ∑ γ, (av fun y => Y γ y * φ x_1 y) * av fun y => Y γ y * φ x y
  simp only [map_sum, map_smul, LinearMap.sum_apply, LinearMap.smul_apply, smul_eq_mul, mul_sum]
  --> ⊢ ∑ x, ∑ x_1, ∑ i, (av fun y => Y x y * φ x_1 y) * ((av fun y => Y x y * φ i y) * (B (m i)) (m x_1)) = ∑ x, ∑ x_1, ∑ i, (B (m x_1)) (m x) * ((av fun y => Y i y * φ x_1 y) * av fun y => Y i y * φ x y)
  rw [sum_comm]; refine sum_congr rfl fun _ _ => ?_
  --> x✝¹ : ι;  x✝ : x✝¹ ∈ univ
  --> ⊢ ∑ x, ∑ i, (av fun y => Y x y * φ x✝¹ y) * ((av fun y => Y x y * φ i y) * (B (m i)) (m x✝¹)) = ∑ x, ∑ i, (B (m x)) (m x✝¹) * ((av fun y => Y i y * φ x y) * av fun y => Y i y * φ x✝¹ y)
  rw [sum_comm]; /-> ⊢ ∑ y, ∑ x, (av fun y => Y x y * φ x✝¹ y) * ((av fun y_1 => Y x y_1 * φ y y_1) * (B (m y)) (m x✝¹)) = … -/ exact sum_congr rfl fun _ _ => sum_congr rfl fun _ _ => by ring

abbrev Rad := ℕ → ℕ → ℝ
def st (a : ℕ → ℝ) : Rad := fun c _ => a c
variable (orb : Ix L → Rad →ₗ[ℝ] A) (dot : (ℕ → ℝ) → (ℕ → ℝ) → ℝ) {gg : ℕ → ℕ → ℕ → ℝ}
def OO (a : Rad) (α : Ix L) : A := orb α (st (a (lv α)))
def Bop (w : A →ₗ[ℝ] A →ₗ[ℝ] M) (a b : Rad) (γ : Ix L) : M := ∑ α, ∑ β, Γ γ α β • w (OO orb a α) (OO orb b β)
lemma Bop_t (a b γ) : Bop orb w b a γ = ∑ α, ∑ β, Γ γ α β • w (OO orb b β) (OO orb a α) := by
  rw [Bop, sum_comm]; /-> ⊢ ∑ y, ∑ x, Γ γ x y • (w (OO orb b x)) (OO orb a y) = ∑ α, ∑ β, Γ γ α β • (w (OO orb b β)) (OO orb a α) -/ exact sum_congr rfl fun _ _ => sum_congr rfl fun _ _ => by rw [Γ_comm]
def nn (L : ℕ) (a b : Rad) : ℝ := ∑ l ∈ range L, (2 * (l : ℝ) + 1) * dot (a l) (b l)
variable {orb dot} (F : Fermi I J w g n) (hg : IsGaunt gg) (hd : ∀ α β a b, I (orb α (st a) * orb β (st b)) = if α = β then dot a b else 0)
include F hg hd in
lemma corr1 (c : ℕ → ℝ) (a b a' b' : Rad) :
    ∑ γ, c (lv γ) * (J (Bop orb w b a γ * Bop orb w b' a' γ) - J (Bop orb w a b γ * Bop orb w a' b' γ)) =
    ∑ α, (∑ l ∈ range L, ∑ k ∈ range L, gg l k (lv α) * (c l * dot (b k) (b' k))) * g (OO orb a α) (OO orb a' α) -
    ∑ α, (∑ l ∈ range L, ∑ k ∈ range L, gg l k (lv α) * (c l * dot (a k) (a' k))) * g (OO orb b α) (OO orb b' α) := by
  have k : ∀ a b a' b' : Rad, ∑ α, (∑ l ∈ range L, ∑ k ∈ range L, gg l k (lv α) * (c l * dot (a k) (a' k))) * g (OO orb b α) (OO orb b' α) =
      ∑ γ, ∑ α, ∑ β, ∑ α', ∑ β', c (lv γ) * Γ γ α β * Γ γ α' β' * (I (OO orb a α * OO orb a' α') * g (OO orb b β) (OO orb b' β')) := by
    intro a b a' b'
    trans ∑ β, ∑ β', (∑ γ, ∑ α, Γ γ α β * (c (lv γ) * dot (a (lv α)) (a' (lv α))) * Γ γ α β') * g (OO orb b β) (OO orb b' β')
    --> ⊢ … = ∑ β, ∑ β', (∑ γ, ∑ α, Γ γ α β * (c (lv γ) * dot (a (lv α)) (a' (lv α))) * Γ γ α β') * (g (OO orb b β)) (OO orb b' β')
    · simp [K2 hg fun l k => c l * dot (a k) (a' k)]
    --> ⊢ ∑ β, ∑ β', (∑ γ, ∑ α, Γ γ α β * (c (lv γ) * dot (a (lv α)) (a' (lv α))) * Γ γ α β') * (g (OO orb b β)) (OO orb b' β') = …
    rw [← Fintype.sum_prod_type']; simp only [sum_mul]
    --> ⊢ ∑ x, ∑ x_1, ∑ i, Γ x_1 i x.1 * (c (lv x_1) * dot (a (lv i)) (a' (lv i))) * Γ x_1 i x.2 * (g (OO orb b x.1)) (OO orb b' x.2) = …
    rw [sum_comm]; refine sum_congr rfl fun γ _ => ?_
    --> γ : Ix L;  x✝ : γ ∈ univ
    --> ⊢ ∑ x, ∑ i, Γ γ i x.1 * (c (lv γ) * dot (a (lv i)) (a' (lv i))) * Γ γ i x.2 * (g (OO orb b x.1)) (OO orb b' x.2) = …
    rw [sum_comm]; refine sum_congr rfl fun α _ => ?_
    --> α : Ix L;  x✝ : α ∈ univ
    --> ⊢ ∑ x, Γ γ α x.1 * (c (lv γ) * dot (a (lv α)) (a' (lv α))) * Γ γ α x.2 * (g (OO orb b x.1)) (OO orb b' x.2) = …
    rw [Fintype.sum_prod_type]; refine sum_congr rfl fun β _ => ?_
    --> β : Ix L;  x✝ : β ∈ univ
    --> ⊢ ∑ y, Γ γ α (β, y).1 * … * Γ γ α (β, y).2 * (g (OO orb b (β, y).1)) (OO orb b' (β, y).2) = …
    rw [sum_comm]; refine sum_congr rfl fun β' _ => ?_
    --> β' : Ix L;  x✝ : β' ∈ univ
    --> ⊢ Γ γ α (β, β').1 * … * Γ γ α (β, β').2 * (g (OO orb b (β, β').1)) (OO orb b' (β, β').2) = ∑ x, c (lv γ) * Γ γ α β * Γ γ x β' * (I (OO orb a α * OO orb a' x) * (g (OO orb b β)) (OO orb b' β'))
    simp [OO, hd]; /-> ⊢ Γ γ α β * … * Γ γ α β' * (g ((orb β) (st (b (lv β))))) ((orb β') (st (b' (lv β')))) = c (lv γ) * Γ γ α β * Γ γ α β' * (dot (a (lv α)) (a' (lv α)) * (g ((orb β) (st (b (lv β))))) ((orb β') (st (b' (lv β'))))) -/ ring
  rw [k, k, ← sum_sub_distrib]; refine sum_congr rfl fun γ _ => ?_
  --> γ : Ix L;  x✝ : γ ∈ univ
  --> ⊢ … = ∑ α, ∑ β, ∑ α', ∑ β', c (lv γ) * Γ γ α β * Γ γ α' β' * (I (OO orb b α * OO orb b' α') * (g (OO orb a β)) (OO orb a' β')) - ∑ α, ∑ β, ∑ α', ∑ β', c (lv γ) * Γ γ α β * Γ γ α' β' * (I (OO orb a α * OO orb a' α') * (g (OO orb b β)) (OO orb b' β'))
  rw [sum_comm, Bop_t orb a b, Bop_t orb a' b', Bop, Bop]
  --> ⊢ c (lv γ) * (J ((∑ α, ∑ β, Γ γ α β • (w (OO orb b β)) (OO orb a α)) * ∑ α, ∑ β, Γ γ α β • (w (OO orb b' β)) (OO orb a' α)) - J ((∑ α, ∑ β, Γ γ α β • (w (OO orb a α)) (OO orb b β)) * ∑ α, ∑ β, Γ γ α β • (w (OO orb a' α)) (OO orb b' β))) = ∑ y, ∑ x, ∑ α', ∑ β', c (lv γ) * Γ γ x y * Γ γ α' β' * (I (OO orb b x * OO orb b' α') * (g (OO orb a y)) (OO orb a' β')) - …
  simp only [sum_mul, map_sum, ← sum_sub_distrib]
  --> ⊢ c (lv γ) * ∑ x, ∑ x_1, (J (Γ γ x x_1 • (w (OO orb b x_1)) (OO orb a x) * …) - J (Γ γ x x_1 • (w (OO orb a x)) (OO orb b x_1) * …)) = ∑ x, ∑ x_1, ∑ x_2, ∑ x_3, (c (lv γ) * Γ γ x_1 x * Γ γ x_2 x_3 * (I (OO orb b x_1 * OO orb b' x_2) * (g (OO orb a x)) (OO orb a' x_3)) - c (lv γ) * Γ γ x x_1 * Γ γ x_2 x_3 * (I (OO orb a x * OO orb a' x_2) * (g (OO orb b x_1)) (OO orb b' x_3)))
  rw [mul_sum]; refine sum_congr rfl fun α _ => ?_
  --> α : Ix L;  x✝ : α ∈ univ
  --> ⊢ c (lv γ) * ∑ x, (J (Γ γ α x • (w (OO orb b x)) (OO orb a α) * …) - J (Γ γ α x • (w (OO orb a α)) (OO orb b x) * …)) = ∑ x, ∑ x_1, ∑ x_2, (c (lv γ) * Γ γ x α * Γ γ x_1 x_2 * (I (OO orb b x * OO orb b' x_1) * (g (OO orb a α)) (OO orb a' x_2)) - c (lv γ) * Γ γ α x * Γ γ x_1 x_2 * (I (OO orb a α * OO orb a' x_1) * (g (OO orb b x)) (OO orb b' x_2)))
  rw [mul_sum]; refine sum_congr rfl fun β _ => ?_
  --> β : Ix L;  x✝ : β ∈ univ
  --> ⊢ c (lv γ) * (J (Γ γ α β • (w (OO orb b β)) (OO orb a α) * …) - J (Γ γ α β • (w (OO orb a α)) (OO orb b β) * …)) = ∑ x, ∑ x_1, (c (lv γ) * Γ γ β α * Γ γ x x_1 * (I (OO orb b β * OO orb b' x) * (g (OO orb a α)) (OO orb a' x_1)) - c (lv γ) * Γ γ α β * Γ γ x x_1 * (I (OO orb a α * OO orb a' x) * (g (OO orb b β)) (OO orb b' x_1)))
  conv_rhs => simp only [sum_sub_distrib]; lhs; rw [sum_comm]
  --> ⊢ … = ∑ y, ∑ x, c (lv γ) * Γ γ β α * Γ γ x y * (I (OO orb b β * OO orb b' x) * (g (OO orb a α)) (OO orb a' y)) - ∑ x, ∑ x_1, …
  simp only [mul_sum, map_sum, ← sum_sub_distrib]
  --> ⊢ ∑ x, ∑ i, c (lv γ) * (J (… * Γ γ x i • (w (OO orb b' i)) (OO orb a' x)) - J (… * Γ γ x i • (w (OO orb a' x)) (OO orb b' i))) = ∑ x, ∑ x_1, (c (lv γ) * Γ γ β α * Γ γ x_1 x * (I (OO orb b β * OO orb b' x_1) * (g (OO orb a α)) (OO orb a' x)) - …)
  refine sum_congr rfl fun α' _ => sum_congr rfl fun β' _ => ?_
  --> α' : Ix L;  x✝¹ : α' ∈ univ;  β' : Ix L;  x✝ : β' ∈ univ
  --> ⊢ c (lv γ) * (J (… * Γ γ α' β' • (w (OO orb b' β')) (OO orb a' α')) - J (… * Γ γ α' β' • (w (OO orb a' α')) (OO orb b' β'))) = c (lv γ) * Γ γ β α * Γ γ β' α' * (I (OO orb b β * OO orb b' β') * (g (OO orb a α)) (OO orb a' α')) - c (lv γ) * Γ γ α β * Γ γ α' β' * (I (OO orb a α * OO orb a' α') * (g (OO orb b β)) (OO orb b' β'))
  simp only [smul_mul_assoc, mul_smul_comm, map_smul, smul_eq_mul, Γ_comm γ β α, Γ_comm γ β' α']
  --> ⊢ c (lv γ) * (Γ γ α' β' * (Γ γ α β * J ((w (OO orb b β)) (OO orb a α) * (w (OO orb b' β')) (OO orb a' α'))) - Γ γ α' β' * (Γ γ α β * J ((w (OO orb a α)) (OO orb b β) * (w (OO orb a' α')) (OO orb b' β')))) = c (lv γ) * Γ γ α β * Γ γ α' β' * … - …
  linear_combination c (lv γ) * Γ γ α β * Γ γ α' β' * F.comm (OO orb a α) (OO orb b β) (OO orb a' α') (OO orb b' β')
include F in
lemma corr2 (ξ : Ix L → M) (f : Ix L → A) (h : ∀ γ u v, J (ξ γ * (w u v - w v u)) = g (f γ * u) v - g u (f γ * v)) (a b : Rad) :
    ∑ γ, J (ξ γ * (Bop orb w a b γ - Bop orb w b a γ)) = ∑ β, g (OO orb b β) (∑ γ, ∑ α, Γ γ α β • (f γ * OO orb a α)) -
      ∑ β, g (OO orb a β) (∑ γ, ∑ α, Γ γ α β • (f γ * OO orb b α)) := by
  simp only [Bop_t orb a b]
  --> ⊢ ∑ x, J (ξ x * (Bop orb w a b x - ∑ α, ∑ β, Γ x α β • (w (OO orb b β)) (OO orb a α))) = …
  conv_lhs => simp only [Bop, ← sum_sub_distrib, ← smul_sub, mul_sum, mul_smul_comm, map_sum, map_smul, h]
  --> ⊢ ∑ x, ∑ x_1, ∑ x_2, Γ x x_1 x_2 • ((g (f x * OO orb a x_1)) (OO orb b x_2) - (g (OO orb a x_1)) (f x * OO orb b x_2)) = …
  simp only [map_sum, map_smul, smul_sub, sum_sub_distrib]
  --> ⊢ ∑ x, ∑ x_1, ∑ x_2, Γ x x_1 x_2 • … - ∑ x, ∑ x_1, ∑ x_2, Γ x x_1 x_2 • … = ∑ x, ∑ x_1, ∑ x_2, Γ x_1 x_2 x • (g (OO orb b x)) (f x_1 * OO orb a x_2) - ∑ x, ∑ x_1, ∑ x_2, Γ x_1 x_2 x • (g (OO orb a x)) (f x_1 * OO orb b x_2)
  congr 1 <;> conv_rhs => rw [sum_comm]
  --> ⊢ … = ∑ y, ∑ x, ∑ x_1, Γ y x_1 x • (g (OO orb b x)) (f y * OO orb a x_1)
  · refine sum_congr rfl fun γ _ => ?_
    --> γ : Ix L;  x✝ : γ ∈ univ
    --> ⊢ ∑ x, ∑ x_1, Γ γ x x_1 • (g (f γ * OO orb a x)) (OO orb b x_1) = ∑ x, ∑ x_1, Γ γ x_1 x • (g (OO orb b x)) (f γ * OO orb a x_1)
    rw [sum_comm]; /-> ⊢ ∑ y, ∑ x, Γ γ x y • (g (f γ * OO orb a x)) (OO orb b y) = … -/ simp only [F.symm (f γ * _)]
  --> ⊢ … = ∑ y, ∑ x, ∑ x_1, Γ y x_1 x • (g (OO orb a x)) (f y * OO orb b x_1)
  · exact sum_congr rfl fun γ _ => sum_congr rfl fun _ _ => sum_congr rfl fun _ _ => by rw [Γ_comm]
include F hd in
lemma corr3 (a b : Rad) (t h : ℝ) (hh : 0 ≤ h ∧ h ≤ 1) (ha : 0 < nn dot L a a) :
    ∑ γ, J ((Bop orb w a b γ + t • Bop orb w b a γ) * (Bop orb w a b γ + t • Bop orb w b a γ)) ≤ Numerics.wD t h * (nn dot L a a * nn dot L b b - nn dot L a b ^ 2) * n +
    Numerics.wA t h * nn dot L a a * ∑ α, g (OO orb b α) (OO orb b α) + Numerics.wB t h * nn dot L b b * ∑ α, g (OO orb a α) (OO orb a α) +
    Numerics.wC t h * nn dot L a b * ∑ α, g (OO orb a α) (OO orb b α) := by
  obtain ⟨w', hw⟩ : ∃ w' : A →ₗ[ℝ] A →ₗ[ℝ] M, ∀ u v, w u v + t • w v u = w' u v := ⟨w + t • w.flip, fun _ _ => rfl⟩
  have PQ := F.PQ t h
  --> PQ : ∀ (u v : A), 0 ≤ h → h ≤ 1 → 0 < I (u * u) → J (((w u) v + t • (w v) u) * ((w u) v + t • (w v) u)) ≤ Numerics.wD t h * (I (u * u) * I (v * v) - I (u * v) ^ 2) * n + Numerics.wA t h * I (u * u) * (g v) v + Numerics.wB t h * I (v * v) * (g u) u + Numerics.wC t h * I (u * v) * (g u) v
  simp only [hw] at PQ
  --> PQ : ∀ (u v : A), 0 ≤ h → h ≤ 1 → 0 < I (u * u) → J ((w' u) v * (w' u) v) ≤ …
  simp only [Bop_t orb a b]; simp only [Bop, smul_sum, smul_comm t, ← sum_add_distrib, ← smul_add, hw]
  --> ⊢ ∑ x, J ((∑ x_1, ∑ x_2, Γ x x_1 x_2 • (w' (OO orb a x_1)) (OO orb b x_2)) * ∑ x_1, ∑ x_2, Γ x x_1 x_2 • (w' (OO orb a x_1)) (OO orb b x_2)) ≤ …
  obtain ⟨o, ho⟩ : ∃ o : Rad → Space → A, ∀ a y, ∑ α, Y α y • OO orb a α = o a y := ⟨_, fun _ _ => rfl⟩
  have i : ∀ a b y, ‖y‖ = 1 → I (o a y * o b y) = nn dot L a b := fun a b y hy => by
    --> ha : 0 < nn dot L a✝ a✝;  y : Space;  hy : ‖y‖ = 1  ⊢ I (o a y * o b y) = nn dot L a b
    have := Y_add (L := L) (fun l => dot (a l) (b l)) hy hy
    --> this : ∑ α, dot (a (lv α)) (b (lv α)) * (Y α y * Y α y) = ∑ l ∈ range L, dot (a l) (b l) * Z l ⟪y, y⟫
    simp only [real_inner_self_eq_norm_sq, hy, one_pow, Z_one, mul_comm (dot _ _)] at this
    --> this : ∑ x, Y x y * Y x y * dot (a (lv x)) (b (lv x)) = ∑ x ∈ range L, (2 * ↑x + 1) * dot (a x) (b x)
    rw [nn, ← this, ← ho, ← ho, sum_mul_sum]; /-> ⊢ I (∑ i, ∑ j, Y i y • OO orb a i * Y j y • OO orb b j) = ∑ x, Y x y * Y x y * dot (a (lv x)) (b (lv x)) -/ simp [OO, hd, mul_assoc]
  have q : ∀ a b, Continuous (fun y => g (o a y) (o b y)) ∧ av (fun y => g (o a y) (o b y)) = ∑ α, g (OO orb a α) (OO orb b α) := fun a b => by
    --> ha : 0 < nn dot L a✝ a✝
    --> ⊢ (Continuous fun y => (g (o a y)) (o b y)) ∧ (av fun y => (g (o a y)) (o b y)) = ∑ α, (g (OO orb a α)) (OO orb b α)
    simpa only [ho, Y_orth, mul_boole, sum_ite_eq, mem_univ, if_true] using av_bil g Y_c (OO orb a) (OO orb b)
  have c : ∀ p : Ix L × Ix L, Continuous fun y => Y p.1 y * Y p.2 y := fun _ => by fun_prop
  have e : ∀ y, ∑ p : Ix L × Ix L, (Y p.1 y * Y p.2 y) • w' (OO orb a p.1) (OO orb b p.2) = w' (o a y) (o b y) := fun y => by
    --> y : Space  ⊢ ∑ p, (Y p.1 y * Y p.2 y) • (w' (OO orb a p.1)) (OO orb b p.2) = (w' (o a y)) (o b y)
    simp only [← ho, Fintype.sum_prod_type_right, map_sum, map_smul, LinearMap.sum_apply, LinearMap.smul_apply, smul_sum, smul_smul, mul_comm]
  have k := vec_bessel (L := L) ((LinearMap.mul ℝ M).compr₂ J) F.pos c fun p => w' (OO orb a p.1) (OO orb b p.2)
  --> k : ∑ γ, (((LinearMap.mul ℝ M).compr₂ J) (∑ i, (av fun y => Y γ y * (Y i.1 y * Y i.2 y)) • (w' (OO orb a i.1)) (OO orb b i.2))) (∑ i, (av fun y => Y γ y * (Y i.1 y * Y i.2 y)) • (w' (OO orb a i.1)) (OO orb b i.2)) ≤ av fun y => (((LinearMap.mul ℝ M).compr₂ J) (∑ i, (Y i.1 y * Y i.2 y) • (w' (OO orb a i.1)) (OO orb b i.2))) (∑ i, (Y i.1 y * Y i.2 y) • (w' (OO orb a i.1)) (OO orb b i.2))
  have c2 := (av_bil ((LinearMap.mul ℝ M).compr₂ J) c (fun p => w' (OO orb a p.1) (OO orb b p.2)) fun p => w' (OO orb a p.1) (OO orb b p.2)).1
  --> c2 : Continuous fun y => (((LinearMap.mul ℝ M).compr₂ J) (∑ i, (Y i.1 y * Y i.2 y) • (w' (OO orb a i.1)) (OO orb b i.2))) (∑ i, (Y i.1 y * Y i.2 y) • (w' (OO orb a i.1)) (OO orb b i.2))
  simp only [e, LinearMap.compr₂_apply, LinearMap.mul_apply'] at k c2
  --> k : ∑ γ, J (… * ∑ i, …) ≤ av fun y => J ((w' (o a y)) (o b y) * (w' (o a y)) (o b y))
  --> c2 : Continuous fun y => J ((w' (o a y)) (o b y) * (w' (o a y)) (o b y))
  simp only [Fintype.sum_prod_type] at k
  --> k : ∑ x, J ((∑ x_1, ∑ x_2, (av fun y => Y x y * (Y x_1 y * Y x_2 y)) • (w' (OO orb a x_1)) (OO orb b x_2)) * ∑ x_1, ∑ x_2, (av fun y => Y x y * (Y x_1 y * Y x_2 y)) • (w' (OO orb a x_1)) (OO orb b x_2)) ≤ …
  refine k.trans ?_
  --> ⊢ (av fun y => J ((w' (o a y)) (o b y) * (w' (o a y)) (o b y))) ≤ …
  have c3 := fun (c : ℝ) a b => (q a b).1.const_mul c
  --> c3 : ∀ (c : ℝ) (a b : Rad), Continuous fun x => c * (g (o a x)) (o b x)
  simp only [← (q _ _).2, ← av_mul]
  --> ⊢ … ≤ ((… + av fun y => Numerics.wA t h * nn dot L a a * (g (o b y)) (o b y)) + av fun y => Numerics.wB t h * nn dot L b b * (g (o a y)) (o a y)) + av fun y => Numerics.wC t h * nn dot L a b * (g (o a y)) (o b y)
  have c4 := fun {f : Space → ℝ} (h : Continuous f) c a b => h.fun_add (c3 c a b)
  --> c4 : ∀ {f : Space → ℝ}, Continuous f → ∀ (c : ℝ) (a b : Rad), Continuous fun i => f i + c * (g (o a i)) (o b i)
  rw [← av_const (_ * n), ← av_add continuous_const (c3 _ _ _), ← av_add (c4 continuous_const _ _ _) (c3 _ _ _), ← av_add (c4 (c4 continuous_const _ _ _) _ _ _) (c3 _ _ _)]
  --> ⊢ … ≤ av fun y => … + … + … + …
  exact av_mono c2 (c4 (c4 (c4 continuous_const _ _ _) _ _ _) _ _ _) fun y hy => (PQ _ _ hh.1 hh.2 (by rwa [i _ _ y hy])).trans_eq (by simp only [i _ _ y hy])

lemma gaunt : IsGaunt Numerics.gg := fun L k l => by rw [Numerics.gg.eq_def]; /-> ⊢ (if L + k < l then 0 else if k = 0 then if l = L then 1 else 0 else (2 * ↑k + 1) / ↑k * ((↑l * Numerics.gg L (k - 1) (l - 1) + (↑l + 1) * Numerics.gg L (k - 1) (l + 1)) / (2 * ↑l + 1) - (↑k - 1) / (2 * ↑k - 3) * Numerics.gg L (k - 2) l)) = if L + k < l then 0 else if k = 0 then if l = L then 1 else 0 else (2 * ↑k + 1) / ↑k * (TT (Numerics.gg L (k - 1)) l - (↑k - 1) / (2 * ↑k - 3) * Numerics.gg L (k - 2) l) -/ rfl
lemma powc : IsPow Numerics.cn := fun n l => by rw [Numerics.cn.eq_def]; /-> ⊢ (if n < l then 0 else if n = 0 then 1 else (↑l * Numerics.cn (n - 1) (l - 1) + (↑l + 1) * Numerics.cn (n - 1) (l + 1)) / (2 * ↑l + 1)) = if n < l then 0 else if n = 0 then 1 else TT (Numerics.cn (n - 1)) l -/ rfl
namespace Sp
variable {sp : ℕ} (S : Sp sp)
def dt (a b : ℕ → ℝ) : ℝ := ∑ c ∈ range S.n, S.hh c * (a c * b c)
def ur (j : ℕ) : Rad := fun l c => S.u l c j
def vr (j : ℕ) : Rad := fun l c => S.v l c j
def mix (j : ℕ) (a : Rad) (l : ℕ) : Rad := fun c z => ∑ L ∈ range S.L, ∑ k ∈ range S.L, Numerics.gg L k l * (S.F (c + z) j L * a k c)
def dr (l a : ℕ) : Rad := fun c z => ∑ j ∈ range S.ns, S.ug l j a * S.Y l c z j + ∑ j ∈ range S.ns, S.vc l j a * S.Z l c z j + ∑ i ∈ range S.nS, S.sc l i a * S.s l c i
lemma u_eq' (l c j) : S.u l c j = ∑ a ∈ range S.nb, S.ug l j a * S.et c a := by
  simp only [S.u_eq, S.ut_eq, S.ug_eq]; /-> ⊢ (if l < S.lu then ∑ a_ ∈ range S.nb, S.uc l j a_ * S.et c a_ else 0) = ∑ x ∈ range S.nb, (if l < S.lu then S.uc l j x else 0) * S.et c x -/ split_ifs <;> simp
lemma dot_eq {x y f h : ℕ → ℝ} (hf : ∀ c, f c = ∑ a ∈ range S.nb, x a * S.et c a) (hh : ∀ c, h c = ∑ a ∈ range S.nb, y a * S.et c a) :
    S.dt f h = ∑ a ∈ range S.nb, x a * ∑ b ∈ range S.nb, S.ov a b * y b := by
  simp only [dt, hf, hh, S.ov_eq, S.et_eq, sum_mul]; simp only [mul_sum]
  --> ⊢ ∑ x_1 ∈ range S.n, ∑ x_2 ∈ range S.nb, ∑ i ∈ range S.nb, S.hh x_1 * (x x_2 * S.e x_2 x_1 * (y i * S.e i x_1)) = ∑ x_1 ∈ range S.nb, ∑ x_2 ∈ range S.nb, ∑ i ∈ range S.n, x x_1 * (S.hh i * (S.e x_1 i * S.e x_2 i) * y x_2)
  rw [sum_comm]; refine sum_congr rfl fun _ _ => ?_
  --> x✝ : x✝¹ ∈ range S.nb
  --> ⊢ ∑ x_1 ∈ range S.n, ∑ i ∈ range S.nb, S.hh x_1 * (x x✝¹ * S.e x✝¹ x_1 * (y i * S.e i x_1)) = ∑ x_1 ∈ range S.nb, ∑ i ∈ range S.n, x x✝¹ * (S.hh i * (S.e x✝¹ i * S.e x_1 i) * y x_1)
  rw [sum_comm]; /-> ⊢ ∑ y_1 ∈ range S.nb, ∑ x_1 ∈ range S.n, S.hh x_1 * (x x✝¹ * S.e x✝¹ x_1 * (y y_1 * S.e y_1 x_1)) = … -/ exact sum_congr rfl fun _ _ => sum_congr rfl fun _ _ => by ring

set_option maxHeartbeats 800000 in
lemma corr {orb : Ix S.L → Rad →ₗ[ℝ] A} (F : Fermi I J w g n)
    (hd : ∀ α β a b, I (orb α (st a) * orb β (st b)) = if α = β then S.dt a b else 0)
    (ξ : ℕ → Ix S.L → M) (f : ℕ → Ix S.L → A) (h : ∀ j γ u v, J (ξ j γ * (w u v - w v u)) = g (f j γ * u) v - g u (f j γ * v))
    (hf : ∀ j a β, ∑ γ, ∑ α, Γ γ α β • (f j γ * OO orb a α) = orb β (S.mix j a (lv β))) : ∃ p q : Ix S.L → ℕ → M,
    ∑ α, ∑ a ∈ range S.nb, g (orb α (st (S.e a))) (orb α (S.dr (lv α) a)) - (S.CQ + S.CS) * n ≤
    -J (∑ γ, ∑ j ∈ range S.ns, (ξ j γ * (p γ j - q γ j) + p γ j * p γ j + ∑ i ∈ range S.ns, S.C (lv γ) j i • (q γ j * q γ i - p γ j * p γ i))) := by
  refine ⟨fun γ j => Bop orb w (S.ur j) (S.vr j) γ + S.ex j • Bop orb w (S.vr j) (S.ur j) γ, fun γ j => Bop orb w (S.vr j) (S.ur j) γ + S.ex j • Bop orb w (S.ur j) (S.vr j) γ, ?_⟩
  have uv : ∀ i j l, S.dt (S.ur i l) (S.vr j l) = S.uv i j l := fun i j l => by
    --> i j l : ℕ  ⊢ S.dt (S.ur i l) (S.vr j l) = S.uv i j l
    simp only [S.uv_eq, S.ow_eq]; /-> ⊢ S.dt (S.ur i l) (S.vr j l) = ∑ x ∈ range S.nb, S.ug l i x * ∑ b_ ∈ range S.nb, S.ov x b_ * S.vc l j b_ -/ exact S.dot_eq (S.u_eq' l · i) (S.v_eq l · j)
  have vu : ∀ i j l, S.dt (S.vr j l) (S.ur i l) = S.uv i j l := fun i j l => by simp only [← uv, dt, mul_comm]
  have uu : ∀ i j l, S.dt (S.ur i l) (S.ur j l) = S.uu i j l := fun i j l => by
    --> i j l : ℕ  ⊢ S.dt (S.ur i l) (S.ur j l) = S.uu i j l
    simp only [S.uu_eq, S.ou_eq]; /-> ⊢ S.dt (S.ur i l) (S.ur j l) = ∑ x ∈ range S.nb, S.ug l i x * ∑ b_ ∈ range S.nb, S.ov x b_ * S.ug l j b_ -/ exact S.dot_eq (S.u_eq' l · i) (S.u_eq' l · j)
  have vv : ∀ i j l, S.dt (S.vr i l) (S.vr j l) = S.vv i j l := fun i j l => by
    --> i j l : ℕ  ⊢ S.dt (S.vr i l) (S.vr j l) = S.vv i j l
    simp only [S.vv_eq, S.ow_eq]; /-> ⊢ S.dt (S.vr i l) (S.vr j l) = ∑ x ∈ range S.nb, S.vc l i x * ∑ b_ ∈ range S.nb, S.ov x b_ * S.vc l j b_ -/ exact S.dot_eq (S.v_eq l · i) (S.v_eq l · j)
  have n1 : ∀ j, nn S.dt S.L (S.ur j) (S.ur j) = S.nuu j := fun j => by simp only [nn, uu, S.nuu_eq]
  have n2 : ∀ j, nn S.dt S.L (S.vr j) (S.vr j) = S.nvv j := fun j => by simp only [nn, vv, S.nvv_eq]
  have n3 : ∀ j, nn S.dt S.L (S.ur j) (S.vr j) = S.nuv j := fun j => by
    --> j : ℕ  ⊢ nn S.dt S.L (S.ur j) (S.vr j) = S.nuv j
    simp only [nn, S.nuv_eq, S.ow_eq]; /-> ⊢ ∑ l ∈ range S.L, (2 * ↑l + 1) * S.dt (S.ur j l) (S.vr j l) = ∑ x ∈ range S.L, (2 * ↑x + 1) * ∑ x_1 ∈ range S.nb, S.ug x j x_1 * ∑ b_ ∈ range S.nb, S.ov x_1 b_ * S.vc x j b_ -/ exact sum_congr rfl fun l _ => congrArg _ (S.dot_eq (S.u_eq' l · j) (S.v_eq l · j))
  have mv : ∀ α m (x f : ℕ → ℕ → ℝ) (y : ℕ → Rad), (∀ c j, f c j = ∑ a ∈ range S.nb, x j a * S.et c a) →
      ∑ a ∈ range S.nb, g (orb α (st (S.e a))) (orb α (∑ j ∈ range m, x j a • y j)) = ∑ j ∈ range m, g (orb α (st (f · j))) (orb α (y j)) := by
    intro α m x f y h
    --> h✝ : ∀ (j : ℕ) (γ : Ix S.L) (u v : A), J (ξ j γ * ((w u) v - (w v) u)) = (g (f✝ j γ * u)) v - (g u) (f✝ j γ * v)
    --> hf : ∀ (j : ℕ) (a : Rad) (β : Ix S.L), ∑ γ, ∑ α, Γ γ α β • (f✝ j γ * OO orb a α) = (orb β) (S.mix j a (lv β))
    --> α : Ix S.L;  m : ℕ;  x f : ℕ → ℕ → ℝ;  y : ℕ → Rad
    --> h : ∀ (c j : ℕ), f c j = ∑ a ∈ range S.nb, x j a * S.et c a
    have : ∀ j, st (f · j) = ∑ a ∈ range S.nb, x j a • st (S.e a) := fun j => by ext; /-> j : ℕ  ⊢ st (fun x => f x j) x✝¹ x✝ = (∑ a ∈ range S.nb, x j a • st (S.e a)) x✝¹ x✝ -/ simp [st, h, S.et_eq]
    simp only [this, map_sum, map_smul, LinearMap.sum_apply, LinearMap.smul_apply]; /-> ⊢ ∑ x_1 ∈ range S.nb, ∑ x_2 ∈ range m, x x_2 x_1 • (g ((orb α) (st (S.e x_1)))) ((orb α) (y x_2)) = ∑ x_1 ∈ range m, ∑ x_2 ∈ range S.nb, x x_1 x_2 • (g ((orb α) (st (S.e x_2)))) ((orb α) (y x_1)) -/ exact sum_comm
  have de : ∀ l < S.L, ∀ a, S.dr l a = ∑ j ∈ range S.ns, S.ug l j a • ((1 - S.ex j) • S.mix j (S.vr j) l - ∑ i ∈ range S.ns, (S.Bu l j i • st (S.ur i l) + S.Bw l j i • st (S.vr i l)) -
      (Numerics.wB (S.ex j) (S.hole j) * S.nvv j) • st (S.ur j l) - (Numerics.wC (S.ex j) (S.hole j) * S.nuv j) • st (S.vr j l)) +
      ∑ j ∈ range S.ns, S.vc l j a • (∑ i ∈ range S.ns, S.Bv l j i • st (S.vr i l) + ∑ i ∈ range S.ns, S.Bx l j i • st (S.ur i l) -
      (Numerics.wA (S.ex j) (S.hole j) * S.nuu j) • st (S.vr j l) - (1 - S.ex j) • S.mix j (S.ur j) l) +
      ∑ i ∈ range S.nS, S.sc l i a • st (S.s l · i) := fun l hl a => by
    --> l : ℕ;  hl : l < S.L;  a : ℕ  ⊢ (long)
    have m : ∀ j a c z, S.mix j a l c z = ∑ k ∈ range S.L, S.GF l k (c + z) j * a k c := fun j a c z => by
      --> j : ℕ;  a : Rad;  c z : ℕ  ⊢ S.mix j a l c z = ∑ k ∈ range S.L, S.GF l k (c + z) j * a k c
      rw [mix, sum_comm]; refine sum_congr rfl fun k hk => ?_
      --> k : ℕ;  hk : k ∈ range S.L
      --> ⊢ ∑ x ∈ range S.L, Numerics.gg x k l * (S.F (c + z) j x * a k c) = S.GF l k (c + z) j * a k c
      simp only [← mul_assoc, ← sum_mul, ← S.gt_eq, S.GF_eq, ← sum_filter]; congr 1; symm
      --> ⊢ ∑ a ∈ range (min k ((l + k) / 2) + 1) with l + k - 2 * a < S.L, S.gt l k (l + k - 2 * a) * S.F (c + z) j (l + k - 2 * a) = ∑ i ∈ range S.L, S.gt l k i * S.F (c + z) j i
      refine sum_of_injOn (l + k - 2 * ·) (fun i hi j hj e => ?_) (fun i hi => ?_) (fun L hL n => ?_) fun _ _ => rfl
      --> i : ℕ;  hi : i ∈ ↑({a ∈ range (min k ((l + k) / 2) + 1) | l + k - 2 * a < S.L})
      --> hj : j ∈ ↑({a ∈ range (min k ((l + k) / 2) + 1) | l + k - 2 * a < S.L})
      --> e : (fun x => l + k - 2 * x) i = (fun x => l + k - 2 * x) j  ⊢ i = j
      · simp only [mem_coe, mem_filter, mem_range] at hi hj e; /-> e : l + k - 2 * i = l + k - 2 * j;  hi : i < min k ((l + k) / 2) + 1 ∧ l + k - 2 * i < S.L;  hj : j < min k ((l + k) / 2) + 1 ∧ l + k - 2 * j < S.L -/ omega
      --> i : ℕ;  hi : i ∈ ↑({a ∈ range (min k ((l + k) / 2) + 1) | l + k - 2 * a < S.L})
      --> ⊢ (fun x => l + k - 2 * x) i ∈ ↑(range S.L)
      · simp only [mem_coe, mem_filter, mem_range] at hi ⊢; /-> hi : i < min k ((l + k) / 2) + 1 ∧ l + k - 2 * i < S.L  ⊢ l + k - 2 * i < S.L -/ omega
      --> F : Fermi I J w g n✝;  L : ℕ;  hL : L ∈ range S.L
      --> n : L ∉ (fun x => l + k - 2 * x) '' ↑({a ∈ range (min k ((l + k) / 2) + 1) | l + k - 2 * a < S.L})
      --> ⊢ S.gt l k L * S.F (c + z) j L = 0
      rw [(S.f3.2.2 l hl k (mem_range.1 hk) L (mem_range.1 hL)).resolve_left fun c => n ⟨(l + k - L) / 2, by simp only [mem_coe, mem_filter, mem_range] at hL ⊢; omega⟩, zero_mul]
    ext c z; simp only [dr, Pi.add_apply, Finset.sum_apply, Pi.smul_apply, smul_eq_mul, Pi.sub_apply, ite_apply, Pi.zero_apply, m, st, ur, vr, S.Y_eq, S.Z_eq]
    --> c z : ℕ  ⊢ (long)
    congr 3; ext j; congr 2
    --> j : ℕ
    --> ⊢ S.Z0 l c j = ∑ c_1 ∈ range S.ns, S.Bv l j c_1 * S.v l c c_1 + ∑ c_1 ∈ range S.ns, S.Bx l j c_1 * S.u l c c_1 - Numerics.wA (S.ex j) (S.hole j) * S.nuu j * S.v l c j
    · by_cases h : l < S.lu <;> simp [S.Z0_eq, h, S.u_eq]
    --> j : ℕ
    --> ⊢ (1 - S.ex j) * ∑ k_ ∈ range S.lu, S.GF l k_ (c + z) j * S.u k_ c j = (1 - S.ex j) * ∑ k ∈ range S.L, S.GF l k (c + z) j * S.u k c j
    congr 1; /-> ⊢ ∑ k_ ∈ range S.lu, S.GF l k_ (c + z) j * S.u k_ c j = ∑ k ∈ range S.L, S.GF l k (c + z) j * S.u k c j -/ exact sum_subset (range_mono S.f3.1) fun k _ hk => by rw [S.u_eq, if_neg (by simpa using hk), mul_zero]
  have sh : ∑ α, ∑ i ∈ range S.nS, g (orb α (st (S.s (lv α) · i))) (orb α (st (S.s (lv α) · i))) ≤ S.CS * n := by
    rw [S.CS_eq, ← sum_lv, sum_mul]; refine sum_le_sum fun α _ => ?_
    --> α : Ix S.L;  x✝ : α ∈ univ
    --> ⊢ … ≤ (∑ i_ ∈ range S.nS, 2 * ∑ a_ ∈ range S.nb, S.sc (lv α) i_ a_ * ∑ b_ ∈ range S.nb, S.ov a_ b_ * S.sc (lv α) i_ b_) * n
    rw [sum_mul]; refine sum_le_sum fun i _ => (F.pauli _).trans_eq ?_
    --> i : ℕ;  x✝ : i ∈ range S.nS
    --> ⊢ 2 * I ((orb α) (st fun x => S.s (lv α) x i) * (orb α) (st fun x => S.s (lv α) x i)) * n = (2 * ∑ a_ ∈ range S.nb, S.sc (lv α) i a_ * ∑ b_ ∈ range S.nb, S.ov a_ b_ * S.sc (lv α) i b_) * n
    rw [hd, if_pos rfl, S.dot_eq (S.s_eq _ · i) (S.s_eq _ · i)]
  conv_lhs =>
    --> | ∑ α, ∑ a ∈ range S.nb, (g ((orb α) (st (S.e a)))) ((orb α) (S.dr (lv α) a)) - (S.CQ + S.CS) * n
    enter [1, 2, α]; simp only [de _ (lv_lt α), map_add, sum_add_distrib]
    --> α : Ix S.L  ⊢ (long)
    rw [mv α _ _ _ _ (S.u_eq' _), mv α _ _ _ _ (S.v_eq _), mv α _ _ _ _ (S.s_eq _), ← sum_add_distrib]
  rw [sum_add_distrib]
  refine (fun (a b c d e : ℝ) (h : b ≤ d * n) (k : a - c * n ≤ e) => (by linarith : a + b - (c + d) * n ≤ e)) _ _ _ _ _ sh ?_
  rw [sum_comm, sum_comm (s := univ), map_sum, S.CQ_eq, sum_mul, ← sum_sub_distrib, ← sum_neg_distrib]
  refine sum_le_sum fun j hj => ?_
  --> j : ℕ;  hj : j ∈ range S.ns  ⊢ (long)
  have x1 : ∀ (c s t : ℝ) (p q p' q' : M), J (c • ((q + s • p) * (q' + t • p') - (p + s • q) * (p' + t • q'))) =
      (1 - s * t) * (c * (J (q * q') - J (p * p'))) + (t - s) * (c * (J (q * p') - J (p * q'))) := by
    intros; simp only [add_mul, mul_add, smul_mul_assoc, mul_smul_comm, map_add, map_sub, map_smul, smul_eq_mul]; /-> p✝ q✝ p'✝ q'✝ : M  ⊢ c✝ * (J (q✝ * q'✝) + s✝ * J (p✝ * q'✝) + (t✝ * J (q✝ * p'✝) + t✝ * (s✝ * J (p✝ * p'✝))) - (J (p✝ * p'✝) + s✝ * J (q✝ * p'✝) + (t✝ * J (p✝ * q'✝) + t✝ * (s✝ * J (q✝ * q'✝))))) = (1 - s✝ * t✝) * (c✝ * (J (q✝ * q'✝) - J (p✝ * p'✝))) + (t✝ - s✝) * (c✝ * (J (q✝ * p'✝) - J (p✝ * q'✝))) -/ ring
  have x2 : ∀ (s : ℝ) (x p q : M), J (x * (p + s • q - (q + s • p))) = (1 - s) * J (x * (p - q)) := by
    intros; simp only [mul_add, mul_sub, mul_smul_comm, map_add, map_sub, map_smul, smul_eq_mul]; /-> x✝ p✝ q✝ : M  ⊢ J (x✝ * p✝) + s✝ * J (x✝ * q✝) - (J (x✝ * q✝) + s✝ * J (x✝ * p✝)) = (1 - s✝) * J (x✝ * p✝) - (1 - s✝) * J (x✝ * q✝) -/ ring
  have c3 := corr3 F hd (S.ur j) (S.vr j) (S.ex j) (S.hole j) (by rw [S.hole_eq]; split_ifs <;> simp) (n1 j ▸ S.f3.2.1 j (mem_range.1 hj))
  rw [n1, n2, n3] at c3
  conv_rhs =>
    simp only [map_add J, map_sum J, x1, x2, sum_add_distrib, sum_comm (t := range S.ns), ← mul_sum univ _ (_ - _)]
    simp only [fun i => corr1 F gaunt hd (S.C · j i), corr2 (orb := orb) F _ _ (h j), hf, uu, vv, uv, vu, ← S.Au_eq, ← S.Av_eq, ← S.Aw_eq, ← S.Ax_eq]
    simp only [mul_sub, mul_sum, ← mul_assoc _ (S.Au _ _ _), ← mul_assoc _ (S.Av _ _ _), ← mul_assoc _ (S.Aw _ _ _), ← mul_assoc _ (S.Ax _ _ _),
      ← S.Bu_eq, ← S.Bv_eq, ← S.Bw_eq, ← S.Bx_eq, sum_sub_distrib, sum_comm (s := range S.ns)]
  have r1 : ∀ l, (S.u l · j) = S.ur j l := fun _ => rfl
  have r2 : ∀ l, (S.v l · j) = S.vr j l := fun _ => rfl
  simp only [r1, r2, OO, map_add, map_sub, map_sum, map_smul, smul_eq_mul, sum_add_distrib, sum_sub_distrib, ← mul_sum] at c3 ⊢
  linear_combination c3
end Sp
end MT
end
/-! ## Radial cells -/
noncomputable section
namespace MT.Sp
open Finset MeasureTheory
variable {sp : ℕ} (S : Sp sp)
lemma r0 : S.r 0 = 0 := S.f0.2.1
lemma rn : S.r S.n = Numerics.Rs sp := S.f0.2.2.1
lemma r_lt {c} (h : c < S.n) : S.r c < S.r (c + 1) := S.f0.2.2.2.1 c h
lemma r_le {a b} (h : a ≤ b) (k : b ≤ S.n) : S.r a ≤ S.r b := by
  induction h with
  --> k : a ≤ S.n  ⊢ S.r a ≤ S.r a
  | refl => rfl
  --> a✝ : a.le m✝;  ih : m✝ ≤ S.n → S.r a ≤ S.r m✝;  k : m✝.succ ≤ S.n  ⊢ S.r a ≤ S.r m✝.succ
  | step _ ih => exact (ih (Nat.le_of_succ_le k)).trans (S.r_lt k).le
lemma r_nn {a} (k : a ≤ S.n) : 0 ≤ S.r a := S.r0 ▸ S.r_le a.zero_le k
lemma r_R {a} (k : a ≤ S.n) : S.r a ≤ Numerics.Rs sp := S.rn ▸ S.r_le k le_rfl
lemma r1 : 0 < S.r 1 := S.r0 ▸ S.r_lt S.f0.1
def In (c : ℕ) (r : ℝ) : Prop := c < S.n ∧ S.r c ≤ r ∧ r < S.r (c + 1)
lemma ex_cell {r} (h : 0 ≤ r) (k : r < Numerics.Rs sp) : ∃ c, S.In c r := by
  have : ∀ m ≤ S.n, r < S.r m → ∃ c, S.In c r := fun m => by
    --> m : ℕ  ⊢ m ≤ S.n → r < S.r m → ∃ c, S.In c r
    induction m with
    --> ⊢ 0 ≤ S.n → r < S.r 0 → ∃ c, S.In c r
    | zero => rw [S.r0]; intros; /-> a✝¹ : 0 ≤ S.n;  a✝ : r < 0 -/ linarith
    --> ih : m ≤ S.n → r < S.r m → ∃ c, S.In c r  ⊢ m + 1 ≤ S.n → r < S.r (m + 1) → ∃ c, S.In c r
    | succ m ih => exact fun a b => (lt_or_ge r (S.r m)).elim (ih (by omega)) fun c => ⟨m, a, c, b⟩
  exact this _ le_rfl (S.rn ▸ k)
def pc (f : ℕ → ℝ → ℝ) (r : ℝ) : ℝ := ∑ c ∈ range S.n, (Set.Ico (S.r c) (S.r (c + 1))).indicator (f c) r
variable {S} in
lemma In.pc {c r} (h : S.In c r) (f) : S.pc f r = f c r := by
  rw [Sp.pc, sum_eq_single_of_mem c (mem_range.2 h.1), Set.indicator_of_mem (s := Set.Ico _ _) h.2]
  --> ⊢ ∀ b ∈ range S.n, b ≠ c → (Set.Ico (S.r b) (S.r (b + 1))).indicator (f b) r = 0
  refine fun b hb n => Set.indicator_of_notMem (fun k => ?_) _
  --> b : ℕ;  hb : b ∈ range S.n;  n : b ≠ c;  k : r ∈ Set.Ico (S.r b) (S.r (b + 1))  ⊢ False
  rcases n.lt_or_gt with n | n
  --> n : b < c
  · linarith [S.r_le (a := b + 1) n h.1.le, k.2, h.2.1]
  --> n : c < b
  · linarith [S.r_le (a := c + 1) n (mem_range.1 hb).le, k.1, h.2.2]
lemma pc_out {r} (h : r < 0 ∨ Numerics.Rs sp ≤ r) (f) : S.pc f r = 0 :=
  sum_eq_zero fun c hc => Set.indicator_of_notMem (fun k => by
    --> ⊢ False
    rw [mem_range] at hc; rcases h with h | h <;> linarith [k.1, k.2, S.r_nn hc.le, S.r_R (a := c + 1) hc]) _
lemma cases_cell {r} (h : 0 ≤ r) : (∃ c, S.In c r) ∨ (Numerics.Rs sp ≤ r ∧ ∀ f, S.pc f r = 0) :=
  (lt_or_ge r _).imp (S.ex_cell h) fun k => ⟨k, S.pc_out (.inr k)⟩
variable {f : ℕ → ℝ → ℝ}
lemma pc_meas (h : ∀ c, Continuous (f c)) : Measurable (S.pc f) :=
  Finset.measurable_sum _ fun c _ => (h c).measurable.indicator measurableSet_Ico
lemma pc_bdd (h : ∀ c, Continuous (f c)) : ∃ C, ∀ r, |S.pc f r| ≤ C := by
  choose C hC using fun c => (isCompact_Icc (a := S.r c) (b := S.r (c + 1))).exists_bound_of_continuousOn (h c).continuousOn
  --> C : ℕ → ℝ;  hC : ∀ (c : ℕ), ∀ x ∈ Set.Icc (S.r c) (S.r (c + 1)), ‖f c x‖ ≤ C c
  refine ⟨∑ c ∈ range S.n, |C c|, fun r => (abs_sum_le_sum_abs _ _).trans (sum_le_sum fun c _ => ?_)⟩
  --> r : ℝ;  c : ℕ;  x✝ : c ∈ range S.n  ⊢ |(Set.Ico (S.r c) (S.r (c + 1))).indicator (f c) r| ≤ |C c|
  rw [Set.indicator_apply]; split_ifs with k
  --> k : r ∈ Set.Ico (S.r c) (S.r (c + 1))  ⊢ |f c r| ≤ |C c|
  exacts [(hC c r ⟨k.1, k.2.le⟩).trans (le_abs_self _), by simp]
lemma pc_int (h : ∀ c, Continuous (f c)) : ∫ r in Set.Ioi 0, S.pc f r = ∑ c ∈ range S.n, ∫ r in S.r c..S.r (c + 1), f c r := by
  rw [← integral_Ici_eq_integral_Ioi, setIntegral_eq_integral_of_forall_compl_eq_zero fun r hr => S.pc_out (.inl (by simpa using hr)) _]
  --> ⊢ ∫ (x : ℝ), S.pc f x = ∑ c ∈ range S.n, ∫ (r : ℝ) in S.r c..S.r (c + 1), f c r
  unfold pc
  --> ⊢ ∫ (x : ℝ), ∑ c ∈ range S.n, (Set.Ico (S.r c) (S.r (c + 1))).indicator (f c) x = …
  rw [integral_finset_sum _ fun c _ => ((h c).integrableOn_Icc.mono_set Set.Ico_subset_Icc_self).integrable_indicator measurableSet_Ico]
  --> ⊢ ∑ i ∈ range S.n, ∫ (a : ℝ), (Set.Ico (S.r i) (S.r (i + 1))).indicator (f i) a ∂volume = …
  refine sum_congr rfl fun c hc => ?_
  --> c : ℕ;  hc : c ∈ range S.n
  --> ⊢ ∫ (a : ℝ), (Set.Ico (S.r c) (S.r (c + 1))).indicator (f c) a ∂volume = ∫ (r : ℝ) in S.r c..S.r (c + 1), f c r
  rw [integral_indicator measurableSet_Ico, integral_Ico_eq_integral_Ioc, intervalIntegral.integral_of_le (S.r_lt (mem_range.1 hc)).le]
def θ (c : ℕ) (r : ℝ) : ℝ := (r - S.r c) / (S.r (c + 1) - S.r c)
def lin (a : ℕ → ℕ → ℝ) (c : ℕ) (r : ℝ) : ℝ := (1 - S.θ c r) * a c 0 + S.θ c r * a c 1
@[fun_prop] lemma θ_c (c) : Continuous (S.θ c) := by unfold θ; /-> ⊢ Continuous fun r => (r - S.r c) / (S.r (c + 1) - S.r c) -/ fun_prop
@[fun_prop] lemma lin_c (a c) : Continuous (S.lin a c) := by unfold lin; /-> ⊢ Continuous fun r => (1 - S.θ c r) * a c 0 + S.θ c r * a c 1 -/ fun_prop
variable {S} in
lemma In.θ {c r} (h : S.In c r) : 0 ≤ S.θ c r ∧ S.θ c r ≤ 1 ∧ r = S.r c + S.θ c r * (S.r (c + 1) - S.r c) := by
  have p := sub_pos.2 (S.r_lt h.1)
  --> p : 0 < S.r (c + 1) - S.r c
  exact ⟨div_nonneg (sub_nonneg.2 h.2.1) p.le, (div_le_one p).2 (by linarith [h.2.2]), by rw [Sp.θ, div_mul_cancel₀ _ p.ne']; /-> ⊢ r = S.r c + (r - S.r c) -/ ring⟩
def Vr : ℕ → ℕ → ℝ := fun c z => S.V (c + z)
def msk (c : ℕ) : ℝ := if c = 0 then 0 else 1
/-- The overlap of a radial function with a piecewise linear one. -/
def mom (φ : ℝ → ℝ) (a : ℕ → ℕ → ℝ) : ℝ := ∑ c ∈ range S.n, msk c * ∫ r in S.r c..S.r (c + 1), S.lin a c r * (r * φ r)
def en (l : ℕ) (φ φ' : ℝ → ℝ) (c : ℕ) (r : ℝ) : ℝ := r ^ 2 * φ' r ^ 2 / 2 + (l * (l + 1) / 2 - Numerics.ZN sp * r + S.lin S.Vr c r * r ^ 2) * φ r ^ 2
end MT.Sp
end
/-! ## The radial problem: Riccati's argument on each cell, and the sweep over the cells -/
noncomputable section
namespace MT
open Finset MeasureTheory intervalIntegral

lemma ftc_le {f G G' : ℝ → ℝ} {a b : ℝ} (h : a ≤ b) (hf : Continuous f) (d : ∀ t, HasDerivAt G (G' t) t)
    (k : ∀ t, a < t → t < b → G' t ≤ f t) : G b - G a ≤ ∫ t in a..b, f t :=
  sub_le_integral_of_hasDeriv_right_of_le h (fun t _ => (d t).continuousAt.continuousWithinAt) (fun t _ => (d t).hasDerivWithinAt)
    hf.integrableOn_Icc fun t ht => k t ht.1 ht.2

lemma cell_ricc {U U' : ℝ → ℝ} (d : ∀ t, HasDerivAt U (U' t) t) (p0 p1 q0 q1 y0 y1 : ℝ) (h0 : 0 < 0.9 + p0) (h1 : 0 < 0.9 + p1)
    (e0 : q0 = 0.9 * p0 / (0.9 + p0)) (e1 : q1 = 0.9 * p1 / (0.9 + p1)) : ∃ G G' : ℝ → ℝ, (∀ t, HasDerivAt G (G' t) t) ∧
    (∀ t, 0 < t → t < 1 → G' t ≤ U' t ^ 2 / 2 + ((1 - t) * p0 + t * p1) * U t ^ 2 - 2 * ((1 - t) * y0 + t * y1) * U t) ∧
    G 1 - G 0 = (U 1 - U 0) ^ 2 / 2 + U 0 ^ 2 * (3 * q0 + q1) / 12 + U 0 * U 1 * (q0 + q1) / 6 + U 1 ^ 2 * (q0 + 3 * q1) / 12
      - (2 * y0 + y1) / 3 * U 0 - (y0 + 2 * y1) / 3 * U 1 - (y0 ^ 2 + y1 ^ 2) / 1.2 := by
  obtain ⟨a, ha⟩ : ∃ a, U 0 = a := ⟨_, rfl⟩
  obtain ⟨b, hb⟩ : ∃ b, U 1 = a + b := ⟨U 1 - a, by ring⟩
  have k : ∀ p q y u i : ℝ, 0 < 0.9 + p → q = 0.9 * p / (0.9 + p) → 0 ≤ p * u ^ 2 - q * i ^ 2 + 1.5 * (u - i) ^ 2 - 2 * y * (u - i) + y ^ 2 / 0.6 := by
    rintro p _ y u i h rfl
    --> p y u i : ℝ;  h : 0 < 0.9 + p
    --> ⊢ 0 ≤ p * u ^ 2 - 0.9 * p / (0.9 + p) * i ^ 2 + 1.5 * (u - i) ^ 2 - 2 * y * (u - i) + y ^ 2 / 0.6
    refine le_of_le_of_eq (b := ((0.9 + p) * u - 0.9 * i) ^ 2 / (0.9 + p) + (0.6 * (u - i) - y) ^ 2 / 0.6) (by positivity) (by field_simp; /-> ⊢ ((0.9 + p) * u - 0.9 * i) ^ 2 * 0.6 + (0.9 + p) * (0.6 * (u - i) - y) ^ 2 = 0.6 * (p * ((0.9 + p) * u ^ 2 - 0.9 * i ^ 2) + (0.9 + p) * (u - i) ^ 2 * 1.5 - (0.9 + p) * (u - i) * y * 2) + (0.9 + p) * y ^ 2 -/ ring)
  have x := fun t : ℝ => (hasDerivAt_id' t).sub_const (1 / 2)
  --> x : ∀ (t : ℝ), HasDerivAt (fun x => x - 1 / 2) 1 t
  have m := fun (n : ℕ) (c t : ℝ) => (hasDerivAt_pow n t).const_mul (c / n)
  --> m : ∀ (n : ℕ) (c t : ℝ), HasDerivAt (fun y => c / ↑n * y ^ n) (c / ↑n * (↑n * t ^ (n - 1))) t
  let c := q0 * a ^ 2 - 2 * y0 * a - y0 ^ 2 / 0.6
  refine ⟨_, _, fun t => (((((m 1 (-b ^ 2 / 2 + c) t).fun_add ((d t).const_mul b)).fun_add (m 2 (q1 * a ^ 2 - 2 * y1 * a - y1 ^ 2 / 0.6 - c + 2 * b * (q0 * a - y0)) t)).fun_add
    (m 3 (q0 * b ^ 2 + 2 * b * ((q1 - q0) * a - y1 + y0)) t)).fun_add (m 4 ((q1 - q0) * b ^ 2) t)).fun_sub
    ((((x t).const_mul 1.5).fun_add (((x t).fun_pow 3).const_mul 6)).fun_mul (((d t).fun_sub (((hasDerivAt_id' t).const_mul b).const_add a)).fun_pow 2)),
    fun t t0 t1 => ?_, ?_⟩
  --> t : ℝ;  t0 : 0 < t;  t1 : t < 1  ⊢ (long)
  · have t2 := sub_pos.2 t1
    --> t2 : 0 < 1 - t  ⊢ (long)
    have A := mul_nonneg t2.le (k p0 q0 y0 (U t) (a + b * t) h0 e0)
    --> A : 0 ≤ (1 - t) * (p0 * U t ^ 2 - q0 * (a + b * t) ^ 2 + 1.5 * (U t - (a + b * t)) ^ 2 - 2 * y0 * (U t - (a + b * t)) + y0 ^ 2 / 0.6)
    --> ⊢ (long)
    have B := mul_nonneg t0.le (k p1 q1 y1 (U t) (a + b * t) h1 e1)
    --> B : 0 ≤ t * (p1 * U t ^ 2 - q1 * (a + b * t) ^ 2 + 1.5 * (U t - (a + b * t)) ^ 2 - 2 * y1 * (U t - (a + b * t)) + y1 ^ 2 / 0.6)
    --> ⊢ (long)
    have C : 0 ≤ (U' t - b + (3 * (t - 1 / 2) + 12 * (t - 1 / 2) ^ 3) * (U t - (a + b * t))) ^ 2 +
      (t - 1 / 2) ^ 2 * (t * (1 - t)) * (108 + 144 * (t - 1 / 2) ^ 2) * (U t - (a + b * t)) ^ 2 := by positivity
    simp only [c]; push_cast; linear_combination A + B + C / 2
  · simp only [ha, hb, c]; push_cast; ring

lemma cell_bound {φ φ' W : ℝ → ℝ} (d : ∀ t, HasDerivAt φ (φ' t) t) (c' : Continuous φ') (cW : Continuous W) {a b : ℝ} (ha : 0 < a) (hab : a < b)
    (p0 p1 q0 q1 y0 y1 : ℝ) (h0 : 0 < 0.9 + p0) (h1 : 0 < 0.9 + p1) (e0 : q0 = 0.9 * p0 / (0.9 + p0)) (e1 : q1 = 0.9 * p1 / (0.9 + p1))
    (hW : ∀ t, 0 < t → t < 1 → ((1 - t) * p0 + t * p1) * (a + (b - a) * t) ^ 2 ≤ (b - a) ^ 2 * W (a + (b - a) * t)) :
    ((1 / 2 + (3 * q0 + q1) / 12) / (b - a) + 1 / (2 * a)) * (a * φ a) ^ 2 + 2 * ((-1 / 2 + (q0 + q1) / 12) / (b - a)) * (a * φ a) * (b * φ b) +
    ((1 / 2 + (q0 + 3 * q1) / 12) / (b - a) - 1 / (2 * b)) * (b * φ b) ^ 2 - (2 * y0 + y1) / 3 * (a * φ a) - (y0 + 2 * y1) / 3 * (b * φ b) - (b - a) * (y0 ^ 2 + y1 ^ 2) / 1.2 ≤
    ∫ r in a..b, r ^ 2 * φ' r ^ 2 / 2 + W r * φ r ^ 2 - 2 / (b - a) * (((1 - (r - a) / (b - a)) * y0 + (r - a) / (b - a) * y1) * (r * φ r)) := by
  obtain ⟨h, hp, rfl⟩ : ∃ h, 0 < h ∧ b = a + h := ⟨b - a, by linarith, by ring⟩
  simp only [add_sub_cancel_left] at hW ⊢
  --> hW : ∀ (t : ℝ), 0 < t → t < 1 → ((1 - t) * p0 + t * p1) * (a + h * t) ^ 2 ≤ h ^ 2 * W (a + h * t)
  --> ⊢ (long)
  have c : Continuous φ := continuous_iff_continuousAt.2 fun t => (d t).continuousAt
  have l := fun t : ℝ => ((hasDerivAt_id' t).const_mul h).const_add a
  --> l : ∀ (t : ℝ), HasDerivAt (fun x => a + h * x) (h * 1) t  ⊢ (long)
  have f : ∀ t, HasDerivAt (fun t => φ (a + h * t)) _ t := fun t => (d (a + h * t)).comp t (l t)
  --> f : ∀ (t : ℝ), HasDerivAt (fun t => φ (a + h * t)) (φ' (a + h * t) * (h * 1)) t  ⊢ (long)
  obtain ⟨G, G', dG, le, eq⟩ := cell_ricc (fun t => (l t).fun_mul (f t)) p0 p1 q0 q1 (h * y0) (h * y1) h0 h1 e0 e1
  --> G G' : ℝ → ℝ;  dG : ∀ (t : ℝ), HasDerivAt G (G' t) t
  --> le : ∀ (t : ℝ), 0 < t → t < 1 → G' t ≤ (h * 1 * φ (a + h * t) + (a + h * t) * (φ' (a + h * t) * (h * 1))) ^ 2 / 2 + ((1 - t) * p0 + t * p1) * ((a + h * t) * φ (a + h * t)) ^ 2 - 2 * ((1 - t) * (h * y0) + t * (h * y1)) * ((a + h * t) * φ (a + h * t))
  --> ⊢ (long)
  have s : ∀ f : ℝ → ℝ, ∫ r in a..a + h, f r = h⁻¹ * ∫ t in (0 : ℝ)..1, h ^ 2 * f (a + h * t) := fun f => by
    --> f : ℝ → ℝ  ⊢ ∫ (r : ℝ) in a..a + h, f r = h⁻¹ * ∫ (t : ℝ) in 0..1, h ^ 2 * f (a + h * t)
    simp [integral_comp_add_mul f hp.ne']; /-> ⊢ ∫ (r : ℝ) in a..a + h, f r = h⁻¹ * (h ^ 2 * (h⁻¹ * ∫ (r : ℝ) in a..a + h, f r)) -/ field_simp
  rw [s]
  refine le_of_eq_of_le ?_ (mul_le_mul_of_nonneg_left (ftc_le zero_le_one (by fun_prop)
    (fun t => (dG t).fun_sub (((l t).fun_mul ((f t).fun_pow 2)).const_mul (h / 2))) fun t t0 t1 => ?_) (inv_pos.2 hp).le)
  · rw [sub_sub_sub_comm (G 1), eq]; simp only [mul_one, mul_zero, add_zero]; field_simp; ring
  --> t : ℝ;  t0 : 0 < t;  t1 : t < 1
  --> ⊢ G' t - h / 2 * (h * 1 * φ (a + h * t) ^ 2 + (a + h * t) * (↑2 * φ (a + h * t) ^ (2 - 1) * (φ' (a + h * t) * (h * 1)))) ≤ h ^ 2 * ((a + h * t) ^ 2 * φ' (a + h * t) ^ 2 / 2 + W (a + h * t) * φ (a + h * t) ^ 2 - 2 / h * (((1 - (a + h * t - a) / h) * y0 + (a + h * t - a) / h * y1) * ((a + h * t) * φ (a + h * t))))
  · have A := le t t0 t1; have B := mul_le_mul_of_nonneg_right (hW t t0 t1) (sq_nonneg (φ (a + h * t)))
    --> A : G' t ≤ (h * 1 * φ (a + h * t) + (a + h * t) * (φ' (a + h * t) * (h * 1))) ^ 2 / 2 + ((1 - t) * p0 + t * p1) * ((a + h * t) * φ (a + h * t)) ^ 2 - 2 * ((1 - t) * (h * y0) + t * (h * y1)) * ((a + h * t) * φ (a + h * t))
    --> B : ((1 - t) * p0 + t * p1) * (a + h * t) ^ 2 * φ (a + h * t) ^ 2 ≤ h ^ 2 * W (a + h * t) * φ (a + h * t) ^ 2
    simp only [add_sub_cancel_left, mul_div_cancel_left₀ _ hp.ne']
    --> ⊢ … ≤ h ^ 2 * (… - 2 / h * (((1 - t) * y0 + t * y1) * ((a + h * t) * φ (a + h * t))))
    rw [mul_sub (h ^ 2), ← mul_assoc (h ^ 2) (2 / h), show h ^ 2 * (2 / h) = 2 * h by field_simp]
    --> ⊢ … ≤ h ^ 2 * (… + W (a + h * t) * φ (a + h * t) ^ 2) - 2 * h * …
    push_cast; /-> ⊢ G' t - h / 2 * (h * 1 * φ (a + h * t) ^ 2 + (a + h * t) * (2 * φ (a + h * t) ^ 1 * (φ' (a + h * t) * (h * 1)))) ≤ … -/ linear_combination A + B

lemma solve_pd (m : ℕ) (G : ℕ → ℕ → ℝ) (h : ∀ x : ℕ → ℝ, ∑ i ∈ range m, x i * ∑ j ∈ range m, G i j * x j = 0 → ∀ i < m, x i = 0) (b : ℕ → ℝ) :
    ∃ x : ℕ → ℝ, ∀ i < m, ∑ j ∈ range m, G i j * x j = b i := by
  let M : Matrix (Fin m) (Fin m) ℝ := .of fun i j => G i j
  have e : ∀ (x : Fin m → ℝ) i (hi : i < m), ∑ j ∈ range m, G i j * (if h : j < m then x ⟨j, h⟩ else 0) = M.mulVecLin x ⟨i, hi⟩ := fun x i hi => by
    --> x : Fin m → ℝ;  i : ℕ;  hi : i < m
    --> ⊢ (∑ j ∈ range m, G i j * if h : j < m then x ⟨j, h⟩ else 0) = M.mulVecLin x ⟨i, hi⟩
    simp [sum_range, M, Matrix.mulVec, dotProduct]
  obtain ⟨x, hx⟩ := LinearMap.injective_iff_surjective.1 ((injective_iff_map_eq_zero M.mulVecLin).2 fun x hx => funext fun i => by
    --> x : Fin m → ℝ;  hx : M.mulVecLin x = 0;  i : Fin m  ⊢ x i = 0 i
    simpa using h (fun j => if h : j < m then x ⟨j, h⟩ else 0) (sum_eq_zero fun i hi => by rw [e x i (mem_range.1 hi), hx]; simp) i i.2) (b ·)
  --> x : Fin m → ℝ;  hx : M.mulVecLin x = fun x => b ↑x
  exact ⟨_, fun i hi => by rw [e x i hi, hx]⟩

namespace Sp
open Numerics
variable {sp : ℕ} (S : Sp sp) {φ φ' : ℝ → ℝ} {l : ℕ}
lemma cell (hZ : 0 ≤ ZN sp) (hl : l < S.L) (d : ∀ t, HasDerivAt φ (φ' t) t) (c' : Continuous φ') {c} (hc : c < S.n) (y : ℕ → ℕ → ℝ) (hy : ∀ z, y 0 z = 0) :
    S.cA l c * (S.r c * φ (S.r c)) ^ 2 + 2 * S.cB l c * (S.r c * φ (S.r c)) * (S.r (c + 1) * φ (S.r (c + 1))) + S.cC l c * (S.r (c + 1) * φ (S.r (c + 1))) ^ 2
    - (2 * y c 0 + y c 1) / 3 * (S.r c * φ (S.r c)) - (y c 0 + 2 * y c 1) / 3 * (S.r (c + 1) * φ (S.r (c + 1))) - S.hh c * (y c 0 ^ 2 + y c 1 ^ 2) / 1.2 ≤
    ∫ r in S.r c..S.r (c + 1), S.en l φ φ' c r - 2 / (S.r (c + 1) - S.r c) * (S.lin y c r * (r * φ r)) := by
  have cφ : Continuous φ := continuous_iff_continuousAt.2 fun t => (d t).continuousAt
  have lt := S.r_lt hc
  --> lt : S.r c < S.r (c + 1)
  by_cases h0 : c = 0
  --> h0 : c = 0
  · subst h0
    --> hc : 0 < S.n;  lt : S.r 0 < S.r (0 + 1)
    --> ⊢ S.cA l 0 * (S.r 0 * φ (S.r 0)) ^ 2 + 2 * S.cB l 0 * (S.r 0 * φ (S.r 0)) * (S.r (0 + 1) * φ (S.r (0 + 1))) + S.cC l 0 * (S.r (0 + 1) * φ (S.r (0 + 1))) ^ 2 - (2 * y 0 0 + y 0 1) / 3 * (S.r 0 * φ (S.r 0)) - (y 0 0 + 2 * y 0 1) / 3 * (S.r (0 + 1) * φ (S.r (0 + 1))) - S.hh 0 * (y 0 0 ^ 2 + y 0 1 ^ 2) / 1.2 ≤ ∫ (r : ℝ) in S.r 0..S.r (0 + 1), S.en l φ φ' 0 r - 2 / (S.r (0 + 1) - S.r 0) * (S.lin y 0 r * (r * φ r))
    refine le_of_eq_of_le ?_ (ftc_le lt.le (by unfold en; fun_prop) (fun t => (((hasDerivAt_id' t).fun_mul (d t)).fun_pow 2).const_mul (-(ZN sp + 1) / 2)) fun t t0 t1 => ?_)
    --> ⊢ … = -(ZN sp + 1) / 2 * (S.r (0 + 1) * φ (S.r (0 + 1))) ^ 2 - -(ZN sp + 1) / 2 * (S.r 0 * φ (S.r 0)) ^ 2
    · simp [hy, S.r0, S.cC_eq]
    --> t : ℝ;  t0 : S.r 0 < t;  t1 : t < S.r (0 + 1)
    --> ⊢ -(ZN sp + 1) / 2 * (↑2 * (t * φ t) ^ (2 - 1) * (1 * φ t + t * φ' t)) ≤ S.en l φ φ' 0 t - 2 / (S.r (0 + 1) - S.r 0) * (S.lin y 0 t * (t * φ t))
    obtain ⟨a, b, -⟩ := In.θ ⟨hc, t0.le, t1⟩
    --> a : 0 ≤ S.θ 0 t;  b : S.θ 0 t ≤ 1
    rw [S.r0] at t0
    --> t0 : 0 < t
    have k : S.r 1 * ((ZN sp + 1) ^ 2 / 2 - S.lin S.Vr 0 t) ≤ 1 := by
      simp only [lin, Vr, zero_add]; /-> ⊢ S.r 1 * ((ZN sp + 1) ^ 2 / 2 - ((1 - S.θ 0 t) * S.V 0 + S.θ 0 t * S.V 1)) ≤ 1 -/ nlinarith [S.f4.1 0 (by omega), S.f4.1 1 (by omega)]
    have k2 : t * ((ZN sp + 1) ^ 2 / 2 - S.lin S.Vr 0 t) ≤ 1 := by
      rcases le_total 0 ((ZN sp + 1) ^ 2 / 2 - S.lin S.Vr 0 t) with h | h <;> nlinarith
    have A := mul_le_mul_of_nonneg_left k2 (by positivity : 0 ≤ t * φ t ^ 2)
    --> A : t * φ t ^ 2 * (t * ((ZN sp + 1) ^ 2 / 2 - S.lin S.Vr 0 t)) ≤ t * φ t ^ 2 * 1
    have B : 0 ≤ t ^ 2 * (φ' t + (ZN sp + 1) * φ t) ^ 2 + l * (l + 1) * φ t ^ 2 := by positivity
    rw [show S.lin y 0 t = 0 by simp [lin, hy], en]; push_cast; /-> ⊢ -(ZN sp + 1) / 2 * (2 * (t * φ t) ^ 1 * (1 * φ t + t * φ' t)) ≤ t ^ 2 * φ' t ^ 2 / 2 + (↑l * (↑l + 1) / 2 - ZN sp * t + S.lin S.Vr 0 t * t ^ 2) * φ t ^ 2 - 2 / (S.r 1 - S.r 0) * (0 * (t * φ t)) -/ linear_combination A + B / 2
  --> h0 : ¬c = 0
  have pa : 0 < S.r c := S.r1.trans_le (S.r_le (by omega) hc.le)
  have P := fun z hz => ((S.f5 l hl).1 c hc z hz).resolve_left h0
  --> P : ∀ z < 2, 0 < 0.9 + S.pot l c z
  simp only [S.cA_eq, S.cB_eq, S.cC_eq, S.hh_eq, if_neg h0, if_neg hc.ne]
  refine cell_bound (W := fun r => l * (l + 1) / 2 - ZN sp * r + S.lin S.Vr c r * r ^ 2) d c' (by fun_prop) pa lt _ _ _ _ _ _ (P 0 (by omega)) (P 1 (by omega))
    (by rw [S.q_eq, if_neg h0]) (by rw [S.q_eq, if_neg h0]) fun t t0 t1 => ?_
  --> t : ℝ;  t0 : 0 < t;  t1 : t < 1
  --> ⊢ ((1 - t) * S.pot l c 0 + t * S.pot l c 1) * (S.r c + (S.r (c + 1) - S.r c) * t) ^ 2 ≤ (S.r (c + 1) - S.r c) ^ 2 * (↑l * (↑l + 1) / 2 - ZN sp * (S.r c + (S.r (c + 1) - S.r c) * t) + S.lin S.Vr c (S.r c + (S.r (c + 1) - S.r c) * t) * (S.r c + (S.r (c + 1) - S.r c) * t) ^ 2)
  simp only [S.pot_eq, lin, θ, Vr, add_zero, add_sub_cancel_left, mul_div_cancel_left₀ _ (sub_pos.2 lt).ne']
  generalize S.r c = a at *; generalize S.r (c + 1) = b at *
  --> a : ℝ;  pa : 0 < a;  b : ℝ;  lt : a < b
  --> ⊢ ((1 - t) * ((b - a) ^ 2 * (↑l * (↑l + 1) / 2 * ((3 * ((a + b) / 2) - 2 * a) / ((a + b) / 2) ^ 3) - ZN sp / a + S.V c)) + t * ((b - a) ^ 2 * (↑l * (↑l + 1) / 2 * ((3 * ((a + b) / 2) - 2 * b) / ((a + b) / 2) ^ 3) - ZN sp / b + S.V (c + 1)))) * (a + (b - a) * t) ^ 2 ≤ (b - a) ^ 2 * (↑l * (↑l + 1) / 2 - ZN sp * (a + (b - a) * t) + ((1 - t) * S.V c + t * S.V (c + 1)) * (a + (b - a) * t) ^ 2)
  have pb := pa.trans lt; have ph := sub_pos.2 lt; have t2 := sub_pos.2 t1
  --> pb : 0 < b;  ph : 0 < b - a;  t2 : 0 < 1 - t
  rw [← sub_nonneg]
  --> ⊢ 0 ≤ … - ((1 - t) * ((b - a) ^ 2 * (↑l * (↑l + 1) / 2 * ((3 * ((a + b) / 2) - 2 * a) / ((a + b) / 2) ^ 3) - ZN sp / a + S.V c)) + t * ((b - a) ^ 2 * (↑l * (↑l + 1) / 2 * ((3 * ((a + b) / 2) - 2 * b) / ((a + b) / 2) ^ 3) - ZN sp / b + S.V (c + 1)))) * (a + (b - a) * t) ^ 2
  refine le_of_le_of_eq (b := (b - a) ^ 4 * (l * (l + 1) / 2 * (t - 1 / 2) ^ 2 * ((a + b) / 2 + 2 * (a + (b - a) * t)) / ((a + b) / 2) ^ 3 +
    ZN sp * (a + (b - a) * t) * t * (1 - t) / (a * b))) (by positivity) (by field_simp; ring)

lemma radial (hZ : 0 ≤ ZN sp) (hl : l < S.L) (d : ∀ t, HasDerivAt φ (φ' t) t) (c' : Continuous φ') :
    0 ≤ ∑ c ∈ range S.n, (∫ r in S.r c..S.r (c + 1), S.en l φ φ' c r) + rob sp * (Rs sp * φ (Rs sp)) ^ 2 +
      ∑ a ∈ range S.nb, S.mom φ (st (S.e a)) * S.mom φ (S.dr l a) := by
  have cφ : Continuous φ := continuous_iff_continuousAt.2 fun t => (d t).continuousAt
  obtain ⟨-, Dp, psd⟩ := S.f5 l hl
  --> Dp : ∀ c_ < S.n + 1, 0 < S.D l c_
  --> psd : Numerics.psd (2 * S.nb + S.nD) fun i_ j_ => S.G l i_ j_ + ∑ a_ ∈ range S.nb, S.G l a_ i_ * S.G l (S.nb + a_) j_ - 1000 * ∑ t_ ∈ range S.nD, S.G l (2 * S.nb + t_) i_ * S.G l (2 * S.nb + t_) j_
  obtain ⟨u, hu⟩ : ∃ u : ℕ → ℝ, ∀ c, S.r c * φ (S.r c) = u c := ⟨_, fun _ => rfl⟩
  set R := range (2 * S.nb + S.nD) with hR
  have quad : ∀ x : ℕ → ℝ, ∑ i ∈ R, x i * ∑ j ∈ R, S.G l i j * x j = ∑ c ∈ range (S.n + 1), S.iD l c * (∑ a ∈ R, x a * S.T l a c) ^ 2 +
      ∑ c ∈ range S.n, S.hh c * ((∑ a ∈ R, x a * S.y l a c 0) ^ 2 + (∑ a ∈ R, x a * S.y l a c 1) ^ 2) / 1.2 + ∑ a ∈ R, 0.00000000000001 * x a ^ 2 := fun x => by
    --> x : ℕ → ℝ
    --> ⊢ ∑ i ∈ R, x i * ∑ j ∈ R, S.G l i j * x j = ∑ c ∈ range (S.n + 1), S.iD l c * (∑ a ∈ R, x a * S.T l a c) ^ 2 + ∑ c ∈ range S.n, S.hh c * ((∑ a ∈ R, x a * S.y l a c 0) ^ 2 + (∑ a ∈ R, x a * S.y l a c 1) ^ 2) / 1.2 + ∑ a ∈ R, 1e-14 * x a ^ 2
    have g : ∀ a b, S.G l a b = ∑ c ∈ range (S.n + 1), S.iD l c * (S.T l a c * S.T l b c) + (∑ c ∈ range S.n, S.hh c * (S.y l a c 0 * S.y l b c 0 + S.y l a c 1 * S.y l b c 1)) / 1.2 +
        if a = b then 0.00000000000001 else 0 := fun a b => by
      --> a b : ℕ
      --> ⊢ S.G l a b = ∑ c ∈ range (S.n + 1), S.iD l c * (S.T l a c * S.T l b c) + (∑ c ∈ range S.n, S.hh c * (S.y l a c 0 * S.y l b c 0 + S.y l a c 1 * S.y l b c 1)) / 1.2 + if a = b then 1e-14 else 0
      rw [S.G_eq]; by_cases h : a < b
      --> h : a < b  ⊢ (if a < b then S.G0 l b a else S.G0 l a b) = …
      · rw [if_pos h, S.G0_eq, if_neg (by omega)]; /-> ⊢ (∑ c_ ∈ range (S.n + 1), S.iD l c_ * (S.T l b c_ * S.T l a c_) + (∑ c_ ∈ range S.n, S.hh c_ * (S.y l b c_ 0 * S.y l a c_ 0 + S.y l b c_ 1 * S.y l a c_ 1)) / 1.2 + if b = a then 1e-14 else 0) = … -/ simp only [mul_comm, eq_comm]
      --> h : ¬a < b  ⊢ (if a < b then S.G0 l b a else S.G0 l a b) = …
      · rw [if_neg h, S.G0_eq, if_neg h]
    simp only [g, add_mul _ _ (x _), sum_add_distrib, mul_add (x _)]
    --> ⊢ ∑ x_1 ∈ R, x x_1 * ∑ x_2 ∈ R, (∑ c ∈ range (S.n + 1), S.iD l c * (S.T l x_1 c * S.T l x_2 c)) * x x_2 + ∑ x_1 ∈ R, x x_1 * ∑ x_2 ∈ R, (∑ c ∈ range S.n, S.hh c * (S.y l x_1 c 0 * S.y l x_2 c 0 + S.y l x_1 c 1 * S.y l x_2 c 1)) / 1.2 * x x_2 + ∑ x_1 ∈ R, x x_1 * ∑ x_2 ∈ R, (if x_1 = x_2 then 1e-14 else 0) * x x_2 = …
    congr 1; congr 1
    --> ⊢ ∑ x_1 ∈ R, x x_1 * ∑ x_2 ∈ R, (∑ c ∈ range (S.n + 1), S.iD l c * (S.T l x_1 c * S.T l x_2 c)) * x x_2 = ∑ c ∈ range (S.n + 1), S.iD l c * (∑ a ∈ R, x a * S.T l a c) ^ 2
    iterate 2
      simp only [sq, sum_div, sum_mul]; simp only [mul_sum, ← sum_add_distrib, sum_div]
      symm; rw [sum_comm]; refine sum_congr rfl fun _ _ => ?_
      rw [sum_comm]; exact sum_congr rfl fun _ _ => sum_congr rfl fun _ _ => by ring
    --> ⊢ ∑ x_1 ∈ R, x x_1 * ∑ x_2 ∈ R, (if x_1 = x_2 then 1e-14 else 0) * x x_2 = ∑ a ∈ R, 1e-14 * x a ^ 2
    exact sum_congr rfl fun i hi => by simp [hi]; /-> i : ℕ;  hi : i ∈ R  ⊢ x i * (1e-14 * x i) = 1e-14 * x i ^ 2 -/ ring
  let Mo : (ℕ → ℕ → ℝ) → ℕ → ℝ := fun y c => (∫ r in S.r c..S.r (c + 1), S.lin y c r * (r * φ r)) / (S.r (c + 1) - S.r c)
  let pt : ℕ → ℕ → ℝ := fun a c => if 2 * S.nb ≤ a ∧ c = S.node (a - 2 * S.nb) then 1 else 0
  obtain ⟨x, hx⟩ := solve_pd (2 * S.nb + S.nD) (S.G l) (fun x h i hi => by
    --> x : ℕ → ℝ
    --> h : ∑ i ∈ range (2 * S.nb + S.nD), x i * ∑ j ∈ range (2 * S.nb + S.nD), S.G l i j * x j = 0;  i : ℕ
    --> hi : i < 2 * S.nb + S.nD  ⊢ x i = 0
    rw [quad] at h
    --> h : ∑ c ∈ range (S.n + 1), S.iD l c * (∑ a ∈ R, x a * S.T l a c) ^ 2 + ∑ c ∈ range S.n, S.hh c * ((∑ a ∈ R, x a * S.y l a c 0) ^ 2 + (∑ a ∈ R, x a * S.y l a c 1) ^ 2) / 1.2 + ∑ a ∈ R, 1e-14 * x a ^ 2 = 0
    have := ((add_eq_zero_iff_of_nonneg (add_nonneg (sum_nonneg fun c hc => by have := Dp c (mem_range.1 hc); rw [S.iD_eq]; /-> c : ℕ;  hc : c ∈ range (S.n + 1);  this : 0 < S.D l c  ⊢ 0 ≤ 1 / S.D l c * (∑ a ∈ R, x a * S.T l a c) ^ 2 -/ positivity)
      (sum_nonneg fun c hc => by have := sub_pos.2 (S.r_lt (mem_range.1 hc)); rw [S.hh_eq]; positivity)) (by positivity)).1 h).2
    --> this : ∑ a ∈ R, 1e-14 * x a ^ 2 = 0
    have := (sum_eq_zero_iff_of_nonneg fun _ _ => by positivity).1 this i (mem_range.2 hi)
    --> this : 1e-14 * x i ^ 2 = 0
    norm_num at this; exact this) fun a => ∑ c ∈ range S.n, Mo (S.y l a) c + ∑ c ∈ range (S.n + 1), pt a c * u c
  --> x : ℕ → ℝ
  --> hx : ∀ i < 2 * S.nb + S.nD, ∑ j ∈ range (2 * S.nb + S.nD), S.G l i j * x j = ∑ c ∈ range S.n, Mo (S.y l i) c + ∑ c ∈ range (S.n + 1), pt i c * u c
  have q := quad x
  --> q : ∑ i ∈ R, x i * ∑ j ∈ R, S.G l i j * x j = ∑ c ∈ range (S.n + 1), S.iD l c * (∑ a ∈ R, x a * S.T l a c) ^ 2 + ∑ c ∈ range S.n, S.hh c * ((∑ a ∈ R, x a * S.y l a c 0) ^ 2 + (∑ a ∈ R, x a * S.y l a c 1) ^ 2) / 1.2 + ∑ a ∈ R, 1e-14 * x a ^ 2
  obtain ⟨y, hy⟩ : ∃ y : ℕ → ℕ → ℝ, ∀ c z, ∑ a ∈ R, x a * S.y l a c z = y c z := ⟨_, fun _ _ => rfl⟩
  obtain ⟨t, ht⟩ : ∃ t : ℕ → ℝ, ∀ c, ∑ a ∈ R, x a * S.T l a c = t c := ⟨_, fun _ => rfl⟩
  obtain ⟨p, hp⟩ : ∃ p : ℕ → ℝ, ∀ c, ∑ a ∈ R, x a * pt a c = p c := ⟨_, fun _ => rfl⟩
  obtain ⟨K, hK⟩ : ∃ K : ℕ → ℝ, ∀ c, (∑ t ∈ range S.nD, if c = S.node t then 1000 else 0) = K c := ⟨_, fun _ => rfl⟩
  have te : ∀ c, t c = (if c = S.n then 0 else (2 * y c 0 + y c 1) / 6) + p c + if c = 0 then 0 else (y (c - 1) 0 + 2 * y (c - 1) 1) / 6 - S.cB l (c - 1) / S.D l (c - 1) * t (c - 1) := fun c => by
    --> c : ℕ
    --> ⊢ t c = (if c = S.n then 0 else (2 * y c 0 + y c 1) / 6) + p c + if c = 0 then 0 else (y (c - 1) 0 + 2 * y (c - 1) 1) / 6 - S.cB l (c - 1) / S.D l (c - 1) * t (c - 1)
    rw [← ht c]; simp only [S.T_eq l _ c]
    --> ⊢ ∑ x_1 ∈ R, x x_1 * (((if c = S.n then 0 else (2 * S.y l x_1 c 0 + S.y l x_1 c 1) / 6) + if 2 * S.nb ≤ x_1 ∧ c = S.node (x_1 - 2 * S.nb) then 1 else 0) + if c = 0 then 0 else (S.y l x_1 (c - 1) 0 + 2 * S.y l x_1 (c - 1) 1) / 6 - S.cB l (c - 1) / S.D l (c - 1) * S.T l x_1 (c - 1)) = …
    split_ifs <;> simp only [← hy, ← hp, ← ht, pt, add_zero, zero_add, mul_sum, ← sum_add_distrib, sum_div, ← sum_sub_distrib] <;> exact sum_congr rfl fun _ _ => by ring
  have De := S.D_eq l; simp only [hK] at De
  --> De : ∀ (c_ : ℕ), S.D l c_ = S.cA l c_ + K c_ + if c_ = 0 then 0 else S.cC l (c_ - 1) - S.cB l (c_ - 1) ^ 2 / S.D l (c_ - 1)
  have sq' : ∀ c ≤ S.n, ∀ z, 0 ≤ S.D l c * z ^ 2 - 2 * t c * z + S.iD l c * t c ^ 2 := fun c hc z => by
    --> c : ℕ;  hc : c ≤ S.n;  z : ℝ  ⊢ 0 ≤ S.D l c * z ^ 2 - 2 * t c * z + S.iD l c * t c ^ 2
    have := Dp c (by omega)
    --> this : 0 < S.D l c
    exact le_of_le_of_eq (b := (S.D l c * z - t c) ^ 2 / S.D l c) (by positivity) (by rw [S.iD_eq]; field_simp; /-> ⊢ (S.D l c * z - t c) ^ 2 = S.D l c * z * (S.D l c * z - t c * 2) + t c ^ 2 -/ ring)
  have sweep : ∀ m ≤ S.n, (S.D l m - S.cA l m - K m) * u m ^ 2 - 2 * (t m - p m - if m = S.n then 0 else (2 * y m 0 + y m 1) / 6) * u m ≤
      ∑ c ∈ range m, ((∫ r in S.r c..S.r (c + 1), S.en l φ φ' c r) - 2 * Mo y c + K c * u c ^ 2 - 2 * (p c * u c) + S.iD l c * t c ^ 2 + S.hh c * (y c 0 ^ 2 + y c 1 ^ 2) / 1.2) := by
    intro m hm; induction m with
    --> hm : 0 ≤ S.n
    --> ⊢ (S.D l 0 - S.cA l 0 - K 0) * u 0 ^ 2 - 2 * (t 0 - p 0 - if 0 = S.n then 0 else (2 * y 0 0 + y 0 1) / 6) * u 0 ≤ ∑ c ∈ range 0, …
    | zero => rw [De, te]; /-> ⊢ ((S.cA l 0 + K 0 + if 0 = 0 then 0 else S.cC l (0 - 1) - S.cB l (0 - 1) ^ 2 / S.D l (0 - 1)) - S.cA l 0 - K 0) * u 0 ^ 2 - 2 * (((if 0 = S.n then 0 else (2 * y 0 0 + y 0 1) / 6) + p 0 + if 0 = 0 then 0 else (y (0 - 1) 0 + 2 * y (0 - 1) 1) / 6 - S.cB l (0 - 1) / S.D l (0 - 1) * t (0 - 1)) - p 0 - …) * u 0 ≤ … -/ simp
    | succ m ih =>
      --> m : ℕ
      --> ih : m ≤ S.n → (S.D l m - S.cA l m - K m) * u m ^ 2 - 2 * (t m - p m - if m = S.n then 0 else (2 * y m 0 + y m 1) / 6) * u m ≤ ∑ c ∈ range m, ((∫ (r : ℝ) in S.r c..S.r (c + 1), S.en l φ φ' c r) - 2 * Mo y c + K c * u c ^ 2 - 2 * (p c * u c) + S.iD l c * t c ^ 2 + S.hh c * (y c 0 ^ 2 + y c 1 ^ 2) / 1.2)
      --> hm : m + 1 ≤ S.n
      --> ⊢ (S.D l (m + 1) - S.cA l (m + 1) - K (m + 1)) * u (m + 1) ^ 2 - 2 * (t (m + 1) - p (m + 1) - if m + 1 = S.n then 0 else (2 * y (m + 1) 0 + y (m + 1) 1) / 6) * u (m + 1) ≤ ∑ c ∈ range (m + 1), …
      have A := S.cell hZ hl d c' hm y fun z => by simp [← hy, S.y_eq, S.eh_eq, S.d_eq, S.hh_eq]
      --> A : S.cA l m * (S.r m * φ (S.r m)) ^ 2 + 2 * S.cB l m * (S.r m * φ (S.r m)) * (S.r (m + 1) * φ (S.r (m + 1))) + S.cC l m * (S.r (m + 1) * φ (S.r (m + 1))) ^ 2 - (2 * y m 0 + y m 1) / 3 * (S.r m * φ (S.r m)) - (y m 0 + 2 * y m 1) / 3 * (S.r (m + 1) * φ (S.r (m + 1))) - S.hh m * (y m 0 ^ 2 + y m 1 ^ 2) / 1.2 ≤ ∫ (r : ℝ) in S.r m..S.r (m + 1), S.en l φ φ' m r - 2 / (S.r (m + 1) - S.r m) * (S.lin y m r * (r * φ r))
      rw [intervalIntegral.integral_sub (Continuous.intervalIntegrable (by unfold en; fun_prop) _ _) (Continuous.intervalIntegrable (by fun_prop) _ _), intervalIntegral.integral_const_mul, hu, hu] at A
      --> A : S.cA l m * u m ^ 2 + 2 * S.cB l m * u m * u (m + 1) + S.cC l m * u (m + 1) ^ 2 - (2 * y m 0 + y m 1) / 3 * u m - (y m 0 + 2 * y m 1) / 3 * u (m + 1) - … ≤ (∫ (x : ℝ) in S.r m..S.r (m + 1), S.en l φ φ' m x) - 2 / (S.r (m + 1) - S.r m) * ∫ (x : ℝ) in S.r m..S.r (m + 1), S.lin y m x * (x * φ x)
      rw [sum_range_succ, De, te, if_neg m.succ_ne_zero, if_neg m.succ_ne_zero, Nat.add_sub_cancel]
      have e : Mo y m = _ / _ := rfl
      --> e : Mo y m = (∫ (r : ℝ) in S.r m..S.r (m + 1), S.lin y m r * (r * φ r)) / (S.r (m + 1) - S.r m)
      --> ⊢ (long)
      rw [if_neg (by omega)] at ih
      --> ih : m ≤ S.n → … - 2 * (t m - p m - (2 * y m 0 + y m 1) / 6) * u m ≤ …  ⊢ (long)
      linear_combination A + ih (by omega) + sq' m (by omega) (u m + S.cB l m / S.D l m * u (m + 1)) + 2 * e +
        (2 * u m + S.cB l m / S.D l m * u (m + 1)) * S.cB l m * u (m + 1) * mul_inv_cancel₀ (Dp m (by omega)).ne'
  have sw := sweep _ le_rfl
  --> sw : (S.D l S.n - S.cA l S.n - K S.n) * u S.n ^ 2 - 2 * (t S.n - p S.n - if S.n = S.n then 0 else (2 * y S.n 0 + y S.n 1) / 6) * u S.n ≤ ∑ c ∈ range S.n, ((∫ (r : ℝ) in S.r c..S.r (c + 1), S.en l φ φ' c r) - 2 * Mo y c + K c * u c ^ 2 - 2 * (p c * u c) + S.iD l c * t c ^ 2 + S.hh c * (y c 0 ^ 2 + y c 1 ^ 2) / 1.2)
  simp only [if_true, S.cA_eq, sum_add_distrib, sum_sub_distrib, ← mul_sum] at sw
  --> sw : (S.D l S.n - rob sp - K S.n) * u S.n ^ 2 - 2 * (t S.n - p S.n - 0) * u S.n ≤ (∑ x ∈ range S.n, ∫ (r : ℝ) in S.r x..S.r (x + 1), S.en l φ φ' x r) - 2 * ∑ i ∈ range S.n, Mo y i + ∑ x ∈ range S.n, K x * u x ^ 2 - 2 * ∑ i ∈ range S.n, p i * u i + ∑ x ∈ range S.n, S.iD l x * t x ^ 2 + ∑ x ∈ range S.n, S.hh x * (y x 0 ^ 2 + y x 1 ^ 2) / 1.2
  have q2 : ∑ i ∈ R, x i * ∑ j ∈ R, S.G l i j * x j = ∑ c ∈ range S.n, Mo y c + ∑ c ∈ range (S.n + 1), p c * u c := by
    rw [sum_congr rfl fun i hi => by rw [hx i (mem_range.1 hi)]]
    --> ⊢ ∑ i ∈ R, x i * (∑ c ∈ range S.n, Mo (S.y l i) c + ∑ c ∈ range (S.n + 1), pt i c * u c) = …
    simp only [mul_add (x _), sum_add_distrib, mul_sum]
    --> ⊢ ∑ x_1 ∈ R, ∑ i ∈ range S.n, x x_1 * Mo (S.y l x_1) i + ∑ x_1 ∈ R, ∑ i ∈ range (S.n + 1), x x_1 * (pt x_1 i * u i) = …
    congr 1 <;> rw [sum_comm] <;> refine sum_congr rfl fun c _ => ?_
    --> c : ℕ;  x✝ : c ∈ range S.n  ⊢ ∑ x_1 ∈ R, x x_1 * Mo (S.y l x_1) c = Mo y c
    · simp only [Mo, mul_div_assoc', ← sum_div, ← intervalIntegral.integral_const_mul]
      --> ⊢ (∑ i ∈ R, ∫ (x_1 : ℝ) in S.r c..S.r (c + 1), x i * (S.lin (S.y l i) c x_1 * (x_1 * φ x_1))) / (S.r (c + 1) - S.r c) = (∫ (r : ℝ) in S.r c..S.r (c + 1), S.lin y c r * (r * φ r)) / (S.r (c + 1) - S.r c)
      rw [← intervalIntegral.integral_finset_sum fun _ _ => Continuous.intervalIntegrable (by fun_prop) _ _]
      --> ⊢ (∫ (x_1 : ℝ) in S.r c..S.r (c + 1), ∑ i ∈ R, …) / (S.r (c + 1) - S.r c) = …
      congr 2; ext r; simp only [lin, ← hy, mul_sum, ← sum_add_distrib, sum_mul]; /-> r : ℝ  ⊢ ∑ i ∈ R, x i * (((1 - S.θ c r) * S.y l i c 0 + S.θ c r * S.y l i c 1) * (r * φ r)) = ∑ i ∈ R, ((1 - S.θ c r) * (x i * S.y l i c 0) + S.θ c r * (x i * S.y l i c 1)) * (r * φ r) -/ exact sum_congr rfl fun _ _ => by ring
    --> c : ℕ;  x✝ : c ∈ range (S.n + 1)  ⊢ ∑ x_1 ∈ R, x x_1 * (pt x_1 c * u c) = p c * u c
    · simp only [← hp, sum_mul, mul_assoc]
  have mo : ∀ y a : ℕ → ℕ → ℝ, (∀ c z, y c z = S.hh c * a c z) → ∑ c ∈ range S.n, Mo y c = S.mom φ a := fun y a h => sum_congr rfl fun c hc => by
    --> hy : ∀ (c z : ℕ), ∑ a ∈ R, x a * S.y l a c z = y✝ c z
    --> te : ∀ (c : ℕ), t c = (if c = S.n then 0 else (2 * y✝ c 0 + y✝ c 1) / 6) + p c + if c = 0 then 0 else (y✝ (c - 1) 0 + 2 * y✝ (c - 1) 1) / 6 - …
    --> sweep : ∀ m ≤ S.n, … - 2 * (t m - p m - if m = S.n then 0 else (2 * y✝ m 0 + y✝ m 1) / 6) * u m ≤ ∑ c ∈ range m, (… - 2 * Mo y✝ c + K c * u c ^ 2 - 2 * (p c * u c) + S.iD l c * t c ^ 2 + S.hh c * (y✝ c 0 ^ 2 + y✝ c 1 ^ 2) / 1.2)
    --> sw : … ≤ … - 2 * ∑ i ∈ range S.n, Mo y✝ i + ∑ x ∈ range S.n, K x * u x ^ 2 - 2 * ∑ i ∈ range S.n, p i * u i + ∑ x ∈ range S.n, S.iD l x * t x ^ 2 + ∑ x ∈ range S.n, S.hh x * (y✝ x 0 ^ 2 + y✝ x 1 ^ 2) / 1.2
    --> q2 : ∑ i ∈ R, x i * ∑ j ∈ R, S.G l i j * x j = ∑ c ∈ range S.n, Mo y✝ c + ∑ c ∈ range (S.n + 1), p c * u c
    --> a : ℕ → ℕ → ℝ;  h : ∀ (c z : ℕ), y c z = S.hh c * a c z;  c : ℕ;  hc : c ∈ range S.n
    --> ⊢ Mo y c = msk c * ∫ (r : ℝ) in S.r c..S.r (c + 1), S.lin a c r * (r * φ r)
    have := sub_pos.2 (S.r_lt (mem_range.1 hc))
    --> this : 0 < S.r (c + 1) - S.r c
    simp only [Mo, ← intervalIntegral.integral_const_mul, ← intervalIntegral.integral_div]
    --> ⊢ ∫ (x : ℝ) in S.r c..S.r (c + 1), S.lin y c x * (x * φ x) / (S.r (c + 1) - S.r c) = ∫ (x : ℝ) in S.r c..S.r (c + 1), msk c * (S.lin a c x * (x * φ x))
    congr 1; ext r; simp only [lin, h, S.hh_eq, msk]; split_ifs; simp; /-> r : ℝ;  h✝ : ¬c = 0  ⊢ ((1 - S.θ c r) * ((S.r (c + 1) - S.r c) * a c 0) + S.θ c r * ((S.r (c + 1) - S.r c) * a c 1)) * (r * φ r) / (S.r (c + 1) - S.r c) = 1 * (((1 - S.θ c r) * a c 0 + S.θ c r * a c 1) * (r * φ r)) -/ field_simp
  have pr : ∀ (m : ℕ) (f g : ℕ → ℕ), ∑ i ∈ R, ∑ j ∈ R, x i * (∑ a ∈ range m, S.G l (f a) i * S.G l (g a) j) * x j =
      ∑ a ∈ range m, (∑ j ∈ R, S.G l (f a) j * x j) * ∑ j ∈ R, S.G l (g a) j * x j := fun m f g => by
    --> m : ℕ;  f g : ℕ → ℕ
    --> ⊢ ∑ i ∈ R, ∑ j ∈ R, (x i * ∑ a ∈ range m, S.G l (f a) i * S.G l (g a) j) * x j = ∑ a ∈ range m, (∑ j ∈ R, S.G l (f a) j * x j) * ∑ j ∈ R, S.G l (g a) j * x j
    simp only [sum_mul_sum]; simp only [mul_sum, sum_mul]
    --> ⊢ ∑ x_1 ∈ R, ∑ x_2 ∈ R, ∑ i ∈ range m, x x_1 * (S.G l (f i) x_1 * S.G l (g i) x_2) * x x_2 = ∑ x_1 ∈ range m, ∑ i ∈ R, ∑ j ∈ R, S.G l (f x_1) i * x i * (S.G l (g x_1) j * x j)
    symm; rw [sum_comm]; refine sum_congr rfl fun _ _ => ?_
    --> x✝ : x✝¹ ∈ R
    --> ⊢ ∑ x_1 ∈ range m, ∑ j ∈ R, S.G l (f x_1) x✝¹ * x x✝¹ * (S.G l (g x_1) j * x j) = ∑ x_1 ∈ R, ∑ i ∈ range m, x x✝¹ * (S.G l (f i) x✝¹ * S.G l (g i) x_1) * x x_1
    rw [sum_comm]; /-> ⊢ ∑ y ∈ R, ∑ x_1 ∈ range m, S.G l (f x_1) x✝¹ * x x✝¹ * (S.G l (g x_1) y * x y) = … -/ exact sum_congr rfl fun _ _ => sum_congr rfl fun _ _ => by ring
  have p1 := (pr S.nb (·) (S.nb + ·)).trans (sum_congr rfl (g := fun a => S.mom φ (st (S.e a)) * S.mom φ (S.dr l a)) fun a ha => by
    --> a : ℕ;  ha : a ∈ range S.nb
    --> ⊢ (∑ j ∈ R, S.G l a j * x j) * ∑ j ∈ R, S.G l (S.nb + a) j * x j = S.mom φ (st (S.e a)) * S.mom φ (S.dr l a)
    rw [mem_range] at ha
    --> ha : a < S.nb
    rw [hx _ (by omega), hx _ (by omega), mo _ (st (S.e a)) fun c z => by simp [S.y_eq, ha, S.eh_eq, st], mo _ (S.dr l a) fun c z => by
      --> c z : ℕ  ⊢ S.y l (S.nb + a) c z = S.hh c * S.dr l a c z
      rw [S.y_eq, if_neg (by omega), if_pos (by omega), S.d_eq]; /-> ⊢ S.hh c * ((if l < S.lu then ∑ j_ ∈ range S.ns, S.uc l j_ (S.nb + a - S.nb) * S.Y l c z j_ else 0) + ∑ j_ ∈ range S.ns, S.vc l j_ (S.nb + a - S.nb) * S.Z l c z j_ + ∑ i_ ∈ range S.nS, S.sc l i_ (S.nb + a - S.nb) * S.s l c i_) = S.hh c * S.dr l a c z -/ by_cases h : l < S.lu <;> simp [dr, S.ug_eq, h]]
    --> ⊢ (S.mom φ (st (S.e a)) + ∑ c ∈ range (S.n + 1), pt a c * u c) * (S.mom φ (S.dr l a) + ∑ c ∈ range (S.n + 1), pt (S.nb + a) c * u c) = …
    simp only [pt, show ¬2 * S.nb ≤ a by omega, show ¬2 * S.nb ≤ S.nb + a by omega]; /-> ⊢ (S.mom φ (st (S.e a)) + ∑ x ∈ range (S.n + 1), (if False ∧ x = S.node (a - 2 * S.nb) then 1 else 0) * u x) * (S.mom φ (S.dr l a) + ∑ x ∈ range (S.n + 1), (if False ∧ x = S.node (S.nb + a - 2 * S.nb) then 1 else 0) * u x) = … -/ simp)
  --> p1 : ∑ i ∈ R, ∑ j ∈ R, (x i * ∑ a ∈ range S.nb, S.G l a i * S.G l (S.nb + a) j) * x j = ∑ a ∈ range S.nb, S.mom φ (st (S.e a)) * S.mom φ (S.dr l a)
  have p2 : _ = ∑ c ∈ range (S.n + 1), K c * u c ^ 2 := (congrArg (1000 * ·) (pr S.nD (2 * S.nb + ·) (2 * S.nb + ·))).trans (by
    --> ⊢ 1000 * ∑ a ∈ range S.nD, (∑ j ∈ R, S.G l (2 * S.nb + a) j * x j) * ∑ j ∈ R, S.G l (2 * S.nb + a) j * x j = ∑ c ∈ range (S.n + 1), K c * u c ^ 2
    conv_rhs => simp only [← hK, sum_mul]; rw [sum_comm]
    --> ⊢ … = ∑ y ∈ range S.nD, ∑ x ∈ range (S.n + 1), (if x = S.node y then 1000 else 0) * u x ^ 2
    beta_reduce; rw [mul_sum]; refine sum_congr rfl fun a ha => ?_
    --> a : ℕ;  ha : a ∈ range S.nD
    --> ⊢ 1000 * (… * …) = ∑ x ∈ range (S.n + 1), (if x = S.node a then 1000 else 0) * u x ^ 2
    rw [mem_range] at ha
    --> ha : a < S.nD
    rw [hx _ (by omega), mo _ 0 fun c z => by rw [S.y_eq, if_neg (by omega), if_neg (by omega)]; /-> c z : ℕ  ⊢ 0 = S.hh c * 0 c z -/ simp]
    --> ⊢ 1000 * ((S.mom φ 0 + ∑ c ∈ range (S.n + 1), pt (2 * S.nb + a) c * u c) * (S.mom φ 0 + ∑ c ∈ range (S.n + 1), pt (2 * S.nb + a) c * u c)) = …
    simp [pt, mom, lin, Nat.lt_succ_iff.1 (S.f4.2.2 a ha), sq])
  --> p2 : 1000 * ∑ i ∈ R, ∑ j ∈ R, (x i * ∑ a ∈ range S.nD, S.G l (2 * S.nb + a) i * S.G l (2 * S.nb + a) j) * x j = ∑ c ∈ range (S.n + 1), K c * u c ^ 2
  have p3 := psd x
  simp only [mul_sub (x _), mul_add (x _), sub_mul _ _ (x _), add_mul _ _ (x _), sum_add_distrib, sum_sub_distrib, mul_left_comm (x _) 1000,
    mul_assoc (1000 : ℝ), mul_assoc (x _) (S.G l _ _), ← mul_sum, ← hR] at p3
  --> p3 : 0 ≤ ∑ x_1 ∈ R, x x_1 * ∑ i ∈ R, S.G l x_1 i * x i + ∑ x_1 ∈ R, ∑ x_2 ∈ R, (x x_1 * ∑ a_ ∈ range S.nb, S.G l a_ x_1 * S.G l (S.nb + a_) x_2) * x x_2 - 1000 * ∑ i ∈ R, ∑ i_1 ∈ R, (x i * ∑ t_ ∈ range S.nD, S.G l (2 * S.nb + t_) i * S.G l (2 * S.nb + t_) i_1) * x i_1
  simp only [hy, ht] at q
  --> q : … = ∑ x ∈ range (S.n + 1), S.iD l x * t x ^ 2 + ∑ x ∈ range S.n, S.hh x * (y x 0 ^ 2 + y x 1 ^ 2) / 1.2 + ∑ a ∈ R, 1e-14 * x a ^ 2
  rw [sum_range_succ _ S.n] at q q2 p2
  --> q2 : … = ∑ c ∈ range S.n, Mo y c + (∑ x ∈ range S.n, p x * u x + p S.n * u S.n)
  --> p2 : … = ∑ x ∈ range S.n, K x * u x ^ 2 + K S.n * u S.n ^ 2
  --> q : … = ∑ x ∈ range S.n, S.iD l x * t x ^ 2 + S.iD l S.n * t S.n ^ 2 + … + ∑ a ∈ R, 1e-14 * x a ^ 2
  rw [← S.rn, hu]
  --> ⊢ 0 ≤ … + rob sp * u S.n ^ 2 + …
  beta_reduce at p1 p2
  linear_combination sw + sq' _ le_rfl (u S.n) + p3 + p1 - p2 - 2 * q2 + -q + (by positivity : 0 ≤ ∑ a ∈ R, 0.00000000000001 * x a ^ 2) + 4 * q2
end Sp
end MT
end
/-! ## One muffin-tin sphere with a Robin boundary condition -/
noncomputable section
namespace MT
open Finset MeasureTheory Numerics
open scoped RealInnerProductSpace

def dir (x : Space) : Space := if x = 0 then ee 0 else ‖x‖⁻¹ • x
@[simp] lemma dir_norm (x) : ‖dir x‖ = 1 := by unfold dir; split_ifs with h <;> simp [ee, norm_smul, h]
lemma dir_smul {r : ℝ} {y : Space} (hr : 0 < r) (hy : ‖y‖ = 1) : dir (r • y) = y := by
  have : y ≠ 0 := by rintro rfl; simp at hy
  simp [dir, this, hr.ne', norm_smul, hy, abs_of_pos hr, smul_smul]
lemma smul_dir (x : Space) : ‖x‖ • dir x = x := by unfold dir; split_ifs with h <;> simp [h, smul_smul]
lemma nsm {r : ℝ} {y : Space} (hr : 0 ≤ r) (hy : ‖y‖ = 1) : ‖r • y‖ = r := by simp [norm_smul, hy, hr]
@[fun_prop] lemma dir_meas : Measurable dir := Measurable.ite (measurableSet_singleton 0) measurable_const (by fun_prop)
lemma coul_loc (c : Space) : LocallyIntegrable fun x : Space => ‖x - c‖⁻¹ := by
  have h : LocallyIntegrable fun x : Space => ‖x‖⁻¹ := locallyIntegrable_of_norm_le_rpow (C := 1) (α := 1) (by simp) (by simp)
    (.of_forall fun x => by simp [Real.rpow_neg_one]) (Measurable.aestronglyMeasurable (by fun_prop))
  exact (locallyIntegrable_map_homeomorph (Homeomorph.subRight c)).1 ((map_sub_right_eq_self volume c).symm ▸ h)
variable {φ : Space → ℝ}
lemma av_deriv (h : ContDiff ℝ 1 φ) (hc : HasCompactSupport φ) {f : Space → ℝ} (hf : Continuous f) (c : Space) (r : ℝ) :
    HasDerivAt (fun r : ℝ => av fun y => f y * φ (c + r • y)) (av fun y => f y * fderiv ℝ φ (c + r • y) y) r := by
  have := h.continuous; have cd := h.continuous_fderiv one_ne_zero
  --> this : Continuous φ;  cd : Continuous (fderiv ℝ φ)
  obtain ⟨C, hC⟩ := cd.bounded_above_of_compact_support (hc.fderiv ℝ)
  --> C : ℝ;  hC : ∀ (x : Space), ‖fderiv ℝ φ x‖ ≤ C
  refine (hasDerivAt_integral_of_dominated_loc_of_deriv_le (μ := σ) (F := fun (r : ℝ) (y : S2) => f y * φ (c + r • y.1))
    (F' := fun (r : ℝ) (y : S2) => f y * fderiv ℝ φ (c + r • y.1) y.1) (bound := fun y => ‖f y‖ * C) Filter.univ_mem
    (.of_forall fun _ => (intS (by fun_prop)).1) (intS (by fun_prop)) (intS (by fun_prop)).1 (.of_forall fun y t _ => ?_) (intS (by fun_prop))
    (.of_forall fun y t _ => (line_deriv h _ _ _).const_mul _)).2
  --> y : ↑S2;  t : ℝ;  x✝ : t ∈ Set.univ  ⊢ ‖f ↑y * (fderiv ℝ φ (c + t • ↑y)) ↑y‖ ≤ ‖f ↑y‖ * C
  rw [norm_mul]; gcongr; /-> ⊢ ‖(fderiv ℝ φ (c + t • ↑y)) ↑y‖ ≤ C -/ exact (ContinuousLinearMap.unit_le_opNorm _ _ (by simp)).trans (hC _)
lemma fd_scale (h : ContDiff ℝ 1 φ) (c : Space) (r : ℝ) : ContDiff ℝ 1 (fun y => φ (c + r • y)) ∧
    ∀ y v, fderiv ℝ (fun y => φ (c + r • y)) y v = r * fderiv ℝ φ (c + r • y) v := by
  have k : ContDiff ℝ 1 (fun y => φ (c + r • y)) := by fun_prop
  exact ⟨k, fun y v => fderiv_of_line k (by simpa [add_assoc, smul_comm r] using line_deriv h (c + r • y) (r • v) 0)⟩
lemma ball_div (h : ContDiff ℝ 1 φ) (hc : HasCompactSupport φ) (c a : Space) {R : ℝ} (hR : 0 ≤ R) :
    ∫ x in Metric.ball c R, fderiv ℝ φ x a = κ * R ^ 2 * av fun y => ⟪a, y⟫ * φ (c + R • y) := by
  have := h.continuous; have cd := h.continuous_fderiv one_ne_zero
  --> this : Continuous φ;  cd : Continuous (fderiv ℝ φ)
  rw [← integral_indicator measurableSet_ball, ← integral_add_left_eq_self _ c, polar (((int_fderiv h hc a).1.indicator measurableSet_ball).comp_add_left c),
    setIntegral_congr_fun measurableSet_Ioi (g := (Set.Iio R).indicator fun r => r ^ 2 * av fun y => fderiv ℝ φ (c + r • y) a), setIntegral_indicator measurableSet_Iio,
    Set.Ioi_inter_Iio, ← integral_Ioc_eq_integral_Ioo, ← intervalIntegral.integral_of_le hR,
    intervalIntegral.integral_eq_sub_of_hasDerivAt (f := fun r : ℝ => r ^ 2 * av fun y => ⟪a, y⟫ * φ (c + r • y))]
  --> ⊢ κ * ((R ^ 2 * av fun y => ⟪a, y⟫ * φ (c + R • y)) - 0 ^ 2 * av fun y => ⟪a, y⟫ * φ (c + 0 • y)) = …
  · ring
  --> ⊢ ∀ x ∈ Set.uIcc 0 R, HasDerivAt (fun r => r ^ 2 * av fun y => ⟪a, y⟫ * φ (c + r • y)) (x ^ 2 * av fun y => (fderiv ℝ φ (c + x • y)) a) x
  · refine fun r _ => ((hasDerivAt_pow 2 r).fun_mul (av_deriv h hc (by fun_prop) c r)).congr_deriv ?_
    --> r : ℝ;  x✝ : r ∈ Set.uIcc 0 R
    --> ⊢ ((↑2 * r ^ (2 - 1) * av fun y => ⟪a, y⟫ * φ (c + r • y)) + r ^ 2 * av fun y => ⟪a, y⟫ * (fderiv ℝ φ (c + r • y)) y) = r ^ 2 * av fun y => (fderiv ℝ φ (c + r • y)) a
    have t := tang_div (fd_scale h c r).1 a
    --> t : (av fun y => (fderiv ℝ (fun y => φ (c + r • y)) y) a - ⟪a, y⟫ * (fderiv ℝ (fun y => φ (c + r • y)) y) y) = 2 * av fun y => ⟪a, y⟫ * φ (c + r • y)
    simp only [(fd_scale h c r).2, mul_left_comm _ r] at t
    --> t : (av fun y => r * (fderiv ℝ φ (c + r • y)) a - r * (⟪a, y⟫ * (fderiv ℝ φ (c + r • y)) y)) = …
    rw [av_sub (by fun_prop) (by fun_prop), av_mul, av_mul] at t
    --> t : ((r * av fun y => (fderiv ℝ φ (c + r • y)) a) - r * av fun y => ⟪a, y⟫ * (fderiv ℝ φ (c + r • y)) y) = …
    push_cast; /-> ⊢ ((2 * r ^ 1 * av fun y => ⟪a, y⟫ * φ (c + r • y)) + …) = … -/ linear_combination -r * t
  --> ⊢ IntervalIntegrable (fun x => x ^ 2 * av fun y => (fderiv ℝ φ (c + x • y)) a) volume 0 R
  · exact ((continuous_pow 2).mul (av_cont (by fun_prop))).intervalIntegrable _ _
  --> ⊢ Set.EqOn (fun r => r ^ 2 * av fun y => (Metric.ball c R).indicator (fun x => (fderiv ℝ φ x) a) (c + r • y)) ((Set.Iio R).indicator fun r => r ^ 2 * av fun y => (fderiv ℝ φ (c + r • y)) a) (Set.Ioi 0)
  · intro r (hr : 0 < r)
    --> r : ℝ;  hr : 0 < r  ⊢ … r = (Set.Iio R).indicator (fun r => …) r
    dsimp only; rw [av_congr (g := fun y => if r < R then fderiv ℝ φ (c + r • y) a else 0) fun y hy => by simp [Set.indicator, nsm hr.le hy]]
    --> ⊢ (r ^ 2 * av fun y => if r < R then (fderiv ℝ φ (c + r • y)) a else 0) = …
    by_cases k : r < R <;> simp [k]
def kin (φ : Space → ℝ) (x : Space) : ℝ := ∑ k, fderiv ℝ φ x (ee k) ^ 2 / 2
lemma kin_int (h : ContDiff ℝ 1 φ) (hc : HasCompactSupport φ) : Integrable (kin φ) := by
  have cd := h.continuous_fderiv one_ne_zero
  exact Continuous.integrable_of_hasCompactSupport (by unfold kin; fun_prop)
    ((hc.fderiv ℝ).comp_left (g := fun D : Space →L[ℝ] ℝ => ∑ k, D (ee k) ^ 2 / 2) (by simp))
lemma shell (h : ContDiff ℝ 1 φ) (c : Space) (r w b : ℝ) (L : ℕ) (hw : 0 ≤ L * (L + 1) / 2 + w + 2 * b * r * (1 - b * r)) :
    ∑ α : Ix L, (r ^ 2 * av (fun y => Y α y * fderiv ℝ φ (c + r • y) y) ^ 2 / 2 + (lv α * (lv α + 1) / 2 + w) * av (fun y => Y α y * φ (c + r • y)) ^ 2) ≤
    av (fun y => r ^ 2 * kin φ (c + r • y) + w * φ (c + r • y) ^ 2) + 2 * b * r * (av (fun y => φ (c + r • y) ^ 2) - ∑ α : Ix L, av (fun y => Y α y * φ (c + r • y)) ^ 2 +
      r * (av (fun y => φ (c + r • y) * fderiv ℝ φ (c + r • y) y) - ∑ α : Ix L, av (fun y => Y α y * φ (c + r • y)) * av (fun y => Y α y * fderiv ℝ φ (c + r • y) y))) := by
  have := h.continuous; have cd := h.continuous_fderiv one_ne_zero
  --> this : Continuous φ;  cd : Continuous (fderiv ℝ φ)
  obtain ⟨c1, fd⟩ := fd_scale h c r
  --> c1 : ContDiff ℝ 1 fun y => φ (c + r • y)
  --> fd : ∀ (y v : Space), (fderiv ℝ (fun y => φ (c + r • y)) y) v = r * (fderiv ℝ φ (c + r • y)) v
  have := tg_c c1
  --> this : ∀ (k : Fin 3), Continuous (tg (fun y => φ (c + r • y)) k)
  have e : av (fun y => r ^ 2 * kin φ (c + r • y) + w * φ (c + r • y) ^ 2) = r ^ 2 / 2 * av (fun y => fderiv ℝ φ (c + r • y) y ^ 2) +
      1 / 2 * Q (fun y => φ (c + r • y)) (fun y => φ (c + r • y)) + w * av fun y => φ (c + r • y) ^ 2 := by
    rw [Q, ← av_mul, ← av_mul, ← av_mul, ← av_add (by fun_prop) (by fun_prop), ← av_add (by fun_prop) (by fun_prop)]
    --> ⊢ … = av fun y => r ^ 2 / 2 * (fderiv ℝ φ (c + r • y)) y ^ 2 + 1 / 2 * ∑ k, tg (fun y => φ (c + r • y)) k y * tg (fun y => φ (c + r • y)) k y + w * φ (c + r • y) ^ 2
    refine av_congr fun y hy => ?_
    --> y : Space;  hy : ‖y‖ = 1
    --> ⊢ r ^ 2 * kin φ (c + r • y) + w * φ (c + r • y) ^ 2 = r ^ 2 / 2 * (fderiv ℝ φ (c + r • y)) y ^ 2 + 1 / 2 * ∑ k, tg (fun y => φ (c + r • y)) k y * tg (fun y => φ (c + r • y)) k y + w * φ (c + r • y) ^ 2
    have n := norm3 y; rw [hy] at n
    --> n : 1 ^ 2 = y.ofLp 0 ^ 2 + y.ofLp 1 ^ 2 + y.ofLp 2 ^ 2
    simp only [kin, tg, fd, Fin.sum_univ_three]
    linear_combination r ^ 2 * fderiv ℝ φ (c + r • y) y * (fderiv ℝ φ (c + r • y) y * n / 2 - clm3 (fderiv ℝ φ (c + r • y)) y)
  have A := gap (L := L) c1
  --> A : (↑L * (↑L + 1) * av fun y => φ (c + r • y) ^ 2) ≤ (Q (fun y => φ (c + r • y)) fun y => φ (c + r • y)) - ∑ α, (↑(lv α) * (↑(lv α) + 1) - ↑L * (↑L + 1)) * (av fun y => Y α y * φ (c + r • y)) ^ 2
  have B := mul_le_mul_of_nonneg_left ((Y_on (L := L)).bessel c1.continuous) hw
  --> B : (↑L * (↑L + 1) / 2 + w + 2 * b * r * (1 - b * r)) * ∑ i, (av fun y => Y i y * φ (c + r • y)) ^ 2 ≤ (↑L * (↑L + 1) / 2 + w + 2 * b * r * (1 - b * r)) * av fun y => φ (c + r • y) ^ 2
  have C := (Y_on (L := L)).bessel (g := fun y => fderiv ℝ φ (c + r • y) y + 2 * b * φ (c + r • y)) (by fun_prop)
  --> C : ∑ i, (av fun y => Y i y * ((fderiv ℝ φ (c + r • y)) y + 2 * b * φ (c + r • y))) ^ 2 ≤ av fun y => ((fderiv ℝ φ (c + r • y)) y + 2 * b * φ (c + r • y)) ^ 2
  have s : ∀ x y : ℝ, (x + 2 * b * y) ^ 2 = x ^ 2 + 4 * b * (y * x) + 4 * b ^ 2 * y ^ 2 := fun _ _ => by ring
  have t : ∀ α : Ix L, av (fun y => Y α y * (fderiv ℝ φ (c + r • y) y + 2 * b * φ (c + r • y))) = av (fun y => Y α y * fderiv ℝ φ (c + r • y) y) + 2 * b * av fun y => Y α y * φ (c + r • y) := fun α => by
    --> α : Ix L
    --> ⊢ (av fun y => Y α y * ((fderiv ℝ φ (c + r • y)) y + 2 * b * φ (c + r • y))) = … + 2 * b * av fun y => Y α y * φ (c + r • y)
    rw [← av_mul, ← av_add (by fun_prop) (by fun_prop)]; /-> ⊢ … = av fun y => Y α y * (fderiv ℝ φ (c + r • y)) y + 2 * b * (Y α y * φ (c + r • y)) -/ exact av_congr fun _ _ => by ring
  simp only [t, s] at C
  --> C : ∑ x, ((av fun y => Y x y * (fderiv ℝ φ (c + r • y)) y) ^ 2 + 4 * b * ((av fun y => Y x y * φ (c + r • y)) * av fun y => Y x y * (fderiv ℝ φ (c + r • y)) y) + 4 * b ^ 2 * (av fun y => Y x y * φ (c + r • y)) ^ 2) ≤ av fun y => (fderiv ℝ φ (c + r • y)) y ^ 2 + 4 * b * (φ (c + r • y) * (fderiv ℝ φ (c + r • y)) y) + 4 * b ^ 2 * φ (c + r • y) ^ 2
  rw [av_add (by fun_prop) (by fun_prop), av_add (by fun_prop) (by fun_prop), av_mul, av_mul] at C
  --> C : … ≤ ((av fun y => (fderiv ℝ φ (c + r • y)) y ^ 2) + 4 * b * av fun y => φ (c + r • y) * (fderiv ℝ φ (c + r • y)) y) + 4 * b ^ 2 * av fun y => φ (c + r • y) ^ 2
  rw [e]
  --> ⊢ … ≤ (((r ^ 2 / 2 * av fun y => (fderiv ℝ φ (c + r • y)) y ^ 2) + 1 / 2 * Q (fun y => φ (c + r • y)) fun y => φ (c + r • y)) + w * av fun y => φ (c + r • y) ^ 2) + …
  simp only [add_mul _ w, sub_mul _ (L * (L + 1) : ℝ), div_mul_eq_mul_div, sum_add_distrib, sum_sub_distrib, ← sum_div, ← mul_sum] at A C ⊢
  --> A : … ≤ … - (∑ x, ↑(lv x) * (↑(lv x) + 1) * (av fun y => Y x y * φ (c + r • y)) ^ 2 - ↑L * (↑L + 1) * ∑ i, (av fun y => Y i y * φ (c + r • y)) ^ 2)
  --> C : (∑ x, … + 4 * b * ∑ i, (av fun y => Y i y * φ (c + r • y)) * av fun y => Y i y * (fderiv ℝ φ (c + r • y)) y) + 4 * b ^ 2 * ∑ i, (av fun y => Y i y * φ (c + r • y)) ^ 2 ≤ …
  --> ⊢ (r ^ 2 * ∑ i, (av fun y => Y i y * (fderiv ℝ φ (c + r • y)) y) ^ 2) / 2 + ((∑ i, ↑(lv i) * (↑(lv i) + 1) * (av fun y => Y i y * φ (c + r • y)) ^ 2) / 2 + w * ∑ i, (av fun y => Y i y * φ (c + r • y)) ^ 2) ≤ ((r ^ 2 * …) / 2 + (1 * …) / 2 + w * av fun y => φ (c + r • y) ^ 2) + 2 * b * r * ((av fun y => φ (c + r • y) ^ 2) - ∑ i, (av fun y => Y i y * φ (c + r • y)) ^ 2 + …)
  linear_combination A / 2 + B + r ^ 2 / 2 * C

namespace Sp
variable {sp : ℕ} (S : Sp sp) (c : Space)
def of (a : Rad) (k : ℕ) (r : ℝ) : ℝ := msk k * S.lin a k r / (√κ * max r (S.r 1))
lemma of_c (a k) : Continuous (S.of a k) := Continuous.div (by fun_prop) (by fun_prop) fun r => by have := S.r1; have := κ_pos; /-> this✝ : 0 < S.r 1;  this : 0 < κ  ⊢ √κ * max r (S.r 1) ≠ 0 -/ positivity
variable {S} in
lemma In.of {k r} (h : S.In k r) (a) : S.pc (S.of a) r = msk k * S.lin a k r / (√κ * r) := by
  rw [h.pc, Sp.of, msk]; split_ifs with e; /-> e : k = 0  ⊢ 0 * S.lin a k r / (√κ * max r (S.r 1)) = 0 * S.lin a k r / (√κ * r) -/ simp
  --> e : ¬k = 0  ⊢ 1 * S.lin a k r / (√κ * max r (S.r 1)) = 1 * S.lin a k r / (√κ * r)
  rw [max_eq_left ((S.r_le (by omega) h.1.le).trans h.2.1)]
def radBM {f : ℕ → ℝ → ℝ} (h : ∀ k, Continuous (f k)) : BM Space := (BM.mk _ (S.pc_meas h) (S.pc_bdd h)).comp (‖· - c‖) (by fun_prop)
def angBM {L} (α : Ix L) : BM Space := .mk (fun x => MT.Y α (dir (x - c))) ((Y_c α).measurable.comp (by fun_prop))
  (((isCompact_sphere (0 : Space) 1).exists_bound_of_continuousOn (Y_c α).continuousOn).imp fun _ h _ => h _ (by simp))
def orb (α : Ix S.L) : Rad →ₗ[ℝ] BM Space where
  toFun a := S.radBM c (S.of_c a) * angBM c α
  map_add' a b := by
    --> ⊢ S.radBM c ⋯ * angBM c α = S.radBM c ⋯ * angBM c α + S.radBM c ⋯ * angBM c α
    rw [← add_mul]; congr 1; ext x; change S.pc _ ‖x - c‖ = S.pc _ ‖x - c‖ + S.pc _ ‖x - c‖
    --> x : Space  ⊢ S.pc (S.of (a + b)) ‖x - c‖ = S.pc (S.of a) ‖x - c‖ + S.pc (S.of b) ‖x - c‖
    rcases S.cases_cell (norm_nonneg (x - c)) with ⟨k, h⟩ | h
    --> k : ℕ;  h : S.In k ‖x - c‖
    · simp only [h.of, lin, Pi.add_apply]; /-> ⊢ msk k * ((1 - S.θ k ‖x - c‖) * (a k 0 + b k 0) + S.θ k ‖x - c‖ * (a k 1 + b k 1)) / (√κ * ‖x - c‖) = msk k * ((1 - S.θ k ‖x - c‖) * a k 0 + S.θ k ‖x - c‖ * a k 1) / (√κ * ‖x - c‖) + msk k * ((1 - S.θ k ‖x - c‖) * b k 0 + S.θ k ‖x - c‖ * b k 1) / (√κ * ‖x - c‖) -/ ring
    --> h : Rs sp ≤ ‖x - c‖ ∧ ∀ (f : ℕ → ℝ → ℝ), S.pc f ‖x - c‖ = 0
    · simp [h.2]
  map_smul' t a := by
    --> ⊢ S.radBM c ⋯ * angBM c α = (RingHom.id ℝ) t • (S.radBM c ⋯ * angBM c α)
    rw [← smul_mul_assoc]; congr 1; ext x; change S.pc _ ‖x - c‖ = t * S.pc _ ‖x - c‖
    --> x : Space  ⊢ S.pc (S.of (t • a)) ‖x - c‖ = t * S.pc (S.of a) ‖x - c‖
    rcases S.cases_cell (norm_nonneg (x - c)) with ⟨k, h⟩ | h
    --> k : ℕ;  h : S.In k ‖x - c‖
    · simp only [h.of, lin, Pi.smul_apply, smul_eq_mul]; /-> ⊢ msk k * ((1 - S.θ k ‖x - c‖) * (t * a k 0) + S.θ k ‖x - c‖ * (t * a k 1)) / (√κ * ‖x - c‖) = t * (msk k * ((1 - S.θ k ‖x - c‖) * a k 0 + S.θ k ‖x - c‖ * a k 1) / (√κ * ‖x - c‖)) -/ ring
    --> h : Rs sp ≤ ‖x - c‖ ∧ ∀ (f : ℕ → ℝ → ℝ), S.pc f ‖x - c‖ = 0
    · simp [h.2]
lemma orb_fn (α a x) : S.orb c α a x = S.pc (S.of a) ‖x - c‖ * MT.Y α (dir (x - c)) := rfl
lemma orb_out (α a) {x} (h : Rs sp ≤ ‖x - c‖) : S.orb c α a x = 0 := by rw [orb_fn, S.pc_out (.inr h), zero_mul]
lemma orb_int (α a) {f : Space → ℝ} (hf : IntegrableOn f (Metric.ball c (Rs sp))) (G : ℕ → ℝ → ℝ) (cG : ∀ k, Continuous (G k))
    (h : ∀ k r, 0 < r → S.In k r → G k r = msk k * S.lin a k r * r * av fun y => MT.Y α y * f (c + r • y)) :
    ∫ x, S.orb c α a x * f x = √κ * ∑ k ∈ range S.n, ∫ r in S.r k..S.r (k + 1), G k r := by
  obtain ⟨C, hC⟩ := (S.orb c α a).bdd
  --> C : ℝ;  hC : ∀ (x : Space), |((S.orb c α) a).fn x| ≤ C
  have i : Integrable fun x => S.orb c α a x * f x := IntegrableOn.integrable_of_forall_notMem_eq_zero
    (Integrable.bdd_mul hf (BM.meas _).aestronglyMeasurable (.of_forall hC)) fun x hx => by rw [S.orb_out c α a (by simpa [dist_eq_norm] using hx), zero_mul]
  rw [← integral_add_left_eq_self _ c, polar (i.comp_add_left c), ← S.pc_int cG, ← integral_const_mul, ← integral_const_mul]
  --> ⊢ ∫ (a_1 : ℝ) in Set.Ioi 0, κ * (a_1 ^ 2 * av fun y => ((S.orb c α) a).fn (c + a_1 • y) * f (c + a_1 • y)) = ∫ (a : ℝ) in Set.Ioi 0, √κ * S.pc G a
  refine setIntegral_congr_fun measurableSet_Ioi fun r (hr : 0 < r) => ?_
  --> r : ℝ;  hr : 0 < r
  --> ⊢ κ * (r ^ 2 * av fun y => ((S.orb c α) a).fn (c + r • y) * f (c + r • y)) = √κ * S.pc G r
  rw [av_congr (g := fun y => S.pc (S.of a) r * (MT.Y α y * f (c + r • y))) fun y hy => by simp only [orb_fn, add_sub_cancel_left, nsm hr.le hy, dir_smul hr hy, mul_assoc], av_mul]
  --> ⊢ κ * (r ^ 2 * (S.pc (S.of a) r * av fun y => MT.Y α y * f (c + r • y))) = √κ * S.pc G r
  rcases S.cases_cell hr.le with ⟨k, e⟩ | e
  --> k : ℕ;  e : S.In k r
  · have := κ_pos
    --> this : 0 < κ
    rw [e.of, e.pc, h k r hr e]; nth_rw 1 [← Real.mul_self_sqrt this.le]; /-> ⊢ √κ * √κ * (r ^ 2 * (msk k * S.lin a k r / (√κ * r) * …)) = √κ * (msk k * S.lin a k r * r * av fun y => MT.Y α y * f (c + r • y)) -/ field_simp
  --> e : Rs sp ≤ r ∧ ∀ (f : ℕ → ℝ → ℝ), S.pc f r = 0
  · simp [e.2]
lemma orb_orb (α β a b) : ∫ x, S.orb c α (st a) x * S.orb c β (st b) x = if α = β then S.dt a b else 0 := by
  have : IsFiniteMeasure (volume.restrict (Metric.ball c (Rs sp))) := isFiniteMeasure_restrict.2 measure_ball_lt_top.ne
  have := κ_pos
  --> this : 0 < κ
  rw [S.orb_int c α _ (BM.int _ _) (fun k _ => msk k * (a k * b k) / √κ * if α = β then 1 else 0) (fun _ => continuous_const)]
  --> ⊢ (√κ * ∑ k ∈ range S.n, ∫ (r : ℝ) in S.r k..S.r (k + 1), msk k * (a k * b k) / √κ * if α = β then 1 else 0) = if α = β then S.dt a b else 0
  · split_ifs; swap; /-> h✝ : ¬α = β  ⊢ √κ * ∑ x ∈ range S.n, ∫ (r : ℝ) in S.r x..S.r (x + 1), msk x * (a x * b x) / √κ * 0 = 0 -/ simp
    --> h✝ : α = β
    --> ⊢ √κ * ∑ x ∈ range S.n, ∫ (r : ℝ) in S.r x..S.r (x + 1), msk x * (a x * b x) / √κ * 1 = S.dt a b
    rw [dt, mul_sum]; refine sum_congr rfl fun k _ => ?_
    --> k : ℕ;  x✝ : k ∈ range S.n
    --> ⊢ √κ * ∫ (r : ℝ) in S.r k..S.r (k + 1), msk k * (a k * b k) / √κ * 1 = S.hh k * (a k * b k)
    rw [intervalIntegral.integral_const, smul_eq_mul, S.hh_eq, msk]; split_ifs; simp; /-> h✝ : ¬k = 0  ⊢ √κ * ((S.r (k + 1) - S.r k) * (1 * (a k * b k) / √κ * 1)) = (S.r (k + 1) - S.r k) * (a k * b k) -/ field_simp
  --> ⊢ ∀ (k : ℕ) (r : ℝ), 0 < r → S.In k r → (msk k * (a k * b k) / √κ * if α = β then 1 else 0) = msk k * S.lin (st a) k r * r * av fun y => MT.Y α y * ((S.orb c β) (st b)).fn (c + r • y)
  intro k r hr e
  --> k : ℕ;  r : ℝ;  hr : 0 < r;  e : S.In k r
  rw [av_congr (g := fun y => S.pc (S.of (st b)) r * (MT.Y α y * MT.Y β y)) fun y hy => by simp only [orb_fn, add_sub_cancel_left, nsm hr.le hy, dir_smul hr hy]; /-> y : Space;  hy : ‖y‖ = 1  ⊢ MT.Y α y * (S.pc (S.of (st b)) r * MT.Y β y) = S.pc (S.of (st b)) r * (MT.Y α y * MT.Y β y) -/ ring,
    av_mul, Y_orth, e.of]
  --> ⊢ … = msk k * S.lin (st a) k r * r * (msk k * S.lin (st b) k r / (√κ * r) * if α = β then 1 else 0)
  simp only [lin, st, msk]; /-> ⊢ ((if k = 0 then 0 else 1) * (a k * b k) / √κ * if α = β then 1 else 0) = (if k = 0 then 0 else 1) * ((1 - S.θ k r) * a k + S.θ k r * a k) * r * ((if k = 0 then 0 else 1) * ((1 - S.θ k r) * b k + S.θ k r * b k) / (√κ * r) * if α = β then 1 else 0) -/ split_ifs <;> field_simp <;> ring
lemma orb_mom (h : Continuous φ) (α a) : ∫ x, S.orb c α a x * φ x = √κ * S.mom (fun r => av fun y => MT.Y α y * φ (c + r • y)) a := by
  have k : Continuous fun r : ℝ => av fun y => MT.Y α y * φ (c + r • y) := av_cont (by fun_prop)
  simp only [mom, ← intervalIntegral.integral_const_mul]
  --> ⊢ … = √κ * ∑ x ∈ range S.n, ∫ (x_1 : ℝ) in S.r x..S.r (x + 1), msk x * (S.lin a x x_1 * (x_1 * av fun y => MT.Y α y * φ (c + x_1 • y)))
  exact S.orb_int c α a ((h.continuousOn.integrableOn_compact (isCompact_closedBall _ _)).mono_set Metric.ball_subset_closedBall) _
    (fun _ => continuous_const.mul ((S.lin_c _ _).mul (continuous_id.mul k))) fun _ _ _ _ => by ring

def Vf (x : Space) : ℝ := S.pc (S.lin S.Vr) ‖x - c‖ - ZN sp / ‖x - c‖
lemma sphere (hZ : 0 ≤ ZN sp) (h : ContDiff ℝ 1 φ) (hc : HasCompactSupport φ) : Integrable (fun x => kin φ x + S.Vf c x * φ x ^ 2) ∧
    0 ≤ (∫ x in Metric.ball c (Rs sp), kin φ x + S.Vf c x * φ x ^ 2) + κ * Rs sp ^ 2 * (rob sp * av fun y => φ (c + Rs sp • y) ^ 2) +
    ∑ α, ∑ a ∈ range S.nb, (∫ x, S.orb c α (st (S.e a)) x * φ x) * ∫ x, S.orb c α (S.dr (lv α) a) x * φ x := by
  have cφ := h.continuous; have cd := h.continuous_fderiv one_ne_zero
  --> cφ : Continuous φ;  cd : Continuous (fderiv ℝ φ)
  have c2 : HasCompactSupport fun x => φ x ^ 2 := hc.comp_left (g := (· ^ 2)) (by simp)
  have i : Integrable (fun x => kin φ x + S.Vf c x * φ x ^ 2) := by
    obtain ⟨C, hC⟩ := (S.radBM c (S.lin_c S.Vr)).bdd
    --> C : ℝ;  hC : ∀ (x : Space), |(S.radBM c ⋯).fn x| ≤ C
    simp only [Vf, sub_mul, div_eq_mul_inv, mul_assoc]
    --> ⊢ Integrable (fun x => kin φ x + (S.pc (S.lin S.Vr) ‖x - c‖ * φ x ^ 2 - ZN sp * (‖x - c‖⁻¹ * φ x ^ 2))) volume
    exact (kin_int h hc).add ((Integrable.bdd_mul ((cφ.pow 2).integrable_of_hasCompactSupport c2) (BM.meas _).aestronglyMeasurable (.of_forall hC)).sub
      (((coul_loc c).integrable_smul_right_of_hasCompactSupport (cφ.pow 2) c2).const_mul _))
  refine ⟨i, ?_⟩
  --> ⊢ 0 ≤ (∫ (x : Space) in Metric.ball c (Rs sp), kin φ x + S.Vf c x * φ x ^ 2) + κ * Rs sp ^ 2 * (rob sp * av fun y => φ (c + Rs sp • y) ^ 2) + ∑ α, ∑ a ∈ range S.nb, (∫ (x : Space), ((S.orb c α) (st (S.e a))).fn x * φ x) * ∫ (x : Space), ((S.orb c α) (S.dr (lv α) a)).fn x * φ x
  obtain ⟨f, hf⟩ : ∃ f : Ix S.L → ℝ → ℝ, ∀ α r, av (fun y => MT.Y α y * φ (c + r • y)) = f α r := ⟨_, fun _ _ => rfl⟩
  obtain ⟨f', hf'⟩ : ∃ f : Ix S.L → ℝ → ℝ, ∀ α r, av (fun y => MT.Y α y * fderiv ℝ φ (c + r • y) y) = f α r := ⟨_, fun _ _ => rfl⟩
  have cf : ∀ α, Continuous fun r => f α r := fun α => by simp only [← hf]; /-> α : Ix S.L  ⊢ Continuous fun r => av fun y => MT.Y α y * φ (c + r • y) -/ exact av_cont (by fun_prop)
  have cf' : ∀ α, Continuous fun r => f' α r := fun α => by simp only [← hf']; /-> α : Ix S.L  ⊢ Continuous fun r => av fun y => MT.Y α y * (fderiv ℝ φ (c + r • y)) y -/ exact av_cont (by fun_prop)
  have ce : ∀ α k, Continuous (S.en (lv α) (f α) (f' α) k) := fun α k => by have := cf α; have := cf' α; unfold en; /-> α : Ix S.L;  k : ℕ;  this✝ : Continuous fun r => f α r;  this : Continuous fun r => f' α r  ⊢ Continuous fun r => r ^ 2 * f' α r ^ 2 / 2 + (↑(lv α) * (↑(lv α) + 1) / 2 - ZN sp * r + S.lin S.Vr k r * r ^ 2) * f α r ^ 2 -/ fun_prop
  have R := sum_nonneg fun α (_ : α ∈ univ) => S.radial (φ := f α) hZ (lv_lt α) (fun r => by simpa only [hf, hf'] using av_deriv h hc (Y_c α) c r) (cf' α)
  --> R : 0 ≤ ∑ i, ((∑ c ∈ range S.n, ∫ (r : ℝ) in S.r c..S.r (c + 1), S.en (lv i) (f i) (fun r => f' i r) c r) + rob sp * (Rs sp * f i (Rs sp)) ^ 2 + ∑ a ∈ range S.nb, S.mom (f i) (st (S.e a)) * S.mom (f i) (S.dr (lv i) a))
  have B := (Y_on (L := S.L)).bessel (fd_scale h c (Rs sp)).1.continuous
  --> B : ∑ i, (av fun y => MT.Y i y * φ (c + Rs sp • y)) ^ 2 ≤ av fun y => φ (c + Rs sp • y) ^ 2
  let G : ℕ → ℝ → ℝ := fun k r => av fun y => r ^ 2 * kin φ (c + r • y) + (S.lin S.Vr k r * r ^ 2 - ZN sp * r) * φ (c + r • y) ^ 2
  have cG : ∀ k, Continuous (G k) := fun k => av_cont (by unfold kin; /-> k : ℕ  ⊢ Continuous fun p => p.1 ^ 2 * ∑ k, (fderiv ℝ φ (c + p.1 • p.2)) (ee k) ^ 2 / 2 + (S.lin S.Vr k p.1 * p.1 ^ 2 - ZN sp * p.1) * φ (c + p.1 • p.2) ^ 2 -/ fun_prop)
  have d2 : ∀ r : ℝ, HasDerivAt (fun r : ℝ => av fun y => φ (c + r • y) ^ 2) (2 * av fun y => φ (c + r • y) * fderiv ℝ φ (c + r • y) y) r := fun r => by
    --> r : ℝ
    --> ⊢ HasDerivAt (fun r => av fun y => φ (c + r • y) ^ 2) (2 * av fun y => φ (c + r • y) * (fderiv ℝ φ (c + r • y)) y) r
    simpa only [one_mul, fd_mul h h, mul_comm (fderiv ℝ φ _ _), ← two_mul, av_mul, sq] using av_deriv (h.mul h) hc.mul_left (continuous_const (y := 1)) c r
  have df : ∀ α r, HasDerivAt (f α) (f' α r) r := fun α r => by simpa only [hf, hf'] using av_deriv h hc (Y_c α) c r
  let m := fun r : ℝ => -rob sp * r ^ 2 * (av (fun y => φ (c + r • y) ^ 2) - ∑ α, f α r ^ 2)
  have A : m (S.r S.n) - m (S.r 0) ≤ (∑ k ∈ range S.n, ∫ r in S.r k..S.r (k + 1), G k r) - ∑ α, ∑ k ∈ range S.n, ∫ r in S.r k..S.r (k + 1), S.en (lv α) (f α) (f' α) k r := by
    rw [sum_comm, ← sum_sub_distrib, ← sum_range_sub fun k => m (S.r k)]; refine sum_le_sum fun k hk => ?_
    --> k : ℕ;  hk : k ∈ range S.n
    --> ⊢ m (S.r (k + 1)) - m (S.r k) ≤ (∫ (r : ℝ) in S.r k..S.r (k + 1), G k r) - ∑ x, ∫ (r : ℝ) in S.r k..S.r (k + 1), S.en (lv x) (f x) (f' x) k r
    rw [mem_range] at hk
    --> hk : k < S.n
    rw [← intervalIntegral.integral_finset_sum fun α _ => (ce α k).intervalIntegrable _ _]
    --> ⊢ m (S.r (k + 1)) - m (S.r k) ≤ … - ∫ (x : ℝ) in S.r k..S.r (k + 1), ∑ i, S.en (lv i) (f i) (f' i) k x
    have cs := continuous_finset_sum univ fun α _ => ce α k
    --> cs : Continuous fun a => ∑ i, S.en (lv i) (f i) (f' i) k a
    rw [← intervalIntegral.integral_sub ((cG k).intervalIntegrable _ _) (cs.intervalIntegrable _ _)]
    --> ⊢ m (S.r (k + 1)) - m (S.r k) ≤ ∫ (x : ℝ) in S.r k..S.r (k + 1), G k x - ∑ i, S.en (lv i) (f i) (f' i) k x
    refine ftc_le (G := m) (S.r_lt hk).le ((cG k).sub cs) (fun r => ((hasDerivAt_pow 2 r).const_mul _).fun_mul ((d2 r).fun_sub (.fun_sum fun α _ => (df α r).fun_pow 2))) fun r r1 r2 => ?_
    --> r : ℝ;  r1 : S.r k < r;  r2 : r < S.r (k + 1)
    --> ⊢ -rob sp * (↑2 * r ^ (2 - 1)) * ((av fun y => φ (c + r • y) ^ 2) - ∑ α, f α r ^ 2) + -rob sp * r ^ 2 * ((2 * av fun y => φ (c + r • y) * (fderiv ℝ φ (c + r • y)) y) - ∑ i, ↑2 * f i r ^ (2 - 1) * f' i r) ≤ G k r - ∑ i, S.en (lv i) (f i) (f' i) k r
    have hr := And.intro r1 r2
    --> hr : S.r k < r ∧ r < S.r (k + 1)
    have rp := (S.r_nn hk.le).trans r1.le
    --> rp : 0 ≤ r
    have br : |rob sp * r| ≤ |rob sp| * Rs sp := by rw [abs_mul, abs_of_nonneg rp]; gcongr; /-> ⊢ r ≤ Rs sp -/ exact r2.le.trans (S.r_R hk)
    obtain ⟨t0, t1, -⟩ := In.θ ⟨hk, hr.1.le, hr.2⟩
    --> t0 : 0 ≤ S.θ k r;  t1 : S.θ k r ≤ 1
    have w : ∀ z < 2, 0 ≤ S.L * (S.L + 1) / 2 + (S.V (k + z) * r ^ 2 - ZN sp * r) + 2 * rob sp * r * (1 - rob sp * r) := fun z hz => by
      --> z : ℕ;  hz : z < 2
      --> ⊢ 0 ≤ ↑S.L * (↑S.L + 1) / 2 + (S.V (k + z) * r ^ 2 - ZN sp * r) + 2 * rob sp * r * (1 - rob sp * r)
      linear_combination 2 * (abs_le.1 br).1 + 2 * sq_le_sq' (abs_le.1 br).1 (abs_le.1 br).2 + S.f4.2.1 k hk z hz + mul_le_mul_of_nonneg_left hr.2.le hZ + r ^ 2 * min_add_max (S.V (k + z)) 0 +
        mul_le_mul_of_nonneg_left (pow_le_pow_left₀ (S.r_nn hk.le) hr.1.le 2) (le_max_right (S.V (k + z)) 0) +
        mul_le_mul_of_nonpos_left (pow_le_pow_left₀ ((S.r_nn hk.le).trans hr.1.le) hr.2.le 2) (min_le_right (S.V (k + z)) 0)
    have sh := shell h c r (S.lin S.Vr k r * r ^ 2 - ZN sp * r) (rob sp) S.L (by
      --> ⊢ 0 ≤ ↑S.L * (↑S.L + 1) / 2 + (S.lin S.Vr k r * r ^ 2 - ZN sp * r) + 2 * rob sp * r * (1 - rob sp * r)
      simp only [lin, Vr]; /-> ⊢ 0 ≤ ↑S.L * (↑S.L + 1) / 2 + (((1 - S.θ k r) * S.V (k + 0) + S.θ k r * S.V (k + 1)) * r ^ 2 - ZN sp * r) + 2 * rob sp * r * (1 - rob sp * r) -/ linear_combination mul_nonneg (sub_nonneg.2 t1) (w 0 (by omega)) + mul_nonneg t0 (w 1 (by omega)))
    simp only [hf, hf'] at sh
    --> sh : ∑ x, (r ^ 2 * f' x r ^ 2 / 2 + (↑(lv x) * (↑(lv x) + 1) / 2 + (S.lin S.Vr k r * r ^ 2 - ZN sp * r)) * f x r ^ 2) ≤ (av fun y => r ^ 2 * kin φ (c + r • y) + (S.lin S.Vr k r * r ^ 2 - ZN sp * r) * φ (c + r • y) ^ 2) + 2 * rob sp * r * ((av fun y => φ (c + r • y) ^ 2) - ∑ x, f x r ^ 2 + r * ((av fun y => φ (c + r • y) * (fderiv ℝ φ (c + r • y)) y) - ∑ x, f x r * f' x r))
    rw [sum_congr rfl (g := fun α => S.en (lv α) (f α) (f' α) k r) fun α _ => by rw [en]; ring] at sh
    --> sh : ∑ α, S.en (lv α) (f α) (f' α) k r ≤ …
    simp only [G, Nat.add_one_sub_one, pow_one, Nat.cast_ofNat, mul_assoc 2 (f _ _), ← mul_sum]; /-> ⊢ -rob sp * (2 * r) * … + -rob sp * r ^ 2 * (… - 2 * ∑ i, f i r * f' i r) ≤ (av fun y => r ^ 2 * kin φ (c + r • y) + (S.lin S.Vr k r * r ^ 2 - ZN sp * r) * φ (c + r • y) ^ 2) - ∑ i, S.en (lv i) (f i) (f' i) k r -/ linear_combination sh
  rw [← integral_indicator measurableSet_ball, ← integral_add_left_eq_self _ c, polar ((i.indicator measurableSet_ball).comp_add_left c),
    setIntegral_congr_fun measurableSet_Ioi (g := S.pc G), S.pc_int cG]
  --> ⊢ 0 ≤ (κ * ∑ c ∈ range S.n, ∫ (r : ℝ) in S.r c..S.r (c + 1), G c r) + … + …
  · simp only [S.orb_mom c cφ, hf, mul_mul_mul_comm (√κ), Real.mul_self_sqrt κ_pos.le, sum_add_distrib, mul_pow, ← mul_sum] at R B ⊢
    --> R : 0 ≤ (∑ x, ∑ c ∈ range S.n, ∫ (r : ℝ) in S.r c..S.r (c + 1), S.en (lv x) (f x) (fun r => f' x r) c r) + rob sp * (Rs sp ^ 2 * ∑ i, f i (Rs sp) ^ 2) + ∑ x, ∑ a ∈ range S.nb, S.mom (f x) (st (S.e a)) * S.mom (f x) (S.dr (lv x) a)
    --> B : ∑ x, f x (Rs sp) ^ 2 ≤ av fun y => φ (c + Rs sp • y) ^ 2
    --> ⊢ 0 ≤ … + κ * ∑ i, ∑ i_1 ∈ range S.nb, S.mom (fun r => f i r) (st (S.e i_1)) * S.mom (fun r => f i r) (S.dr (lv i) i_1)
    rw [mul_assoc κ, ← mul_add, ← mul_add]
    --> ⊢ 0 ≤ κ * ((∑ c ∈ range S.n, …) + Rs sp ^ 2 * … + …)
    simp only [m, S.r0, S.rn] at A
    --> A : -rob sp * Rs sp ^ 2 * ((av fun y => φ (c + Rs sp • y) ^ 2) - ∑ α, f α (Rs sp) ^ 2) - -rob sp * 0 ^ 2 * ((av fun y => φ (c + 0 • y) ^ 2) - ∑ α, f α 0 ^ 2) ≤ …
    exact mul_nonneg κ_pos.le (by linear_combination R + A)
  --> ⊢ Set.EqOn (fun r => r ^ 2 * av fun y => (Metric.ball c (Rs sp)).indicator (fun x => kin φ x + S.Vf c x * φ x ^ 2) (c + r • y)) (S.pc G) (Set.Ioi 0)
  intro r (hr : 0 < r)
  --> r : ℝ;  hr : 0 < r  ⊢ … r = S.pc G r
  dsimp only; rw [← av_mul]
  --> ⊢ (av fun y => r ^ 2 * …) = S.pc G r
  rcases S.cases_cell hr.le with ⟨k, e⟩ | e
  --> k : ℕ;  e : S.In k r
  · rw [e.pc]; refine av_congr fun y hy => ?_
    --> y : Space;  hy : ‖y‖ = 1
    --> ⊢ … = r ^ 2 * kin φ (c + r • y) + (S.lin S.Vr k r * r ^ 2 - ZN sp * r) * φ (c + r • y) ^ 2
    rw [Set.indicator_of_mem (by simpa [nsm hr.le hy] using e.2.2.trans_le (S.r_R e.1)), Vf, add_sub_cancel_left, nsm hr.le hy, e.pc]; /-> ⊢ r ^ 2 * (kin φ (c + r • y) + (S.lin S.Vr k r - ZN sp / r) * φ (c + r • y) ^ 2) = … -/ field_simp
  --> e : Rs sp ≤ r ∧ ∀ (f : ℕ → ℝ → ℝ), S.pc f r = 0
  · rw [e.2]; refine (av_congr fun y hy => ?_).trans (av_const 0)
    --> y : Space;  hy : ‖y‖ = 1
    --> ⊢ r ^ 2 * (Metric.ball c (Rs sp)).indicator (fun x => kin φ x + S.Vf c x * φ x ^ 2) (c + r • y) = 0
    rw [Set.indicator_of_notMem (by simpa [nsm hr.le hy] using e.1), mul_zero]
end Sp

/-- Robin bracketing: a vector field `F` bounds the region between the spheres, and hands its flux to them. -/
lemma bracket {sp : Fin 5 → ℕ} (S : ∀ A, Sp (sp A)) (c : Fin 5 → Space) (hZ : ∀ A, 0 ≤ ZN (sp A))
    (dj : ∀ A B x, ‖x - c A‖ < Rs (sp A) → B ≠ A → Rs (sp B) ≤ ‖x - c B‖) (F : Fin 3 → Space → ℝ) (hF : ∀ k, ContDiff ℝ 1 (F k)) (v : Space → ℝ)
    (hin : ∀ A x, ‖x - c A‖ < Rs (sp A) → (S A).Vf (c A) x ≤ v x)
    (hout : ∀ x, (∀ A, Rs (sp A) ≤ ‖x - c A‖) → 0 ≤ v x + ∑ k, (fderiv ℝ (F k) x (ee k) - F k x ^ 2) / 2)
    (hb : ∀ A (y : Space), ‖y‖ = 1 → rob (sp A) ≤ ∑ k, y k * F k (c A + Rs (sp A) • y) / 2)
    (h : ContDiff ℝ 1 φ) (hc : HasCompactSupport φ) (hi : Integrable fun x => kin φ x + v x * φ x ^ 2) :
    0 ≤ (∫ x, kin φ x + v x * φ x ^ 2) + ∑ A, ∑ α, ∑ a ∈ range (S A).nb,
      (∫ x, (S A).orb (c A) α (st ((S A).e a)) x * φ x) * ∫ x, (S A).orb (c A) α ((S A).dr (lv α) a) x * φ x := by
  have cφ := h.continuous; have cF := fun k => (hF k).continuous
  --> cφ : Continuous φ;  cF : ∀ (k : Fin 3), Continuous (F k)
  have c1 := fun k => (hF k).mul (h.mul h)
  --> c1 : ∀ (k : Fin 3), ContDiff ℝ 1 fun x => F k x * (φ x * φ x)
  have c2 : ∀ k, HasCompactSupport fun x => F k x * (φ x * φ x) := fun k => HasCompactSupport.mul_left hc.mul_left
  have id := fun k => int_fderiv (c1 k) (c2 k) (ee k)
  --> id : ∀ (k : Fin 3), Integrable (fun x => (fderiv ℝ (fun x => F k x * (φ x * φ x)) x) (ee k)) volume ∧ ∫ (x : Space), (fderiv ℝ (fun x => F k x * (φ x * φ x)) x) (ee k) = 0
  obtain ⟨D, hD⟩ : ∃ D : Space → ℝ, D = fun x => (∑ k, fderiv ℝ (fun x => F k x * (φ x * φ x)) x (ee k)) / 2 := ⟨_, rfl⟩
  have iD : Integrable D := hD ▸ (integrable_finset_sum _ fun k _ => (id k).1).div_const _
  have zD : ∫ x, D x = 0 := by rw [hD, integral_div, integral_finset_sum _ fun k _ => (id k).1]; simp only [(id _).2]; /-> ⊢ (∑ x, 0) / 2 = 0 -/ simp
  have s := fun A => (S A).sphere (c A) (hZ A) h hc
  --> s : ∀ (A : Fin 5), Integrable (fun x => kin φ x + (S A).Vf (c A) x * φ x ^ 2) volume ∧ 0 ≤ (∫ (x : Space) in Metric.ball (c A) (Rs (sp A)), kin φ x + (S A).Vf (c A) x * φ x ^ 2) + κ * Rs (sp A) ^ 2 * (rob (sp A) * av fun y => φ (c A + Rs (sp A) • y) ^ 2) + ∑ α, ∑ a ∈ range (S A).nb, (∫ (x : Space), (((S A).orb (c A) α) (st ((S A).e a))).fn x * φ x) * ∫ (x : Space), (((S A).orb (c A) α) ((S A).dr (lv α) a)).fn x * φ x
  have iA := fun A (_ : A ∈ univ) => ((s A).1.fun_add iD).indicator (measurableSet_ball (x := c A) (ε := Rs (sp A)))
  --> iA : ∀ A ∈ univ, Integrable ((Metric.ball (c A) (Rs (sp A))).indicator fun i => kin φ i + (S A).Vf (c A) i * φ i ^ 2 + D i) volume
  have m := integral_mono (integrable_finset_sum _ iA) (hi.fun_add iD) fun x => by
    --> x : Space
    --> ⊢ ∑ i, (Metric.ball (c i) (Rs (sp i))).indicator (fun i_1 => kin φ i_1 + (S i).Vf (c i) i_1 * φ i_1 ^ 2 + D i_1) x ≤ kin φ x + v x * φ x ^ 2 + D x
    dsimp only
    by_cases! e : ∃ A, ‖x - c A‖ < Rs (sp A)
    --> e : ∃ A, ‖x - c A‖ < Rs (sp A)
    · obtain ⟨A, e⟩ := e
      --> A : Fin 5;  e : ‖x - c A‖ < Rs (sp A)
      rw [sum_eq_single_of_mem A (mem_univ _) fun B _ n => Set.indicator_of_notMem (by simpa [dist_eq_norm] using dj A B x e n) _,
        Set.indicator_of_mem (mem_ball_iff_norm.2 e)]
      --> ⊢ kin φ x + (S A).Vf (c A) x * φ x ^ 2 + D x ≤ kin φ x + v x * φ x ^ 2 + D x
      gcongr; /-> ⊢ (S A).Vf (c A) x ≤ v x -/ exact hin A x e
    --> e : ∀ (A : Fin 5), Rs (sp A) ≤ ‖x - c A‖
    · rw [sum_eq_zero fun B _ => Set.indicator_of_notMem (by simpa [dist_eq_norm] using e B) _]
      --> ⊢ 0 ≤ kin φ x + v x * φ x ^ 2 + D x
      have a := mul_nonneg (hout x e) (sq_nonneg (φ x))
      --> a : 0 ≤ (v x + ∑ k, ((fderiv ℝ (F k) x) (ee k) - F k x ^ 2) / 2) * φ x ^ 2
      have b : 0 ≤ ∑ k, (fderiv ℝ φ x (ee k) + F k x * φ x) ^ 2 / 2 := by positivity
      simp only [hD, kin, fd_mul (hF _) (h.mul h), fd_mul h h, Fin.sum_univ_three] at a b ⊢
      --> a : 0 ≤ (v x + (((fderiv ℝ (F 0) x) (ee 0) - F 0 x ^ 2) / 2 + ((fderiv ℝ (F 1) x) (ee 1) - F 1 x ^ 2) / 2 + ((fderiv ℝ (F 2) x) (ee 2) - F 2 x ^ 2) / 2)) * φ x ^ 2
      --> b : 0 ≤ ((fderiv ℝ φ x) (ee 0) + F 0 x * φ x) ^ 2 / 2 + ((fderiv ℝ φ x) (ee 1) + F 1 x * φ x) ^ 2 / 2 + ((fderiv ℝ φ x) (ee 2) + F 2 x * φ x) ^ 2 / 2
      --> ⊢ (long)
      linear_combination a + b
  --> m : ∫ (x : Space), ∑ i, (Metric.ball (c i) (Rs (sp i))).indicator (fun i_1 => kin φ i_1 + (S i).Vf (c i) i_1 * φ i_1 ^ 2 + D i_1) x ≤ ∫ (x : Space), kin φ x + v x * φ x ^ 2 + D x
  rw [integral_add hi iD, zD, add_zero, integral_finset_sum _ iA] at m
  --> m : ∑ i, ∫ (a : Space), … … a ≤ ∫ (a : Space), kin φ a + v a * φ a ^ 2
  refine le_trans ?_ (add_le_add m le_rfl)
  --> ⊢ 0 ≤ (∑ i, ∫ (a : Space), (Metric.ball (c i) (Rs (sp i))).indicator (fun i_1 => kin φ i_1 + (S i).Vf (c i) i_1 * φ i_1 ^ 2 + D i_1) a) + …
  rw [← sum_add_distrib]; refine sum_nonneg fun A _ => (s A).2.trans (add_le_add ?_ le_rfl)
  --> A : Fin 5;  x✝ : A ∈ univ
  --> ⊢ (∫ (x : Space) in Metric.ball (c A) (Rs (sp A)), kin φ x + (S A).Vf (c A) x * φ x ^ 2) + κ * Rs (sp A) ^ 2 * (rob (sp A) * av fun y => φ (c A + Rs (sp A) • y) ^ 2) ≤ ∫ (a : Space), (Metric.ball (c A) (Rs (sp A))).indicator (fun i => kin φ i + (S A).Vf (c A) i * φ i ^ 2 + D i) a
  rw [integral_indicator measurableSet_ball, integral_add (s A).1.integrableOn iD.integrableOn, add_le_add_iff_left, hD, integral_div,
    integral_finset_sum _ fun k _ => (id k).1.integrableOn]
  --> ⊢ … ≤ (∑ i, ∫ (a : Space) in Metric.ball (c A) (Rs (sp A)), (fderiv ℝ (fun x => F i x * (φ x * φ x)) a) (ee i)) / 2
  simp only [ball_div (c1 _) (c2 _) _ _ ((S A).rn ▸ (S A).r_nn le_rfl), ← mul_sum]
  --> ⊢ … ≤ (κ * Rs (sp A) ^ 2 * ∑ i, av fun y => ⟪ee i, y⟫ * (F i (c A + Rs (sp A) • y) * (φ (c A + Rs (sp A) • y) * φ (c A + Rs (sp A) • y)))) / 2
  rw [mul_div_assoc, ← av_sum _ fun _ => by fun_prop, div_eq_inv_mul, ← av_mul (rob _), ← av_mul 2⁻¹]
  --> ⊢ (κ * Rs (sp A) ^ 2 * av fun y => rob (sp A) * φ (c A + Rs (sp A) • y) ^ 2) ≤ κ * Rs (sp A) ^ 2 * av fun y => 2⁻¹ * ∑ i, …
  refine mul_le_mul_of_nonneg_left (av_mono (by fun_prop) (by fun_prop) fun y hy => ?_) (by have := κ_pos; /-> this : 0 < κ  ⊢ 0 ≤ κ * Rs (sp A) ^ 2 -/ positivity)
  --> y : Space;  hy : ‖y‖ = 1
  --> ⊢ rob (sp A) * φ (c A + Rs (sp A) • y) ^ 2 ≤ 2⁻¹ * ∑ i, ⟪ee i, y⟫ * (F i (c A + Rs (sp A) • y) * (φ (c A + Rs (sp A) • y) * φ (c A + Rs (sp A) • y)))
  have := mul_le_mul_of_nonneg_right (hb A y hy) (sq_nonneg (φ (c A + Rs (sp A) • y)))
  --> this : rob (sp A) * φ (c A + Rs (sp A) • y) ^ 2 ≤ (∑ k, y.ofLp k * F k (c A + Rs (sp A) • y) / 2) * φ (c A + Rs (sp A) • y) ^ 2
  simp only [real_inner_comm y, inner_ee, Fin.sum_univ_three] at this ⊢; /-> this : … ≤ (y.ofLp 0 * F 0 (c A + Rs (sp A) • y) / 2 + y.ofLp 1 * F 1 (c A + Rs (sp A) • y) / 2 + y.ofLp 2 * F 2 (c A + Rs (sp A) • y) / 2) * φ (c A + Rs (sp A) • y) ^ 2  ⊢ … ≤ 2⁻¹ * (y.ofLp 0 * (F 0 (c A + Rs (sp A) • y) * …) + y.ofLp 1 * (F 1 (c A + Rs (sp A) • y) * (φ (c A + Rs (sp A) • y) * φ (c A + Rs (sp A) • y))) + y.ofLp 2 * (F 2 (c A + Rs (sp A) • y) * (φ (c A + Rs (sp A) • y) * φ (c A + Rs (sp A) • y)))) -/ linear_combination this
end MT
end
/-! ## Gaussian kernels -/
noncomputable section
namespace MT
open Finset MeasureTheory Numerics Real
open scoped RealInnerProductSpace

lemma hoeff {θ : ℝ} (h0 : 0 ≤ θ) (h1 : θ ≤ 1) (s : ℝ) : (1 - θ) * exp (s * -θ) + θ * exp (s * (1 - θ)) ≤ exp (s ^ 2 / 8) := …  -- left out, as it's proved elsewhere
/-- An electron at `x` is shared between two points at most `h` apart, whose mean is `x`. -/
def Snap (x : Space) (h : ℝ) (w : Fin 2 → ℝ) (p : Fin 2 → Space) : Prop :=
  ∃ (θ : ℝ) (e : Space), 0 ≤ θ ∧ θ ≤ 1 ∧ ‖e‖ ≤ h ∧ w 0 = 1 - θ ∧ w 1 = θ ∧ p 0 = x + (-θ) • e ∧ p 1 = x + (1 - θ) • e
lemma nsq (x e y : Space) (t : ℝ) : ‖x + t • e - y‖ ^ 2 = ‖x - y‖ ^ 2 + 2 * t * ⟪x - y, e⟫ + t ^ 2 * ‖e‖ ^ 2 := by
  rw [add_sub_right_comm, norm_add_sq_real, inner_smul_right, norm_smul, mul_pow, norm_eq_abs, sq_abs]; /-> ⊢ ‖x - y‖ ^ 2 + 2 * (t * ⟪x - y, e⟫) + t ^ 2 * ‖e‖ ^ 2 = ‖x - y‖ ^ 2 + 2 * t * ⟪x - y, e⟫ + t ^ 2 * ‖e‖ ^ 2 -/ ring
section
variable {x : Space} {h : ℝ} {w : Fin 2 → ℝ} {p : Fin 2 → Space}
lemma Snap.wts (s : Snap x h w p) : (∀ s, 0 ≤ w s) ∧ w 0 + w 1 = 1 := by
  obtain ⟨θ, e, h0, h1, he, w0, w1, p0, p1⟩ := s
  --> θ : ℝ;  e : Space;  h0 : 0 ≤ θ;  h1 : θ ≤ 1;  he : ‖e‖ ≤ h;  w0 : w 0 = 1 - θ;  w1 : w 1 = θ
  --> p0 : p 0 = x + -θ • e;  p1 : p 1 = x + (1 - θ) • e
  simp [Fin.forall_fin_two, *]
lemma Snap.gauss (s : Snap x h w p) {a : ℝ} (ha : 0 ≤ a) (y : Space) : ∑ s, w s * exp (-a * ‖p s - y‖ ^ 2) ≤ exp (-(a * (1 - a * h ^ 2 / 2)) * ‖x - y‖ ^ 2) := by
  obtain ⟨θ, e, h0, h1, he, w0, w1, p0, p1⟩ := s
  --> θ : ℝ;  e : Space;  h0 : 0 ≤ θ;  h1 : θ ≤ 1;  he : ‖e‖ ≤ h;  w0 : w 0 = 1 - θ;  w1 : w 1 = θ
  --> p0 : p 0 = x + -θ • e;  p1 : p 1 = x + (1 - θ) • e
  have k : ∀ t : ℝ, exp (-a * ‖x + t • e - y‖ ^ 2) ≤ exp (-a * ‖x - y‖ ^ 2) * exp (-2 * a * ⟪x - y, e⟫ * t) := fun t => by
    --> t : ℝ  ⊢ rexp (-a * ‖x + t • e - y‖ ^ 2) ≤ rexp (-a * ‖x - y‖ ^ 2) * rexp (-2 * a * ⟪x - y, e⟫ * t)
    rw [← exp_add, exp_le_exp, nsq]; /-> ⊢ -a * (‖x - y‖ ^ 2 + 2 * t * ⟪x - y, e⟫ + t ^ 2 * ‖e‖ ^ 2) ≤ -a * ‖x - y‖ ^ 2 + -2 * a * ⟪x - y, e⟫ * t -/ linear_combination (by positivity : 0 ≤ a * t ^ 2 * ‖e‖ ^ 2)
  rw [Fin.sum_univ_two, w0, w1, p0, p1]
  --> ⊢ (1 - θ) * rexp (-a * ‖x + -θ • e - y‖ ^ 2) + θ * rexp (-a * ‖x + (1 - θ) • e - y‖ ^ 2) ≤ …
  trans exp (-a * ‖x - y‖ ^ 2) * exp ((-2 * a * ⟪x - y, e⟫) ^ 2 / 8)
  --> ⊢ … ≤ rexp (-a * ‖x - y‖ ^ 2) * rexp ((-2 * a * ⟪x - y, e⟫) ^ 2 / 8)
  · linear_combination mul_le_mul_of_nonneg_left (k (-θ)) (sub_nonneg.2 h1) + mul_le_mul_of_nonneg_left (k (1 - θ)) h0 +
      mul_le_mul_of_nonneg_left (hoeff h0 h1 (-2 * a * ⟪x - y, e⟫)) (exp_pos (-a * ‖x - y‖ ^ 2)).le
  --> ⊢ rexp (-a * ‖x - y‖ ^ 2) * rexp ((-2 * a * ⟪x - y, e⟫) ^ 2 / 8) ≤ …
  have := pow_le_pow_left₀ (abs_nonneg _) ((abs_real_inner_le_norm (x - y) e).trans (mul_le_mul_of_nonneg_left he (norm_nonneg _))) 2
  --> this : |⟪x - y, e⟫| ^ 2 ≤ (‖x - y‖ * h) ^ 2
  rw [sq_abs] at this
  --> this : ⟪x - y, e⟫ ^ 2 ≤ (‖x - y‖ * h) ^ 2
  rw [← exp_add, exp_le_exp]; /-> ⊢ -a * ‖x - y‖ ^ 2 + (-2 * a * ⟪x - y, e⟫) ^ 2 / 8 ≤ -(a * (1 - a * h ^ 2 / 2)) * ‖x - y‖ ^ 2 -/ linear_combination a ^ 2 / 2 * this
lemma Snap.pair (s : Snap x h w p) {y w' p'} (s' : Snap y h w' p') {a : ℝ} (ha : 0 ≤ a) (hb : 0 ≤ a * (1 - a * h ^ 2)) :
    ∑ s, ∑ t, w s * w' t * exp (-a * ‖p s - p' t‖ ^ 2) ≤ exp (-(a * (1 - a * h ^ 2)) * ‖x - y‖ ^ 2) := by
  have q : 0 ≤ a * a * h ^ 2 := by positivity
  have b0 : 0 ≤ a * (1 - a * h ^ 2 / 2) := by linarith
  refine le_trans (sum_le_sum fun i _ => ?_) ((s.gauss b0 y).trans (exp_le_exp.2 (mul_le_mul_of_nonneg_right ?_ (sq_nonneg _))))
  --> i : Fin 2;  x✝ : i ∈ univ
  --> ⊢ ∑ t, w i * w' t * rexp (-a * ‖p i - p' t‖ ^ 2) ≤ w i * rexp (-(a * (1 - a * h ^ 2 / 2)) * ‖p i - y‖ ^ 2)
  · simp only [mul_assoc (w i), ← mul_sum, norm_sub_rev (p i)]; /-> ⊢ w i * ∑ i_1, w' i_1 * rexp (-a * ‖p' i_1 - p i‖ ^ 2) ≤ w i * rexp (-(a * (1 - a * h ^ 2 / 2)) * ‖y - p i‖ ^ 2) -/ exact mul_le_mul_of_nonneg_left (s'.gauss ha _) (s.wts.1 i)
  --> ⊢ -(a * (1 - a * h ^ 2 / 2) * (1 - a * (1 - a * h ^ 2 / 2) * h ^ 2 / 2)) ≤ -(a * (1 - a * h ^ 2))
  · linear_combination h ^ 2 / 2 * pow_le_pow_left₀ b0 (by linarith : _ ≤ a) 2
lemma Snap.coul (s : Snap x h w p) {c : Space} {R : ℝ} (hR : 0 < R) (hx : R ≤ ‖x - c‖) (hp : ∀ s, 0 < ‖p s - c‖) :
    1 / ‖x - c‖ - h ^ 2 / (8 * R ^ 3) ≤ ∑ s, w s / ‖p s - c‖ := by
  obtain ⟨θ, e, h0, h1, he, w0, w1, p0, p1⟩ := s
  --> θ : ℝ;  e : Space;  h0 : 0 ≤ θ;  h1 : θ ≤ 1;  he : ‖e‖ ≤ h;  w0 : w 0 = 1 - θ;  w1 : w 1 = θ
  --> p0 : p 0 = x + -θ • e;  p1 : p 1 = x + (1 - θ) • e
  have d := hR.trans_le hx
  --> d : 0 < ‖x - c‖
  have k : ∀ s, (3 * ‖x - c‖ ^ 2 - ‖p s - c‖ ^ 2) / (2 * ‖x - c‖ ^ 3) ≤ 1 / ‖p s - c‖ := fun s => by
    --> s : Fin 2  ⊢ (3 * ‖x - c‖ ^ 2 - ‖p s - c‖ ^ 2) / (2 * ‖x - c‖ ^ 3) ≤ 1 / ‖p s - c‖
    rw [div_le_div_iff₀ (by positivity) (hp s)]; /-> ⊢ (3 * ‖x - c‖ ^ 2 - ‖p s - c‖ ^ 2) * ‖p s - c‖ ≤ 1 * (2 * ‖x - c‖ ^ 3) -/ linear_combination (by positivity : 0 ≤ (‖p s - c‖ - ‖x - c‖) ^ 2 * (‖p s - c‖ + 2 * ‖x - c‖))
  have a := mul_le_mul_of_nonneg_left (k 0) (sub_nonneg.2 h1); have b := mul_le_mul_of_nonneg_left (k 1) h0
  --> a : (1 - θ) * ((3 * ‖x - c‖ ^ 2 - ‖p 0 - c‖ ^ 2) / (2 * ‖x - c‖ ^ 3)) ≤ (1 - θ) * (1 / ‖p 0 - c‖)
  --> b : θ * ((3 * ‖x - c‖ ^ 2 - ‖p 1 - c‖ ^ 2) / (2 * ‖x - c‖ ^ 3)) ≤ θ * (1 / ‖p 1 - c‖)
  conv_lhs at a => rw [p0, nsq]
  --> a : (1 - θ) * ((3 * ‖x - c‖ ^ 2 - (‖x - c‖ ^ 2 + 2 * -θ * ⟪x - c, e⟫ + (-θ) ^ 2 * ‖e‖ ^ 2)) / (2 * ‖x - c‖ ^ 3)) ≤ (1 - θ) * (1 / ‖p 0 - c‖)
  conv_lhs at b => rw [p1, nsq]
  --> b : θ * ((3 * ‖x - c‖ ^ 2 - (‖x - c‖ ^ 2 + 2 * (1 - θ) * ⟪x - c, e⟫ + (1 - θ) ^ 2 * ‖e‖ ^ 2)) / (2 * ‖x - c‖ ^ 3)) ≤ θ * (1 / ‖p 1 - c‖)
  have m : 4 * θ * (1 - θ) * ‖e‖ ^ 2 / (8 * ‖x - c‖ ^ 3) ≤ 1 * h ^ 2 / (8 * R ^ 3) := by gcongr; /-> ⊢ 4 * θ * (1 - θ) ≤ 1 -/ nlinarith [sq_nonneg (2 * θ - 1)]
  rw [Fin.sum_univ_two, w0, w1, show 1 / ‖x - c‖ = ‖x - c‖ ^ 2 / ‖x - c‖ ^ 3 by field_simp]
  --> ⊢ ‖x - c‖ ^ 2 / ‖x - c‖ ^ 3 - h ^ 2 / (8 * R ^ 3) ≤ (1 - θ) / ‖p 0 - c‖ + θ / ‖p 1 - c‖
  linear_combination a + b + m
end

lemma p32_pos {x : ℝ} (h : 0 < x) : 0 < p32 x := by unfold p32; positivity
lemma gint (a b g : ℝ) (h : 0 < a + b + g) (x y c : Space) :
    ∫ z : Space, exp (-g * ‖z - c‖ ^ 2) * (exp (-a * ‖z - x‖ ^ 2) * exp (-b * ‖z - y‖ ^ 2)) =
    p32 π * (exp (‖a • (x - c) + b • (y - c)‖ ^ 2 / (a + b + g) - a * ‖x - c‖ ^ 2 - b * ‖y - c‖ ^ 2) / p32 (a + b + g)) := by
  obtain ⟨x, rfl⟩ : ∃ u, x = u + c := ⟨x - c, by simp⟩
  --> ⊢ ∫ (z : Space), rexp (-g * ‖z - c‖ ^ 2) * (rexp (-a * ‖z - (x + c)‖ ^ 2) * rexp (-b * ‖z - y‖ ^ 2)) = p32 π * (rexp (‖a • (x + c - c) + b • (y - c)‖ ^ 2 / (a + b + g) - a * ‖x + c - c‖ ^ 2 - b * ‖y - c‖ ^ 2) / p32 (a + b + g))
  obtain ⟨y, rfl⟩ : ∃ u, y = u + c := ⟨y - c, by simp⟩
  --> ⊢ ∫ (z : Space), rexp (-g * ‖z - c‖ ^ 2) * (rexp (-a * ‖z - (x + c)‖ ^ 2) * rexp (-b * ‖z - (y + c)‖ ^ 2)) = p32 π * (rexp (‖a • (x + c - c) + b • (y + c - c)‖ ^ 2 / (a + b + g) - a * ‖x + c - c‖ ^ 2 - b * ‖y + c - c‖ ^ 2) / p32 (a + b + g))
  rw [← integral_add_right_eq_self _ c]; simp only [add_sub_cancel_right, add_sub_add_right_eq_sub]
  --> ⊢ ∫ (x_1 : Space), rexp (-g * ‖x_1‖ ^ 2) * (rexp (-a * ‖x_1 - x‖ ^ 2) * rexp (-b * ‖x_1 - y‖ ^ 2)) ∂volume = p32 π * (rexp (‖a • x + b • y‖ ^ 2 / (a + b + g) - a * ‖x‖ ^ 2 - b * ‖y‖ ^ 2) / p32 (a + b + g))
  have e : ∀ z : Space, exp (-g * ‖z‖ ^ 2) * (exp (-a * ‖z - x‖ ^ 2) * exp (-b * ‖z - y‖ ^ 2)) =
      exp (‖a • x + b • y‖ ^ 2 / (a + b + g) - a * ‖x‖ ^ 2 - b * ‖y‖ ^ 2) * exp (-(a + b + g) * ‖z - (a + b + g)⁻¹ • (a • x + b • y)‖ ^ 2) := fun z => by
    --> z : Space
    --> ⊢ rexp (-g * ‖z‖ ^ 2) * (rexp (-a * ‖z - x‖ ^ 2) * rexp (-b * ‖z - y‖ ^ 2)) = … * rexp (-(a + b + g) * ‖z - (a + b + g)⁻¹ • (a • x + b • y)‖ ^ 2)
    simp only [← exp_add, norm3, PiLp.sub_apply, PiLp.add_apply, PiLp.smul_apply, smul_eq_mul]; congr 1; field_simp; ring
  have r : ∀ x : ℝ, 0 < x → x ^ (((3 : ℕ) : ℝ) / 2) = p32 x := fun x h => by
    --> e : ∀ (z : Space), rexp (-g * ‖z‖ ^ 2) * (rexp (-a * ‖z - x✝‖ ^ 2) * rexp (-b * ‖z - y‖ ^ 2)) = rexp (‖a • x✝ + b • y‖ ^ 2 / (a + b + g) - a * ‖x✝‖ ^ 2 - b * ‖y‖ ^ 2) * rexp (-(a + b + g) * ‖z - (a + b + g)⁻¹ • (a • x✝ + b • y)‖ ^ 2)
    --> x : ℝ;  h : 0 < x  ⊢ x ^ (↑3 / 2) = p32 x
    rw [p32, sqrt_eq_rpow, ← rpow_one_add' h.le (by norm_num)]; /-> ⊢ x ^ (↑3 / 2) = x ^ (1 + 1 / 2) -/ norm_num
  simp only [e]
  --> ⊢ ∫ (x_1 : Space), … * rexp (-(a + b + g) * ‖x_1 - (a + b + g)⁻¹ • (a • x + b • y)‖ ^ 2) ∂volume = p32 π * (rexp (‖a • x + b • y‖ ^ 2 / (a + b + g) - a * ‖x‖ ^ 2 - b * ‖y‖ ^ 2) / p32 (a + b + g))
  rw [integral_const_mul, integral_sub_right_eq_self (fun z : Space => exp (-(a + b + g) * ‖z‖ ^ 2)), GaussianFourier.integral_rexp_neg_mul_sq_norm h,
    finrank_euclideanSpace_fin, div_rpow pi_pos.le h.le, r _ pi_pos, r _ h]; /-> ⊢ … * (p32 π / p32 (a + b + g)) = … -/ ring
def tri (g : ℝ) (c : Space) (a : ℝ) (x : Space) (b : ℝ) (y : Space) : ℝ :=
  exp (‖a • (x - c) + b • (y - c)‖ ^ 2 / (a + b + g) - a * ‖x - c‖ ^ 2 - b * ‖y - c‖ ^ 2) / p32 (a + b + g)
lemma tri0 {a b : ℝ} (h : 0 < a + b) (x y : Space) : tri 0 0 a x b y = exp (-(a * b / (a + b)) * ‖x - y‖ ^ 2) / p32 (a + b) := by
  simp only [tri, sub_zero, add_zero, norm3, PiLp.sub_apply, PiLp.add_apply, PiLp.smul_apply, smul_eq_mul]; congr 2; field_simp; /-> ⊢ (a * x.ofLp 0 + b * y.ofLp 0) ^ 2 + (a * x.ofLp 1 + b * y.ofLp 1) ^ 2 + (a * x.ofLp 2 + b * y.ofLp 2) ^ 2 - a * (a + b) * (x.ofLp 0 ^ 2 + x.ofLp 1 ^ 2 + x.ofLp 2 ^ 2) - b * (a + b) * (y.ofLp 0 ^ 2 + y.ofLp 1 ^ 2 + y.ofLp 2 ^ 2) = -(a * b * ((x.ofLp 0 - y.ofLp 0) ^ 2 + (x.ofLp 1 - y.ofLp 1) ^ 2 + (x.ofLp 2 - y.ofLp 2) ^ 2)) -/ ring
lemma tri1 {a g : ℝ} (h : 0 < 4 * a + g) (c x y : Space) : tri g c (2 * a) x (2 * a) y = exp (-(2 * a - 4 * a ^ 2 / (4 * a + g)) * ‖x - c‖ ^ 2) *
    exp (-(2 * a - 4 * a ^ 2 / (4 * a + g)) * ‖y - c‖ ^ 2) * exp (8 * a ^ 2 / (4 * a + g) * ⟪x - c, y - c⟫) / p32 (4 * a + g) := by
  rw [tri, show 2 * a + 2 * a + g = 4 * a + g by ring]
  --> ⊢ rexp (‖(2 * a) • (x - c) + (2 * a) • (y - c)‖ ^ 2 / (4 * a + g) - 2 * a * ‖x - c‖ ^ 2 - 2 * a * ‖y - c‖ ^ 2) / p32 (4 * a + g) = …
  simp only [← exp_add, norm3, inner3, PiLp.add_apply, PiLp.smul_apply, smul_eq_mul]; congr 2; ring
variable {ι : Type} [Fintype ι]
lemma gsq {g : ℝ} (hg : 0 ≤ g) (c : Space) (w : ι → ℝ) {a : ι → ℝ} (ha : ∀ i, 0 < a i) (p : ι → Space) :
    Integrable (fun z : Space => exp (-g * ‖z - c‖ ^ 2) * (∑ i, w i * exp (-a i * ‖z - p i‖ ^ 2)) ^ 2) ∧
    ∫ z : Space, exp (-g * ‖z - c‖ ^ 2) * (∑ i, w i * exp (-a i * ‖z - p i‖ ^ 2)) ^ 2 = p32 π * ∑ i, ∑ j, w i * w j * tri g c (a i) (p i) (a j) (p j) := by
  have h : ∀ i j, 0 < a i + a j + g := fun i j => by linarith [ha i, ha j]
  have e : ∀ z : Space, exp (-g * ‖z - c‖ ^ 2) * (∑ i, w i * exp (-a i * ‖z - p i‖ ^ 2)) ^ 2 =
      ∑ k : ι × ι, w k.1 * w k.2 * (exp (-g * ‖z - c‖ ^ 2) * (exp (-a k.1 * ‖z - p k.1‖ ^ 2) * exp (-a k.2 * ‖z - p k.2‖ ^ 2))) := fun z => by
    --> z : Space
    --> ⊢ … = ∑ k, w k.1 * w k.2 * (rexp (-g * ‖z - c‖ ^ 2) * (rexp (-a k.1 * ‖z - p k.1‖ ^ 2) * rexp (-a k.2 * ‖z - p k.2‖ ^ 2)))
    rw [sq (∑ _, _), sum_mul_sum, ← Fintype.sum_prod_type', mul_sum]; /-> ⊢ ∑ i, rexp (-g * ‖z - c‖ ^ 2) * (w i.1 * rexp (-a i.1 * ‖z - p i.1‖ ^ 2) * (w i.2 * rexp (-a i.2 * ‖z - p i.2‖ ^ 2))) = … -/ exact sum_congr rfl fun _ _ => by ring
  have i := fun (k : ι × ι) (_ : k ∈ univ) => (Integrable.of_integral_ne_zero ((gint _ _ g (h k.1 k.2) (p k.1) (p k.2) c).trans_ne
    (mul_pos (p32_pos pi_pos) (div_pos (exp_pos _) (p32_pos (h _ _)))).ne')).const_mul (w k.1 * w k.2)
  --> i : ∀ k ∈ univ, Integrable (fun x => w k.1 * w k.2 * (rexp (-g * ‖x - c‖ ^ 2) * (rexp (-a k.1 * ‖x - p k.1‖ ^ 2) * rexp (-a k.2 * ‖x - p k.2‖ ^ 2)))) volume
  simp only [e]; refine ⟨integrable_finset_sum _ i, ?_⟩
  --> ⊢ ∫ (z : Space), ∑ k, w k.1 * w k.2 * (rexp (-g * ‖z - c‖ ^ 2) * (rexp (-a k.1 * ‖z - p k.1‖ ^ 2) * rexp (-a k.2 * ‖z - p k.2‖ ^ 2))) = …
  rw [integral_finset_sum _ i, ← Fintype.sum_prod_type', mul_sum]
  --> ⊢ ∑ i, ∫ (a_1 : Space), w i.1 * w i.2 * (rexp (-g * ‖a_1 - c‖ ^ 2) * (rexp (-a i.1 * ‖a_1 - p i.1‖ ^ 2) * rexp (-a i.2 * ‖a_1 - p i.2‖ ^ 2))) = ∑ i, p32 π * (w i.1 * w i.2 * tri g c (a i.1) (p i.1) (a i.2) (p i.2))
  exact sum_congr rfl fun _ _ => by rw [integral_const_mul, gint _ _ _ (h _ _), tri]; /-> x✝¹ : ι × ι;  x✝ : x✝¹ ∈ univ  ⊢ (long) -/ ring
lemma tri_psd (w : ι → ℝ) {a : ι → ℝ} (ha : ∀ i, 0 < a i) (p : ι → Space) : 0 ≤ ∑ i, ∑ j, w i * w j * tri 0 0 (a i) (p i) (a j) (p j) :=
  nonneg_of_mul_nonneg_right ((integral_nonneg fun _ => by positivity).trans_eq (gsq le_rfl 0 w ha p).2) (p32_pos pi_pos)
lemma tri_share (w : ι → ℝ) {a : ℝ} (ha : 0 < a) (p : ι → Space) {o g : Fin 5 → ℝ} {c : Fin 5 → Space} (hg : ∀ A, 0 ≤ g A)
    (h : ∀ z, ∑ A, o A * exp (-g A * ‖z - c A‖ ^ 2) ≤ 0.999) :
    ∑ A, o A * ∑ i, ∑ j, w i * w j * tri (g A) (c A) a (p i) a (p j) ≤ 0.999 * ∑ i, ∑ j, w i * w j * tri 0 0 a (p i) a (p j) := by
  have k := fun A => gsq (hg A) (c A) w (fun _ => ha) p
  --> k : ∀ (A : Fin 5), Integrable (fun z => rexp (-g A * ‖z - c A‖ ^ 2) * (∑ i, w i * rexp (-a * ‖z - p i‖ ^ 2)) ^ 2) volume ∧ ∫ (z : Space), rexp (-g A * ‖z - c A‖ ^ 2) * (∑ i, w i * rexp (-a * ‖z - p i‖ ^ 2)) ^ 2 = p32 π * ∑ i, ∑ j, w i * w j * tri (g A) (c A) a (p i) a (p j)
  have z := gsq le_rfl 0 w (fun _ => ha) p
  --> z : Integrable (fun z => rexp (-0 * ‖z - 0‖ ^ 2) * (∑ i, w i * rexp (-a * ‖z - p i‖ ^ 2)) ^ 2) volume ∧ ∫ (z : Space), rexp (-0 * ‖z - 0‖ ^ 2) * (∑ i, w i * rexp (-a * ‖z - p i‖ ^ 2)) ^ 2 = p32 π * ∑ i, ∑ j, w i * w j * tri 0 0 a (p i) a (p j)
  have i := fun A (_ : A ∈ univ) => (k A).1.const_mul (o A)
  --> i : ∀ A ∈ univ, Integrable (fun x => o A * (rexp (-g A * ‖x - c A‖ ^ 2) * (∑ i, w i * rexp (-a * ‖x - p i‖ ^ 2)) ^ 2)) volume
  have := integral_mono (integrable_finset_sum _ i) (z.1.const_mul 0.999) fun z => by
    --> z : Space
    --> ⊢ ∑ i, o i * (rexp (-g i * ‖z - c i‖ ^ 2) * (∑ i, w i * rexp (-a * ‖z - p i‖ ^ 2)) ^ 2) ≤ 0.999 * (rexp (-0 * ‖z - 0‖ ^ 2) * (∑ i, w i * rexp (-a * ‖z - p i‖ ^ 2)) ^ 2)
    simp only [← mul_assoc, ← sum_mul, neg_zero, zero_mul, exp_zero, mul_one]; /-> ⊢ (∑ i, o i * rexp (-g i * ‖z - c i‖ ^ 2)) * … ≤ 0.999 * … -/ exact mul_le_mul_of_nonneg_right (h z) (sq_nonneg _)
  --> this : ∫ (x : Space), ∑ i, o i * (rexp (-g i * ‖x - c i‖ ^ 2) * (∑ i, w i * rexp (-a * ‖x - p i‖ ^ 2)) ^ 2) ≤ ∫ (x : Space), 0.999 * (rexp (-0 * ‖x - 0‖ ^ 2) * (∑ i, w i * rexp (-a * ‖x - p i‖ ^ 2)) ^ 2)
  rw [integral_finset_sum _ i] at this
  --> this : ∑ i, ∫ (a_1 : Space), o i * (rexp (-g i * ‖a_1 - c i‖ ^ 2) * (∑ i, w i * rexp (-a * ‖a_1 - p i‖ ^ 2)) ^ 2) ≤ …
  simp only [integral_const_mul, (k _).2, z.2, mul_left_comm _ (p32 π), ← mul_sum] at this
  --> this : p32 π * ∑ i, o i * ∑ i_1, ∑ j, w i_1 * w j * tri (g i) (c i) a (p i_1) a (p j) ≤ p32 π * (0.999 * ∑ i, ∑ j, w i * w j * tri 0 0 a (p i) a (p j))
  exact le_of_mul_le_mul_left this (p32_pos pi_pos)

def QF {X : Type} (K : X → X → ℝ) (w : ι → ℝ) (p : ι → X) : ℝ := ∑ i, ∑ j, w i * w j * K (p i) (p j)
lemma QF_sum {X κ : Type} [Fintype κ] {K : X → X → ℝ} (hK : ∀ x y, K x y = K y x) (w : ι → ℝ) (p : ι → X) (v : κ → ℝ) (q : κ → X) (a b : ℝ) :
    QF K (Sum.elim (a * w ·) (b * v ·)) (Sum.elim p q) = a ^ 2 * QF K w p + 2 * a * b * ∑ i, ∑ j, w i * v j * K (p i) (q j) + b ^ 2 * QF K v q := by
  simp only [QF, Fintype.sum_sum_type, Sum.elim_inl, Sum.elim_inr, sum_add_distrib, hK (q _) (p _), mul_mul_mul_comm a, mul_mul_mul_comm b, mul_comm (v _) (w _),
    mul_assoc (a * _), mul_assoc (b * _), ← mul_sum]
  --> ⊢ a * a * ∑ i, ∑ i_1, w i * w i_1 * K (p i) (p i_1) + b * a * ∑ i, ∑ i_1, w i_1 * v i * K (p i_1) (q i) + (a * b * ∑ i, ∑ i_1, w i * v i_1 * K (p i) (q i_1) + b * b * ∑ i, ∑ i_1, v i * v i_1 * K (q i) (q i_1)) = a ^ 2 * ∑ i, ∑ j, w i * w j * K (p i) (p j) + … + b ^ 2 * ∑ i, ∑ j, v i * v j * K (q i) (q j)
  rw [sum_comm (γ := κ) (α := ι)]; /-> ⊢ … + b * a * ∑ y, ∑ x, w y * v x * K (p y) (q x) + … = … -/ ring
lemma near_min {K : Space → Space → ℝ} (hK : ∀ x y, K x y = K y x) (V : Space → ℝ) (D : ℝ)
    (h : ∀ (ι : Type) [Fintype ι] (w : ι → ℝ) p, 0 ≤ QF K w p - 2 * ∑ i, w i * V (p i) + D) :
    ∃ (κ : Type) (_ : Fintype κ) (v : κ → ℝ) (q : κ → Space), ∀ (w : ι → ℝ) p,
      0.999 * QF K (Sum.elim w v) (Sum.elim p q) ≤ QF K w p - 2 * ∑ i, w i * V (p i) + D + 0.0001 := by
  let s := {r | ∃ (ι : Type) (_ : Fintype ι) (w : ι → ℝ) (p : _), r = QF K w p - 2 * ∑ i, w i * V (p i) + D}
  have lb : ∀ r ∈ s, 0 ≤ r := by rintro _ ⟨ι, _, w, p, rfl⟩; /-> w : ι → ℝ;  p : ι → Space  ⊢ 0 ≤ QF K w p - 2 * ∑ i, w i * V (p i) + D -/ exact h ι w p
  have ne : s.Nonempty := ⟨_, Unit, inferInstance, 0, 0, rfl⟩
  obtain ⟨_, ⟨κ, i, v, q, rfl⟩, lt⟩ := Real.lt_sInf_add_pos ne (ε := 0.0000001) (by norm_num)
  --> κ : Type;  i : Fintype κ;  v : κ → ℝ;  q : κ → Space
  --> lt : QF K v q - 2 * ∑ i, v i * V (q i) + D < sInf s + 1e-7
  refine ⟨κ, i, (-1 * v ·), q, fun w p => ?_⟩
  --> w : ι → ℝ;  p : ι → Space
  --> ⊢ 0.999 * QF K (Sum.elim w fun x => -1 * v x) (Sum.elim p q) ≤ QF K w p - 2 * ∑ i, w i * V (p i) + D + 1e-4
  have a := csInf_le ⟨0, lb⟩ ⟨ι ⊕ κ, inferInstance, Sum.elim (0.001 * w ·) (0.999 * v ·), Sum.elim p q, rfl⟩
  --> a : sInf s ≤ QF K (Sum.elim (fun x => 1e-3 * w x) fun x => 0.999 * v x) (Sum.elim p q) - 2 * ∑ i, Sum.elim (fun x => 1e-3 * w x) (fun x => 0.999 * v x) i * V (Sum.elim p q i) + D
  have b := QF_sum hK w p v q 1 (-1)
  --> b : QF K (Sum.elim (fun x => 1 * w x) fun x => -1 * v x) (Sum.elim p q) = 1 ^ 2 * QF K w p + 2 * 1 * -1 * ∑ i_1, ∑ j, w i_1 * v j * K (p i_1) (q j) + (-1) ^ 2 * QF K v q
  rw [QF_sum hK] at a
  --> a : sInf s ≤ 1e-3 ^ 2 * QF K w p + 2 * 1e-3 * 0.999 * ∑ i_1, ∑ j, w i_1 * v j * K (p i_1) (q j) + 0.999 ^ 2 * QF K v q - … + D
  simp only [one_mul] at b
  --> b : QF K (Sum.elim (fun x => w x) fun x => -1 * v x) (Sum.elim p q) = …
  simp only [Fintype.sum_sum_type, Sum.elim_inl, Sum.elim_inr, mul_assoc _ _ (V _), ← mul_sum] at a
  --> a : sInf s ≤ … - 2 * (1e-3 * ∑ i, w i * V (p i) + 0.999 * ∑ i, v i * V (q i)) + D
  rw [b]; /-> ⊢ 0.999 * (1 ^ 2 * QF K w p + 2 * 1 * -1 * ∑ i_1, ∑ j, w i_1 * v j * K (p i_1) (q j) + (-1) ^ 2 * QF K v q) ≤ … -/ linarith [le_csInf ne lb]

lemma series (L M : ℕ) {b : ℝ} (hb : 0 ≤ b) (w : ι → ℝ) (p : ι → Space) :
    ∑ m ∈ range M, ∑ α : Ix L, b ^ m / m.factorial * cn m (lv α) * (∑ i, w i * ‖p i‖ ^ m * Y α (dir (p i))) ^ 2 ≤ ∑ i, ∑ j, w i * w j * exp (b * ⟪p i, p j⟫) := by
  have s := hasSum_sum fun i (_ : i ∈ univ) => hasSum_sum fun j (_ : j ∈ univ) => (NormedSpace.expSeries_div_hasSum_exp (b * ⟪p i, p j⟫)).mul_left (w i * w j)
  --> s : HasSum (fun b_1 => ∑ i, ∑ i_1, w i * w i_1 * ((b * ⟪p i, p i_1⟫) ^ b_1 / ↑b_1.factorial)) (∑ i, ∑ i_1, w i * w i_1 * NormedSpace.exp (b * ⟪p i, p i_1⟫))
  rw [← exp_eq_exp_ℝ] at s
  --> s : HasSum … (∑ i, ∑ i_1, w i * w i_1 * rexp (b * ⟪p i, p i_1⟫))
  have k : ∀ m : ℕ, ∑ α : Ix L, b ^ m / m.factorial * cn m (lv α) * (∑ i, w i * ‖p i‖ ^ m * Y α (dir (p i))) ^ 2 ≤ ∑ i, ∑ j, w i * w j * ((b * ⟪p i, p j⟫) ^ m / m.factorial) := fun m => by
    --> m : ℕ  ⊢ … ≤ ∑ i, ∑ j, w i * w j * ((b * ⟪p i, p j⟫) ^ m / ↑m.factorial)
    simp only [mul_assoc (b ^ m / _), ← mul_sum]
    --> ⊢ b ^ m / ↑m.factorial * ∑ i, cn m (lv i) * (∑ i_1, w i_1 * ‖p i_1‖ ^ m * Y i (dir (p i_1))) ^ 2 ≤ …
    refine (mul_le_mul_of_nonneg_left (pow_kernel powc m _ _ fun _ => dir_norm _) (by positivity)).trans_eq ?_
    --> ⊢ b ^ m / ↑m.factorial * ∑ i, ∑ j, w i * ‖p i‖ ^ m * (w j * ‖p j‖ ^ m) * ⟪dir (p i), dir (p j)⟫ ^ m = …
    simp only [mul_sum]; refine sum_congr rfl fun i _ => sum_congr rfl fun j _ => ?_
    --> i : ι;  x✝¹ : i ∈ univ;  j : ι;  x✝ : j ∈ univ
    --> ⊢ b ^ m / ↑m.factorial * (w i * ‖p i‖ ^ m * (w j * ‖p j‖ ^ m) * ⟪dir (p i), dir (p j)⟫ ^ m) = …
    conv_rhs => rw [← smul_dir (p i), ← smul_dir (p j), real_inner_smul_left, real_inner_smul_right]
    --> ⊢ … = w i * w j * ((b * (‖p i‖ * (‖p j‖ * ⟪dir (p i), dir (p j)⟫))) ^ m / ↑m.factorial)
    ring
  exact (sum_le_sum fun m _ => k m).trans (sum_le_hasSum _ (fun m _ => (sum_nonneg fun α _ => by have := powc.nonneg m (lv α); positivity).trans (k m)) s)

lemma pairs {N : ℕ} (K G : Fin N → Fin N → ℝ) (d : Fin N → ℝ) (hG : ∀ i j, G i j = G j i) (h : ∀ i j, K i j ≤ G i j) (hd : ∀ i, K i i ≤ d i) :
    ∑ i, ∑ j, K i j ≤ 2 * ∑ i, ∑ j ∈ Iio i, G i j + ∑ i, d i := by
  trans ∑ i, ∑ j, ((if j < i then G i j else 0) + (if i < j then G j i else 0) + if i = j then d i else 0)
  --> ⊢ ∑ i, ∑ j, K i j ≤ ∑ i, ∑ j, (((if j < i then G i j else 0) + if i < j then G j i else 0) + if i = j then d i else 0)
  · refine sum_le_sum fun i _ => sum_le_sum fun j _ => ?_
    --> i : Fin N;  x✝¹ : i ∈ univ;  j : Fin N;  x✝ : j ∈ univ
    --> ⊢ K i j ≤ ((if j < i then G i j else 0) + if i < j then G j i else 0) + if i = j then d i else 0
    have := h i j; have := hG i j; have := hd i; /-> this✝¹ : K i j ≤ G i j;  this✝ : G i j = G j i;  this : K i i ≤ d i -/ grind
  --> ⊢ ∑ i, ∑ j, (((if j < i then G i j else 0) + if i < j then G j i else 0) + if i = j then d i else 0) ≤ 2 * ∑ i, ∑ j < i, G i j + ∑ i, d i
  simp only [sum_add_distrib]
  --> ⊢ (((∑ x, ∑ x_1, if x_1 < x then G x x_1 else 0) + ∑ x, ∑ x_1, if x < x_1 then G x_1 x else 0) + ∑ x, ∑ x_1, if x = x_1 then d x else 0) ≤ 2 * ∑ i, ∑ j < i, G i j + ∑ i, d i
  rw [sum_comm (f := fun i j => if i < j then G j i else 0)]
  --> ⊢ ((… + ∑ y, ∑ x, if x < y then G y x else 0) + …) ≤ 2 * ∑ i, ∑ j < i, G i j + ∑ i, d i
  simp [← filter_gt_eq_Iio, sum_filter, two_mul]
end MT
end
/-! ## Inequalities in space, by subdivision and Taylor models -/
noncomputable section
namespace MT
open Finset Numerics Real

def sq3 (x p : ℕ → ℝ) : ℝ := ∑ k ∈ range 3, (x k - p k) ^ 2
def Ff (t : ℕ) (x : ℕ → ℝ) (k : ℕ) : ℝ := ∑ j ∈ range nJ, AF t j * exp (-be j * sq3 x (pos j)) * (x k - pos j k)
def Gf (t : ℕ) (x : ℕ → ℝ) : ℝ := c0 t + ∑ j ∈ range nJ, (A0 t j + A1 t j * sq3 x (pos j)) * exp (-be j * sq3 x (pos j))
  - ∑ B ∈ range 5, AZ t B / √(sq3 x (npos B)) - (∑ k ∈ range 3, Ff t x k ^ 2) / 2
def Fu (t : ℕ) (x : ℕ → ℝ) (k : ℕ) : ℝ := ∑ j ∈ range (used t), AF t j * exp (-be j * sq3 x (pos j)) * (x k - pos j k)
def Gu (t : ℕ) (x : ℕ → ℝ) : ℝ := c0 t + ∑ j ∈ range (used t), (A0 t j + A1 t j * sq3 x (pos j)) * exp (-be j * sq3 x (pos j))
  - ∑ B ∈ range 5, AZ t B / √(sq3 x (npos B)) - (∑ k ∈ range 3, Fu t x k ^ 2) / 2
lemma Gu_eq (H : Facts) {t} (ht : t < 12) (x) : Gu t x = Gf t x := by
  obtain ⟨a, b⟩ := H.2.2.2.2.2.2.2.2.1 t ht
  --> a : used t ≤ nJ;  b : ∀ j < nJ, j < used t ∨ A0 t j = 0 ∧ A1 t j = 0 ∧ AF t j = 0
  have z := fun j (h : j ∈ range nJ) (n : j ∉ range (used t)) => (b j (mem_range.1 h)).resolve_left (mt mem_range.2 n)
  --> z : ∀ j ∈ range nJ, j ∉ range (used t) → A0 t j = 0 ∧ A1 t j = 0 ∧ AF t j = 0
  have f : ∀ k, Fu t x k = Ff t x k := fun k => sum_subset (range_mono a) fun j h n => by simp [z j h n]
  simp only [Gu, Gf, f]; /-> ⊢ c0 t + ∑ j ∈ range (used t), (A0 t j + A1 t j * sq3 x (pos j)) * rexp (-be j * sq3 x (pos j)) - ∑ B ∈ range 5, AZ t B / √(sq3 x (npos B)) - (∑ x_1 ∈ range 3, Ff t x x_1 ^ 2) / 2 = c0 t + ∑ j ∈ range nJ, (A0 t j + A1 t j * sq3 x (pos j)) * rexp (-be j * sq3 x (pos j)) - ∑ B ∈ range 5, AZ t B / √(sq3 x (npos B)) - (∑ x_1 ∈ range 3, Ff t x x_1 ^ 2) / 2 -/ rw [sum_subset (range_mono a) fun j h n => by simp [z j h n]]
def Reg (t : ℕ) (x : ℕ → ℝ) : Prop := ∀ B < 5, (outs t B = 1 → RN B ≤ √(sq3 x (npos B))) ∧ (ins t B = 1 → √(sq3 x (npos B)) ≤ RN B)
lemma s3 (f : ℕ → ℝ) : ∑ k ∈ range 3, f k = f 0 + f 1 + f 2 := by simp [sum_range_succ]
def vec (x : ℕ → ℝ) : Space := !₂[x 0, x 1, x 2]
lemma sq3_eq (x p) : sq3 x p = ‖vec x - vec p‖ ^ 2 := by simp [sq3, s3, norm3, vec]
lemma rt3 (x p) : √(sq3 x p) = ‖vec x - vec p‖ := by rw [sq3_eq, sqrt_sq (norm_nonneg _)]
lemma amul {a b e : ℝ} (h : |b| ≤ e) : |a * b| ≤ |a| * e := by rw [abs_mul]; gcongr
lemma amul2 {a b c e : ℝ} (k : |a| ≤ c) (h : |b| ≤ e) : |a * b| ≤ c * e := (amul h).trans (mul_le_mul_of_nonneg_right k ((abs_nonneg _).trans h))
lemma taylor3 {L l M m : ℝ} (hl : |L| ≤ l) (h0 : 0 ≤ M) (hm : M ≤ m) : |exp (L - M) - 1 - L - (L ^ 2 / 2 - M)| ≤ rem3 l m ∧
    |exp (L - M) - 1 - L| ≤ m + l ^ 2 / 2 + rem3 l m ∧ |exp (L - M) - 1| ≤ l + (m + l ^ 2 / 2 + rem3 l m) := by
  have aM : |M| ≤ m := by rwa [abs_of_nonneg h0]
  have y : |L - M| ≤ l + m := (abs_sub _ _).trans (add_le_add hl aM)
  have k : |exp (L - M) - (1 + (L - M) + (L - M) ^ 2 / 2)| ≤ if l + m ≤ 1 then 2 / 9 * (l + m) ^ 3 else exp (l + m) := by
    split_ifs with h
    --> h : l + m ≤ 1  ⊢ |rexp (L - M) - (1 + (L - M) + (L - M) ^ 2 / 2)| ≤ 2 / 9 * (l + m) ^ 3
    · have := Real.exp_bound (y.trans h) (n := 3) (by norm_num)
      --> this : |rexp (L - M) - ∑ m ∈ range 3, (L - M) ^ m / ↑m.factorial| ≤ |L - M| ^ 3 * (↑(Nat.succ 3) / (↑(Nat.factorial 3) * ↑3))
      norm_num [s3, Nat.factorial] at this; /-> this : |rexp (L - M) - (1 + (L - M) + (L - M) ^ 2 / 2)| ≤ |L - M| ^ 3 * (2 / 9) -/ linarith [pow_le_pow_left₀ (abs_nonneg _) y 3]
    --> h : ¬l + m ≤ 1  ⊢ |rexp (L - M) - (1 + (L - M) + (L - M) ^ 2 / 2)| ≤ rexp (l + m)
    · have a := exp_le_exp.2 (abs_le.1 y).2; have b := quadratic_le_exp_of_nonneg ((abs_nonneg _).trans y)
      --> a : rexp (L - M) ≤ rexp (l + m);  b : 1 + (l + m) + (l + m) ^ 2 / 2 ≤ rexp (l + m)
      rw [abs_le]; /-> ⊢ -rexp (l + m) ≤ … ∧ rexp (L - M) - (1 + (L - M) + (L - M) ^ 2 / 2) ≤ rexp (l + m) -/ constructor <;> linarith [exp_pos (L - M), (abs_le.1 y).2, (abs_le.1 (amul2 y y)).2, sq_nonneg (L - M + 1)]
  have a := abs_le.1 (amul2 hl aM); have b := abs_le.1 (amul2 aM aM); have c := abs_le.1 (amul2 hl hl)
  --> a : -(l * m) ≤ L * M ∧ L * M ≤ l * m;  b : -(m * m) ≤ M * M ∧ M * M ≤ m * m
  --> c : -(l * l) ≤ L * L ∧ L * L ≤ l * l
  simp only [rem3, abs_le] at k hl ⊢
  --> k : (-…) ≤ rexp (L - M) - (1 + (L - M) + (L - M) ^ 2 / 2) ∧ rexp (L - M) - (1 + (L - M) + (L - M) ^ 2 / 2) ≤ if l + m ≤ 1 then 2 / 9 * (l + m) ^ 3 else rexp (l + m)
  --> hl : -l ≤ L ∧ L ≤ l  ⊢ (long)
  refine ⟨⟨?_, ?_⟩, ⟨?_, ?_⟩, ?_, ?_⟩ <;> linarith [a.1, a.2, b.1, b.2, c.1, c.2, k.1, k.2, hl.1, hl.2]
def poly (d g : ℕ → ℝ) (H : ℕ → ℕ → ℝ) (c : ℝ) : ℝ := ∑ k ∈ range 3, (g k * d k + c * d k ^ 2 + ∑ m ∈ range 3, H k m * (d k * d m))
lemma poly_sum (d) (s : Finset ℕ) (g : ℕ → ℕ → ℝ) (H : ℕ → ℕ → ℕ → ℝ) (c : ℕ → ℝ) :
    ∑ j ∈ s, poly d (g j) (H j) (c j) = poly d (fun k => ∑ j ∈ s, g j k) (fun k m => ∑ j ∈ s, H j k m) (∑ j ∈ s, c j) := by
  simp only [poly, s3, sum_add_distrib, sum_mul]
section
variable {d : ℕ → ℝ} {h : ℝ} (hd : ∀ k < 3, |d k| ≤ h)
include hd
lemma dot_le (g : ℕ → ℝ) : |∑ k ∈ range 3, g k * d k| ≤ h * ∑ k ∈ range 3, |g k| := by
  rw [mul_comm, sum_mul]; /-> ⊢ |∑ k ∈ range 3, g k * d k| ≤ ∑ i ∈ range 3, |g i| * h -/ exact (abs_sum_le_sum_abs _ _).trans (sum_le_sum fun k hk => amul (hd k (mem_range.1 hk)))
lemma dd_le : ∑ k ∈ range 3, d k ^ 2 ≤ (1.7321 * h) ^ 2 := by
  have a := fun k hk => (abs_le.1 (amul2 (hd k hk) (hd k hk))).2
  --> a : ∀ k < 3, d k * d k ≤ h * h
  rw [s3]; /-> ⊢ d 0 ^ 2 + d 1 ^ 2 + d 2 ^ 2 ≤ (1.7321 * h) ^ 2 -/ linarith [a 0 (by omega), a 1 (by omega), a 2 (by omega), sq_nonneg h]
lemma rt_le (x p : ℕ → ℝ) : |√(sq3 (fun k => x k + d k) p) - √(sq3 x p)| ≤ 1.7321 * h := by
  rw [rt3, rt3]; refine (abs_norm_sub_norm_le _ _).trans ?_
  --> ⊢ ‖(vec fun k => x k + d k) - vec p - (vec x - vec p)‖ ≤ 1.7321 * h
  rw [sub_sub_sub_cancel_right, ← rt3]; /-> ⊢ √(sq3 (fun k => x k + d k) x) ≤ 1.7321 * h -/ refine sqrt_le_iff.2 ⟨by linarith [hd 0 (by omega), abs_nonneg (d 0)], by simpa [sq3] using dd_le hd⟩
lemma poly_ge (g H c) : -(h * ∑ k ∈ range 3, |g k|) + h ^ 2 * (∑ k ∈ range 3, ∑ m ∈ range 3, if k = m then min (H k m + c) 0 else -|H k m|) ≤ poly d g H c := by
  rw [show poly d g H c = ∑ k ∈ range 3, g k * d k + ∑ k ∈ range 3, ∑ m ∈ range 3, (H k m + if k = m then c else 0) * (d k * d m) by simp only [poly, s3]; norm_num; ring]
  --> ⊢ … ≤ ∑ k ∈ range 3, g k * d k + ∑ k ∈ range 3, ∑ m ∈ range 3, (H k m + if k = m then c else 0) * (d k * d m)
  refine add_le_add (abs_le.1 (dot_le hd g)).1 ?_
  --> ⊢ (h ^ 2 * ∑ k ∈ range 3, ∑ m ∈ range 3, if k = m then min (H k m + c) 0 else -|H k m|) ≤ ∑ k ∈ range 3, ∑ m ∈ range 3, (H k m + if k = m then c else 0) * (d k * d m)
  simp only [mul_sum]; refine sum_le_sum fun k hk => sum_le_sum fun m hm => ?_
  --> k : ℕ;  hk : k ∈ range 3;  m : ℕ;  hm : m ∈ range 3
  --> ⊢ (h ^ 2 * if k = m then min (H k m + c) 0 else -|H k m|) ≤ (H k m + if k = m then c else 0) * (d k * d m)
  have a := amul2 (hd k (mem_range.1 hk)) (hd m (mem_range.1 hm))
  --> a : |d k * d m| ≤ h * h
  split_ifs with e
  --> e : k = m  ⊢ h ^ 2 * min (H k m + c) 0 ≤ (H k m + c) * (d k * d m)
  · subst e; /-> hm : k ∈ range 3;  a : |d k * d k| ≤ h * h  ⊢ h ^ 2 * min (H k k + c) 0 ≤ (H k k + c) * (d k * d k) -/ nlinarith [min_le_left (H k k + c) 0, min_le_right (H k k + c) 0, (abs_le.1 a).2, mul_self_nonneg (d k)]
  --> e : ¬k = m  ⊢ h ^ 2 * -|H k m| ≤ (H k m + 0) * (d k * d m)
  · linarith [(abs_le.1 (amul (a := H k m) a)).1]

set_option maxHeartbeats 1000000 in
lemma model_le {t x y z} (hb : ∀ j < (used t), 0 < be j) (hZ : ∀ B, 0 ≤ AZ t B) (hR : ∀ B < 5, 0 < RN B) (hn : ∀ B < 5, AZ t B = 0 ∨ 1.7321 * h < rnuc x y z B)
    (hr : Reg t fun k => pick x y z k + d k) : model t x y z h ≤ Gu t fun k => pick x y z k + d k := by
  have rt := fun B => abs_le.1 (rt_le hd (pick x y z) (npos B))
  --> rt : ∀ (B : ℕ), -(1.7321 * h) ≤ √(sq3 (fun k => pick x y z k + d k) (npos B)) - √(sq3 (pick x y z) (npos B)) ∧ √(sq3 (fun k => pick x y z k + d k) (npos B)) - √(sq3 (pick x y z) (npos B)) ≤ 1.7321 * h
  set X := fun k => pick x y z k + d k with hX
  --> ⊢ model t x y z h ≤ Gu t X
  unfold model
  extract_lets rho u s e l e3 e2 F0 dF p w q un rn c2 g lam0 lam dg H
  --> rho : ℝ;  u : ℕ → ℕ → ℝ;  s e l e3 e2 F0 dF p : ℕ → ℝ;  w q un : ℕ → ℕ → ℝ;  rn c2 g lam0 lam : ℕ → ℝ
  --> dg : ℝ;  H : ℕ → ℕ → ℝ  ⊢ (long)
  have h0 : 0 ≤ h := (abs_nonneg _).trans (hd 0 (by omega))
  have dd : |∑ k ∈ range 3, d k ^ 2| ≤ rho ^ 2 := by rw [abs_of_nonneg (by positivity)]; /-> ⊢ ∑ k ∈ range 3, d k ^ 2 ≤ rho ^ 2 -/ exact dd_le hd
  let L := fun j => -(2 * be j) * ∑ k ∈ range 3, u j k * d k
  let M := fun j => be j * ∑ k ∈ range 3, d k ^ 2
  obtain ⟨E, hE, T⟩ : ∃ E : ℕ → ℝ, (∀ j, exp (-be j * sq3 X (pos j)) = e j * E j) ∧
      ∀ j ∈ range (used t), |E j - 1 - L j - (L j ^ 2 / 2 - M j)| ≤ e3 j ∧ |E j - 1 - L j| ≤ e2 j ∧ |E j - 1| ≤ l j + e2 j := by
    refine ⟨fun j => exp (L j - M j), fun j => ?_, fun j hj => ?_⟩
    --> j : ℕ  ⊢ rexp (-be j * sq3 X (pos j)) = e j * (fun j => rexp (L j - M j)) j
    · simp only [e, ← exp_add, s, u, L, M, sq3, s3, X]; congr 1; /-> ⊢ -be j * ((pick x y z 0 + d 0 - pos j 0) ^ 2 + (pick x y z 1 + d 1 - pos j 1) ^ 2 + (pick x y z 2 + d 2 - pos j 2) ^ 2) = -be j * ((pick x y z 0 - pos j 0) ^ 2 + (pick x y z 1 - pos j 1) ^ 2 + (pick x y z 2 - pos j 2) ^ 2) + (-(2 * be j) * ((pick x y z 0 - pos j 0) * d 0 + (pick x y z 1 - pos j 1) * d 1 + (pick x y z 2 - pos j 2) * d 2) - be j * (d 0 ^ 2 + d 1 ^ 2 + d 2 ^ 2)) -/ ring
    --> j : ℕ;  hj : j ∈ range (used t)
    --> ⊢ |(fun j => rexp (L j - M j)) j - 1 - L j - (L j ^ 2 / 2 - M j)| ≤ e3 j ∧ |(fun j => rexp (L j - M j)) j - 1 - L j| ≤ e2 j ∧ |(fun j => rexp (L j - M j)) j - 1| ≤ l j + e2 j
    have b := hb j (mem_range.1 hj)
    --> b : 0 < be j
    exact taylor3 (amul2 (by rw [abs_neg, abs_of_pos (by positivity)]) (dot_le hd (u j))) (by positivity) (mul_le_mul_of_nonneg_left (dd_le hd) b.le)
  have A : ∀ k < 3, (Fu t X k - F0 k) ^ 2 ≤ dF k ^ 2 := fun k hk => by
    --> k : ℕ;  hk : k < 3  ⊢ (Fu t X k - F0 k) ^ 2 ≤ dF k ^ 2
    by_cases t0 : t = 0; swap; /-> t0 : ¬t = 0 -/ simp [Fu, F0, dF, AF, t0]
    --> t0 : t = 0
    rw [← sq_abs]; refine pow_le_pow_left₀ (abs_nonneg _) ?_ 2
    --> ⊢ |Fu t X k - F0 k| ≤ dF k
    simp only [dF, if_pos t0]
    --> ⊢ |Fu t X k - F0 k| ≤ h * ∑ m ∈ range 3, |∑ j ∈ range (used t), AF t j * e j * ((if k = m then 1 else 0) - 2 * be j * u j k * u j m)| + ∑ j ∈ range (used t), |AF t j * e j| * (|u j k| * e2 j + h * (l j + e2 j))
    refine le_trans (le_of_eq (congrArg abs ?_)) ((abs_add_le _ _).trans (add_le_add (dot_le hd _) ((abs_sum_le_sum_abs _ _).trans (sum_le_sum fun j hj =>
      amul (a := AF t j * e j) ((abs_add_le _ _).trans (add_le_add (amul (a := u j k) (T j hj).2.1) (amul2 (hd k hk) (T j hj).2.2)))))))
    --> ⊢ Fu t X k - F0 k = ∑ k_1 ∈ range 3, (∑ j ∈ range (used t), AF t j * e j * ((if k = k_1 then 1 else 0) - 2 * be j * u j k * u j k_1)) * d k_1 + ∑ i ∈ range (used t), AF t i * e i * (u i k * (E i - 1 - L i) + d k * (E i - 1))
    simp only [Fu, F0, hE, s3, sum_mul, ← sum_add_distrib, ← sum_sub_distrib]; refine sum_congr rfl fun j _ => ?_
    --> j : ℕ;  x✝ : j ∈ range (used t)
    --> ⊢ AF t j * (e j * E j) * (X k - pos j k) - AF t j * e j * u j k = AF t j * e j * ((if k = 0 then 1 else 0) - 2 * be j * u j k * u j 0) * d 0 + AF t j * e j * ((if k = 1 then 1 else 0) - 2 * be j * u j k * u j 1) * d 1 + AF t j * e j * ((if k = 2 then 1 else 0) - 2 * be j * u j k * u j 2) * d 2 + AF t j * e j * (u j k * (E j - 1 - L j) + d k * (E j - 1))
    simp only [L, s3, X, u]; interval_cases k <;> norm_num <;> ring
  have B : ∑ j ∈ range (used t), (p j - (|p j| * e3 j + h * (∑ k ∈ range 3, |w j k|) * e2 j + |e j * A1 t j| * rho ^ 2 * (l j + e2 j)) +
      poly d (fun k => w j k - 2 * be j * p j * u j k) (fun k m => q j k * u j m) (e j * A1 t j - be j * p j)) ≤
      ∑ j ∈ range (used t), (A0 t j + A1 t j * sq3 X (pos j)) * exp (-be j * sq3 X (pos j)) - (F0 0 * Fu t X 0 + F0 1 * Fu t X 1 + F0 2 * Fu t X 2) := by
    conv_rhs => simp only [Fu, hE, mul_sum, ← sum_add_distrib, ← sum_sub_distrib]
    --> ⊢ … ≤ ∑ x ∈ range (used t), ((A0 t x + A1 t x * sq3 X (pos x)) * (e x * E x) - (F0 0 * (AF t x * (e x * E x) * (X 0 - pos x 0)) + F0 1 * (AF t x * (e x * E x) * (X 1 - pos x 1)) + F0 2 * (AF t x * (e x * E x) * (X 2 - pos x 2))))
    refine sum_le_sum fun j hj => ?_
    --> j : ℕ;  hj : j ∈ range (used t)
    --> ⊢ … + … ≤ (A0 t j + A1 t j * sq3 X (pos j)) * (e j * E j) - (F0 0 * (AF t j * (e j * E j) * (X 0 - pos j 0)) + F0 1 * (AF t j * (e j * E j) * (X 1 - pos j 1)) + F0 2 * (AF t j * (e j * E j) * (X 2 - pos j 2)))
    have := add_le_add (add_le_add (abs_le.1 (amul (a := p j) (T j hj).1)).1 (abs_le.1 (amul2 (dot_le hd (w j)) (T j hj).2.1)).1) (abs_le.1 (amul2 (amul (a := e j * A1 t j) dd) (T j hj).2.2)).1
    --> this : -(|p j| * e3 j) + -((h * ∑ k ∈ range 3, |w j k|) * e2 j) + -(|e j * A1 t j| * rho ^ 2 * (l j + e2 j)) ≤ p j * (E j - 1 - L j - (L j ^ 2 / 2 - M j)) + (∑ k ∈ range 3, w j k * d k) * (E j - 1 - L j) + (e j * A1 t j * ∑ k ∈ range 3, d k ^ 2) * (E j - 1)
    generalize |p j| = a1, ∑ k ∈ range 3, |w j k| = a2 at this ⊢
    --> a1 a2 : ℝ;  this : -(a1 * e3 j) + -(h * a2 * e2 j) + … ≤ …
    --> ⊢ p j - (a1 * e3 j + h * a2 * e2 j + …) + … ≤ …
    simp only [poly, s3, q, p, w, L, M, s, sq3, X, u] at this ⊢
    linear_combination this
  have C : ∑ B ∈ range 5, (-AZ t B / rn B - c2 B * (4 * rn B * rho ^ 3 + rho ^ 4) - lam B * (rn B ^ 2 - RN B ^ 2) +
      poly d (fun k => AZ t B / rn B ^ 3 * un B k + -2 * lam B * un B k) (fun k m => -4 * c2 B * un B k * un B m) (AZ t B / (2 * rn B ^ 3) - lam B)) ≤
      -∑ B ∈ range 5, AZ t B / √(sq3 X (npos B)) := by
    rw [← sum_neg_distrib]; refine sum_le_sum fun B hB => ?_
    --> B : ℕ;  hB : B ∈ range 5  ⊢ … + … ≤ -(AZ t B / √(sq3 X (npos B)))
    rw [mem_range] at hB
    --> hB : B < 5
    have r0 : rn B ^ 2 = ∑ k ∈ range 3, un B k ^ 2 := sq_sqrt (by positivity)
    have r2 : √(sq3 X (npos B)) ^ 2 = rn B ^ 2 + 2 * ∑ k ∈ range 3, un B k * d k + ∑ k ∈ range 3, d k ^ 2 := by
      rw [sq_sqrt (by unfold sq3; positivity), r0]; simp only [sq3, s3, X, un]; /-> ⊢ (pick x y z 0 + d 0 - npos B 0) ^ 2 + (pick x y z 1 + d 1 - npos B 1) ^ 2 + (pick x y z 2 + d 2 - npos B 2) ^ 2 = (pick x y z 0 - npos B 0) ^ 2 + (pick x y z 1 - npos B 1) ^ 2 + (pick x y z 2 - npos B 2) ^ 2 + 2 * ((pick x y z 0 - npos B 0) * d 0 + (pick x y z 1 - npos B 1) * d 1 + (pick x y z 2 - npos B 2) * d 2) + (d 0 ^ 2 + d 1 ^ 2 + d 2 ^ 2) -/ ring
    have r1 : -rho ≤ √(sq3 X (npos B)) - rn B := (rt B).1
    have r3 := hr B hB; have r4 := sqrt_nonneg (sq3 X (npos B)); have r5 : 0 ≤ rn B := sqrt_nonneg _
    --> r3 : (outs t B = 1 → RN B ≤ √(sq3 X (npos B))) ∧ (ins t B = 1 → √(sq3 X (npos B)) ≤ RN B)
    --> r4 : 0 ≤ √(sq3 X (npos B))
    have r6 : 0 ≤ rho := by positivity
    generalize √(sq3 X (npos B)) = r at r1 r2 r3 r4 ⊢
    --> r : ℝ;  r1 : -rho ≤ r - rn B
    --> r2 : r ^ 2 = rn B ^ 2 + 2 * ∑ k ∈ range 3, un B k * d k + ∑ k ∈ range 3, d k ^ 2
    --> r3 : (outs t B = 1 → RN B ≤ r) ∧ (ins t B = 1 → r ≤ RN B);  r4 : 0 ≤ r  ⊢ … ≤ -(AZ t B / r)
    have a : 0 ≤ lam B * (r ^ 2 - RN B ^ 2) := by
      simp only [lam, add_mul]; refine add_nonneg ?_ ?_ <;> split_ifs with k
      --> k : outs t B = 1  ⊢ 0 ≤ max (lam0 B) 0 * (r ^ 2 - RN B ^ 2)
      exacts [mul_nonneg (le_max_right _ _) (sub_nonneg.2 (pow_le_pow_left₀ (hR B hB).le (r3.1 k) 2)), by simp,
        mul_nonneg_of_nonpos_of_nonpos (min_le_right _ _) (sub_nonpos.2 (pow_le_pow_left₀ r4 (r3.2 k) 2)), by simp]
    have b : AZ t B / r ≤ AZ t B / rn B - AZ t B / (2 * rn B ^ 3) * (r ^ 2 - rn B ^ 2) + c2 B * (4 * (∑ k ∈ range 3, un B k * d k) ^ 2 + 4 * rn B * rho ^ 3 + rho ^ 4) := by
      rcases hn B hB with k | (k : rho < rn B); /-> k : AZ t B = 0 -/ simp [c2, k]
      --> k : rho < rn B
      have p1 := sub_pos.2 k; have p2 := r6.trans_lt k; have p3 : 0 < r := by linarith
      --> p1 : 0 < rn B - rho;  p2 : 0 < rn B
      have cs : |∑ k ∈ range 3, un B k * d k| ≤ rn B * rho := abs_le_of_sq_le_sq ((sum_mul_sq_le_sq_mul_sq _ _ _).trans
        (by rw [← r0, mul_pow]; exact mul_le_mul_of_nonneg_left (dd_le hd) (sq_nonneg _))) (by positivity)
      have d2 : (r ^ 2 - rn B ^ 2) ^ 2 ≤ 4 * (∑ k ∈ range 3, un B k * d k) ^ 2 + 4 * rn B * rho ^ 3 + rho ^ 4 := by
        rw [r2]; /-> ⊢ (rn B ^ 2 + 2 * ∑ k ∈ range 3, un B k * d k + ∑ k ∈ range 3, d k ^ 2 - rn B ^ 2) ^ 2 ≤ … -/ linear_combination 4 * (abs_le.1 (amul2 cs dd)).2 + (abs_le.1 (amul2 dd dd)).2
      have d3 : (r + 2 * rn B) / (2 * rn B ^ 3 * r * (r + rn B) ^ 2) ≤ 3 / (8 * rn B ^ 3 * (rn B - rho) ^ 2) := by
        rw [div_le_div_iff₀ (by positivity) (by positivity)]
        --> ⊢ (r + 2 * rn B) * (8 * rn B ^ 3 * (rn B - rho) ^ 2) ≤ 3 * (2 * rn B ^ 3 * r * (r + rn B) ^ 2)
        have m : (rn B - rho) * (rn B - rho) ≤ r * rn B := mul_le_mul (by linarith) (by linarith) p1.le r4
        have : 4 * (r + 2 * rn B) * (rn B - rho) ^ 2 ≤ 3 * r * (r + rn B) ^ 2 := by
          obtain ⟨a, ha, rfl⟩ : ∃ a, 0 ≤ a ∧ r = rn B - rho + a := ⟨r - (rn B - rho), by linarith, by ring⟩
          --> ⊢ 4 * (rn B - rho + a✝ + 2 * rn B) * (rn B - rho) ^ 2 ≤ 3 * (rn B - rho + a✝) * (rn B - rho + a✝ + rn B) ^ 2
          obtain ⟨b, hb, e⟩ : ∃ b, 0 ≤ b ∧ rn B = b + rho := ⟨_, p1.le, by ring⟩
          rw [e, ← sub_nonneg]; ring_nf; /-> ⊢ 0 ≤ b * rho * a✝ * 18 + b * rho ^ 2 * 3 + b * a✝ ^ 2 * 15 + b ^ 2 * rho * 4 + b ^ 2 * a✝ * 20 + rho * a✝ ^ 2 * 6 + rho ^ 2 * a✝ * 3 + a✝ ^ 3 * 3 -/ positivity
        linear_combination 2 * rn B ^ 3 * this
      have d4 := mul_le_mul_of_nonneg_left (mul_le_mul d3 d2 (sq_nonneg _) (by positivity)) (hZ B)
      --> d4 : AZ t B * ((r + 2 * rn B) / (2 * rn B ^ 3 * r * (r + rn B) ^ 2) * (r ^ 2 - rn B ^ 2) ^ 2) ≤ AZ t B * (3 / (8 * rn B ^ 3 * (rn B - rho) ^ 2) * (4 * (∑ k ∈ range 3, un B k * d k) ^ 2 + 4 * rn B * rho ^ 3 + rho ^ 4))
      rw [show (r + 2 * rn B) / (2 * rn B ^ 3 * r * (r + rn B) ^ 2) * (r ^ 2 - rn B ^ 2) ^ 2 = 1 / r - 1 / rn B + (r ^ 2 - rn B ^ 2) / (2 * rn B ^ 3) by field_simp; ring, ← mul_assoc] at d4
      --> d4 : AZ t B * (1 / r - 1 / rn B + (r ^ 2 - rn B ^ 2) / (2 * rn B ^ 3)) ≤ AZ t B * (3 / (8 * rn B ^ 3 * (rn B - rho) ^ 2)) * …
      change _ ≤ c2 B * _ at d4; /-> d4 : AZ t B * (1 / r - 1 / rn B + (r ^ 2 - rn B ^ 2) / (2 * rn B ^ 3)) ≤ c2 B * (4 * (∑ k ∈ range 3, un B k * d k) ^ 2 + 4 * rn B * rho ^ 3 + rho ^ 4) -/ linear_combination d4
    rw [r2] at a b; simp only [poly, s3] at a b ⊢; /-> a : 0 ≤ lam B * (rn B ^ 2 + 2 * (un B 0 * d 0 + un B 1 * d 1 + un B 2 * d 2) + (d 0 ^ 2 + d 1 ^ 2 + d 2 ^ 2) - RN B ^ 2);  b : AZ t B / r ≤ AZ t B / rn B - AZ t B / (2 * rn B ^ 3) * (rn B ^ 2 + 2 * (un B 0 * d 0 + un B 1 * d 1 + un B 2 * d 2) + (d 0 ^ 2 + d 1 ^ 2 + d 2 ^ 2) - rn B ^ 2) + c2 B * (4 * (un B 0 * d 0 + un B 1 * d 1 + un B 2 * d 2) ^ 2 + 4 * rn B * rho ^ 3 + rho ^ 4)  ⊢ (long) -/ linear_combination a + b
  rw [sum_add_distrib, poly_sum] at B C
  --> B : ∑ x ∈ range (used t), (p x - (|p x| * e3 x + (h * ∑ k ∈ range 3, |w x k|) * e2 x + |e x * A1 t x| * rho ^ 2 * (l x + e2 x))) + poly d (fun k => ∑ j ∈ range (used t), (w j k - 2 * be j * p j * u j k)) (fun k m => ∑ j ∈ range (used t), q j k * u j m) (∑ j ∈ range (used t), (e j * A1 t j - be j * p j)) ≤ …
  --> C : ∑ x ∈ range 5, (-AZ t x / rn x - c2 x * (4 * rn x * rho ^ 3 + rho ^ 4) - lam x * (rn x ^ 2 - RN x ^ 2)) + poly d (fun k => ∑ j ∈ range 5, (AZ t j / rn j ^ 3 * un j k + -2 * lam j * un j k)) (fun k m => ∑ j ∈ range 5, -4 * c2 j * un j k * un j m) (∑ j ∈ range 5, (AZ t j / (2 * rn j ^ 3) - lam j)) ≤ …
  --> ⊢ (long)
  have D := poly_ge hd (fun k => g k + ∑ B ∈ range 5, -2 * lam B * un B k) H dg
  --> D : (-(h * ∑ k ∈ range 3, |g k + ∑ B ∈ range 5, -2 * lam B * un B k|) + h ^ 2 * ∑ k ∈ range 3, ∑ m ∈ range 3, if k = m then min (H k m + dg) 0 else -|H k m|) ≤ poly d (fun k => g k + ∑ B ∈ range 5, -2 * lam B * un B k) H dg
  --> ⊢ (long)
  conv_rhs at D => simp only [poly, s3, g, H, dg]
  conv_lhs at B => rhs; simp only [poly, s3]
  conv_lhs at C => rhs; simp only [poly, s3, sum_add_distrib]
  rw [Gu, s3 fun k => Fu t X k ^ 2, s3 fun k => F0 k ^ 2 - dF k ^ 2]
  linarith only [A 0 (by omega), A 1 (by omega), A 2 (by omega), B, C, D]
end

lemma AZ_nn (H : Facts) (t B) : 0 ≤ AZ t B := by have := H.2.2.2.2.2.1.2; unfold AZ ZN; /-> this : 0 ≤ ZC  ⊢ 0 ≤ if t = 0 ∨ 1 < t ∧ t < 7 ∧ t ≠ B + 2 then if B = 0 then ZC else 9 else 0 -/ positivity
lemma fails_ok (H : Facts) {t} (ht : t < 12) {X : ℕ → ℝ} (hr : Reg t X) (hs : ∀ k < 3, sym t k ≠ 0 → 0 ≤ X k) (n : ℕ) :
    ∀ x y z h, fails t n x y z h = 0 → (∀ k < 3, |X k - pick x y z k| ≤ h) → 0 ≤ Gf t X := by
  induction n using Nat.strong_induction_on with | _ n ih => ?_
  --> ih : ∀ m < n, ∀ (x y z h : ℝ), fails t m x y z h = 0 → (∀ k < 3, |X k - pick x y z k| ≤ h) → 0 ≤ Gf t X
  intro x y z h f hd
  --> x y z h : ℝ;  f : fails t n x y z h = 0;  hd : ∀ k < 3, |X k - pick x y z k| ≤ h
  rw [fails.eq_def] at f
  --> f : (if passes t x y z h = 1 then 0 else if n = 0 then 1 + size 99 else ∑ i ∈ range (8 / wide n), ∑ j ∈ range (wide n), fails t (n - 1) (half x h (i * wide n + j)) (half y h ((i * wide n + j) / 2)) (half z h ((i * wide n + j) / 4)) (h / 2)) = 0
  split_ifs at f with p n0
  --> p : passes t x y z h = 1;  f : 0 = 0
  · have e : X = fun k => pick x y z k + (X k - pick x y z k) := by simp
    simp only [passes, ite_eq_left_iff, zero_ne_one, imp_false, not_not, ne_eq, sum_eq_zero_iff, mem_range, ite_eq_right_iff, one_ne_zero, not_forall, exists_prop] at p
    --> p : (∃ x_1 < 3, ¬sym t x_1 = 0 ∧ pick x y z x_1 + h < 0) ∨ (∃ x_1 < 5, outs t x_1 = 1 ∧ rnuc x y z x_1 + 1.7321 * h < RN x_1 ∨ ins t x_1 = 1 ∧ RN x_1 < rnuc x y z x_1 - 1.7321 * h) ∨ (∀ i < 5, AZ t i = 0 ∨ 1.7321 * h < rnuc x y z i) ∧ 0 ≤ model t x y z h
    rcases p with ⟨k, hk, a, b⟩ | ⟨B, hB, a⟩ | ⟨a, b⟩
    --> k : ℕ;  hk : k < 3;  a : ¬sym t k = 0;  b : pick x y z k + h < 0
    · linarith [hs k hk a, (abs_le.1 (hd k hk)).2]
    --> B : ℕ;  hB : B < 5
    --> a : outs t B = 1 ∧ rnuc x y z B + 1.7321 * h < RN B ∨ ins t B = 1 ∧ RN B < rnuc x y z B - 1.7321 * h
    · have r := abs_le.1 (rt_le hd (pick x y z) (npos B))
      --> r : -(1.7321 * h) ≤ √(sq3 (fun k => pick x y z k + (X k - pick x y z k)) (npos B)) - √(sq3 (pick x y z) (npos B)) ∧ √(sq3 (fun k => pick x y z k + (X k - pick x y z k)) (npos B)) - √(sq3 (pick x y z) (npos B)) ≤ 1.7321 * h
      rw [← e, show √(sq3 (pick x y z) (npos B)) = rnuc x y z B from rfl] at r
      --> r : -(1.7321 * h) ≤ √(sq3 X (npos B)) - rnuc x y z B ∧ √(sq3 X (npos B)) - rnuc x y z B ≤ 1.7321 * h
      rcases a with a | a; linarith [(hr B hB).1 a.1, a.2, r.2]; /-> a : ins t B = 1 ∧ RN B < rnuc x y z B - 1.7321 * h -/ linarith [(hr B hB).2 a.1, a.2, r.1]
    --> a : ∀ i < 5, AZ t i = 0 ∨ 1.7321 * h < rnuc x y z i;  b : 0 ≤ model t x y z h
    · rw [← Gu_eq H ht]; rw [e] at hr ⊢; /-> hr : Reg t fun k => pick x y z k + (X k - pick x y z k)  ⊢ 0 ≤ Gu t fun k => pick x y z k + (X k - pick x y z k) -/ exact b.trans (model_le hd (fun j hj => (H.2.2.1 j (hj.trans_le (H.2.2.2.2.2.2.2.2.1 t ht).1)).1) (AZ_nn H t) (fun B hB => (H.2.2.2.1.2.2.2 B hB).1) a hr)
  --> p : ¬passes t x y z h = 1;  n0 : n = 0;  f : 1 + size 99 = 0
  · omega
  --> p : ¬passes t x y z h = 1;  n0 : ¬n = 0
  --> f : ∑ i ∈ range (8 / wide n), ∑ j ∈ range (wide n), fails t (n - 1) (half x h (i * wide n + j)) (half y h ((i * wide n + j) / 2)) (half z h ((i * wide n + j) / 4)) (h / 2) = 0
  have hf : ∀ k < 3, ∃ i < 2, ∀ j, j % 2 = i → |X k - half (pick x y z k) h j| ≤ h / 2 := fun k hk => by
    --> k : ℕ;  hk : k < 3  ⊢ ∃ i < 2, ∀ (j : ℕ), j % 2 = i → |X k - half (pick x y z k) h j| ≤ h / 2
    have := abs_le.1 (hd k hk)
    --> this : -h ≤ X k - pick x y z k ∧ X k - pick x y z k ≤ h
    rcases le_total (X k) (pick x y z k) with c | c
    --> c : X k ≤ pick x y z k
    · exact ⟨0, by omega, fun j e => by rw [half, if_pos e, abs_le]; /-> j : ℕ;  e : j % 2 = 0  ⊢ -(h / 2) ≤ X k - (pick x y z k - h / 2) ∧ X k - (pick x y z k - h / 2) ≤ h / 2 -/ constructor <;> linarith⟩
    --> c : pick x y z k ≤ X k
    · exact ⟨1, by omega, fun j e => by rw [half, if_neg (by omega), abs_le]; /-> j : ℕ;  e : j % 2 = 1  ⊢ -(h / 2) ≤ X k - (pick x y z k + h / 2) ∧ X k - (pick x y z k + h / 2) ≤ h / 2 -/ constructor <;> linarith⟩
  obtain ⟨a, a2, ha⟩ := hf 0 (by omega); obtain ⟨b, b2, hb⟩ := hf 1 (by omega); obtain ⟨c, c2, hc⟩ := hf 2 (by omega)
  --> a : ℕ;  a2 : a < 2;  ha : ∀ (j : ℕ), j % 2 = a → |X 0 - half (pick x y z 0) h j| ≤ h / 2;  b : ℕ
  --> b2 : b < 2;  hb : ∀ (j : ℕ), j % 2 = b → |X 1 - half (pick x y z 1) h j| ≤ h / 2;  c : ℕ;  c2 : c < 2
  --> hc : ∀ (j : ℕ), j % 2 = c → |X 2 - half (pick x y z 2) h j| ≤ h / 2
  simp only [sum_eq_zero_iff, mem_range] at f
  --> f : ∀ i < 8 / wide n, ∀ i_1 < wide n, fails t (n - 1) (half x h (i * wide n + i_1)) (half y h ((i * wide n + i_1) / 2)) (half z h ((i * wide n + i_1) / 4)) (h / 2) = 0
  have f2 := f ((a + 2 * b + 4 * c) / wide n) (by unfold wide; split_ifs <;> omega) ((a + 2 * b + 4 * c) % wide n) (by unfold wide; /-> ⊢ ((a + 2 * b + 4 * c) % if n = 9 then 8 else 2) < if n = 9 then 8 else 2 -/ split_ifs <;> omega)
  --> f2 : fails t (n - 1) (half x h ((a + 2 * b + 4 * c) / wide n * wide n + (a + 2 * b + 4 * c) % wide n)) (half y h (((a + 2 * b + 4 * c) / wide n * wide n + (a + 2 * b + 4 * c) % wide n) / 2)) (half z h (((a + 2 * b + 4 * c) / wide n * wide n + (a + 2 * b + 4 * c) % wide n) / 4)) (h / 2) = 0
  rw [Nat.div_add_mod'] at f2
  --> f2 : fails t (n - 1) (half x h (a + 2 * b + 4 * c)) (half y h ((a + 2 * b + 4 * c) / 2)) (half z h ((a + 2 * b + 4 * c) / 4)) (h / 2) = 0
  refine ih _ (by omega) _ _ _ _ f2 fun k hk => ?_
  --> k : ℕ;  hk : k < 3
  --> ⊢ |X k - pick (half x h (a + 2 * b + 4 * c)) (half y h ((a + 2 * b + 4 * c) / 2)) (half z h ((a + 2 * b + 4 * c) / 4)) k| ≤ h / 2
  interval_cases k; /-> hk : 0 < 3  ⊢ |X 0 - pick (half x h (a + 2 * b + 4 * c)) … … 0| ≤ h / 2 -/ exacts [ha _ (by omega), hb _ (by omega), hc _ (by omega)]

lemma task_pos (H : Facts) {t} (ht : t < 12) {X : ℕ → ℝ} (hr : Reg t X) (hs : ∀ k < 3, sym t k ≠ 0 → 0 ≤ X k) : 0 ≤ Gf t X := by
  obtain ⟨-, -, hb, ⟨-, -, -, hN⟩, -, ⟨far, -⟩, f1, f2, f3, -⟩ := id H
  --> hb : ∀ j < nJ, 0 < be j ∧ ∀ k < 3, |pos j k| ≤ 100
  --> hN : ∀ A < 5, 0 < RN A ∧ RN A ≤ 100 ∧ (∀ k < 3, |npos A k| ≤ 100) ∧ (∀ B < 5, A = B ∨ (RN A + RN B) ^ 2 < ∑ k ∈ range 3, (npos A k - npos B k) ^ 2) ∧ ∀ i < nO, jo A i < nJ ∧ be (jo A i) = vbe (min A 1) i ∧ ∀ k < 3, unit (jo A i) k = nu A k
  --> far : ∀ t < 2, 0 ≤ c0 t - ∑ j ∈ range nJ, (|A0 t j| / (be j * ↑(4000 ^ 2)) + 2 * |A1 t j| / (be j * 4000) ^ 2) - ∑ B ∈ range 5, AZ t B / 4000 - 1.5 * (∑ j ∈ range nJ, |AF t j| / (be j * 4000)) ^ 2
  --> f1 : ∀ t < 2, fails t 24 (-1e-7) (-1e-7) (-1e-7) 8192 = 0
  --> f2 : ∀ t < 10, fails ((t + 5) % 10 + 2) 24 (-1e-7) (-1e-7) (-1e-7) 8192 = 0
  --> f3 : ∀ t < 12, used t ≤ nJ ∧ ∀ j < nJ, j < used t ∨ A0 t j = 0 ∧ A1 t j = 0 ∧ AF t j = 0
  by_cases! hd : ∀ k < 3, |X k - pick (-0.0000001) (-0.0000001) (-0.0000001) k| ≤ 8192
  --> hd : ∀ k < 3, |X k - pick (-1e-7) (-1e-7) (-1e-7) k| ≤ 8192
  · refine fails_ok H ht hr hs 24 _ _ _ _ ?_ hd
    --> ⊢ fails t 24 (-1e-7) (-1e-7) (-1e-7) 8192 = 0
    by_cases a : t < 2; /-> a : t < 2 -/ exact f1 t a
    --> a : ¬t < 2
    rw [show t = ((t + 3) % 10 + 5) % 10 + 2 by omega]; /-> ⊢ fails (((t + 3) % 10 + 5) % 10 + 2) 24 (-1e-7) (-1e-7) (-1e-7) 8192 = 0 -/ exact f2 _ (by omega)
  --> hd : ∃ k < 3, 8192 < |X k - pick (-1e-7) (-1e-7) (-1e-7) k|
  obtain ⟨k, hk, big⟩ := hd
  --> k : ℕ;  hk : k < 3;  big : 8192 < |X k - pick (-1e-7) (-1e-7) (-1e-7) k|
  have d : ∀ p : ℕ → ℝ, |p k| ≤ 100 → 4000 ≤ √(sq3 X p) := fun p hp => by
    --> p : ℕ → ℝ;  hp : |p k| ≤ 100  ⊢ 4000 ≤ √(sq3 X p)
    refine le_trans ?_ (abs_le_sqrt (single_le_sum (f := fun k => (X k - p k) ^ 2) (fun _ _ => sq_nonneg _) (mem_range.2 hk)))
    --> ⊢ 4000 ≤ |X k - p k|
    simp only [pick, ite_self, lt_abs] at big; rw [abs_le] at hp; rw [le_abs]
    --> hp : -100 ≤ p k ∧ p k ≤ 100;  big : 8192 < X k - -1e-7 ∨ 8192 < -(X k - -1e-7)
    --> ⊢ 4000 ≤ X k - p k ∨ 4000 ≤ -(X k - p k)
    rcases big with b | b; left; linarith; right; /-> b : 8192 < -(X k - -1e-7)  ⊢ 4000 ≤ -(X k - p k) -/ linarith
  have dN := fun B hB => d _ ((hN B hB).2.2.1 k hk)
  --> dN : ∀ B < 5, 4000 ≤ √(sq3 X (npos B))
  have t2 : t < 2 := by
    by_contra c
    --> c : ¬t < 2  ⊢ False
    have B : (t - 2) % 5 < 5 := by omega
    linarith [dN _ B, (hN _ B).2.1, (hr _ B).2 (if_pos (by omega))]
  have g : ∀ j ∈ range nJ, |exp (-be j * sq3 X (pos j))| ≤ 1 / (be j * 4000 ^ 2) ∧ |sq3 X (pos j) * exp (-be j * sq3 X (pos j))| ≤ 2 / (be j * 4000) ^ 2 ∧
      ∀ m < 3, |exp (-be j * sq3 X (pos j)) * (X m - pos j m)| ≤ 1 / (be j * 4000) := fun j hj => by
    --> j : ℕ;  hj : j ∈ range nJ
    --> ⊢ |rexp (-be j * sq3 X (pos j))| ≤ 1 / (be j * 4000 ^ 2) ∧ |sq3 X (pos j) * rexp (-be j * sq3 X (pos j))| ≤ 2 / (be j * 4000) ^ 2 ∧ ∀ m < 3, |rexp (-be j * sq3 X (pos j)) * (X m - pos j m)| ≤ 1 / (be j * 4000)
    obtain ⟨b, p⟩ := hb j (mem_range.1 hj)
    --> b : 0 < be j;  p : ∀ k < 3, |pos j k| ≤ 100
    have r1 := d _ (p k hk)
    --> r1 : 4000 ≤ √(sq3 X (pos j))
    have r2 : ∀ m < 3, |X m - pos j m| ≤ √(sq3 X (pos j)) := fun m hm => abs_le_sqrt (single_le_sum (f := fun k => (X k - pos j k) ^ 2) (fun _ _ => sq_nonneg _) (mem_range.2 hm))
    rw [rt3] at r1 r2; rw [sq3_eq]; generalize ‖vec X - vec (pos j)‖ = r at r1 r2
    --> r : ℝ;  r1 : 4000 ≤ r;  r2 : ∀ m < 3, |X m - pos j m| ≤ r
    --> ⊢ |rexp (-be j * r ^ 2)| ≤ 1 / (be j * 4000 ^ 2) ∧ |r ^ 2 * rexp (-be j * r ^ 2)| ≤ 2 / (be j * 4000) ^ 2 ∧ ∀ m < 3, |rexp (-be j * r ^ 2) * (X m - pos j m)| ≤ 1 / (be j * 4000)
    have r0 : 0 < r := by linarith
    have s0 : 0 < be j * r ^ 2 := by positivity
    have q := quadratic_le_exp_of_nonneg s0.le
    --> q : 1 + be j * r ^ 2 + (be j * r ^ 2) ^ 2 / 2 ≤ rexp (be j * r ^ 2)
    have e1 : |exp (-be j * r ^ 2)| ≤ (be j * r ^ 2)⁻¹ := by rw [abs_exp, neg_mul, exp_neg]; /-> ⊢ (rexp (be j * r ^ 2))⁻¹ ≤ (be j * r ^ 2)⁻¹ -/ exact inv_anti₀ s0 (by linarith [sq_nonneg (be j * r ^ 2)])
    have e2 : |exp (-be j * r ^ 2)| ≤ ((be j * r ^ 2) ^ 2 / 2)⁻¹ := by rw [abs_exp, neg_mul, exp_neg]; /-> ⊢ (rexp (be j * r ^ 2))⁻¹ ≤ ((be j * r ^ 2) ^ 2 / 2)⁻¹ -/ exact inv_anti₀ (by positivity) (by linarith)
    refine ⟨e1.trans (by rw [one_div]; gcongr), (amul2 (abs_sq r).le e2).trans ?_, fun m hm => (amul2 e1 (r2 m hm)).trans ?_⟩
    --> ⊢ r ^ 2 * ((be j * r ^ 2) ^ 2 / 2)⁻¹ ≤ 2 / (be j * 4000) ^ 2
    · exact le_of_eq_of_le (b := 2 / (be j * r) ^ 2) (by field_simp) (by gcongr)
    --> m : ℕ;  hm : m < 3  ⊢ (be j * r ^ 2)⁻¹ * r ≤ 1 / (be j * 4000)
    · exact le_of_eq_of_le (b := 1 / (be j * r)) (by field_simp) (by gcongr)
  have A : -∑ j ∈ range nJ, (|A0 t j| / (be j * 4000 ^ 2) + 2 * |A1 t j| / (be j * 4000) ^ 2) ≤ ∑ j ∈ range nJ, (A0 t j + A1 t j * sq3 X (pos j)) * exp (-be j * sq3 X (pos j)) := by
    rw [← sum_neg_distrib]; refine sum_le_sum fun j hj => ?_
    --> j : ℕ;  hj : j ∈ range nJ
    --> ⊢ -(|A0 t j| / (be j * 4000 ^ 2) + 2 * |A1 t j| / (be j * 4000) ^ 2) ≤ (A0 t j + A1 t j * sq3 X (pos j)) * rexp (-be j * sq3 X (pos j))
    linear_combination (abs_le.1 (amul (a := A0 t j) (g j hj).1)).1 + (abs_le.1 (amul (a := A1 t j) (g j hj).2.1)).1
  have B : ∑ B ∈ range 5, AZ t B / √(sq3 X (npos B)) ≤ ∑ B ∈ range 5, AZ t B / 4000 :=
    sum_le_sum fun B hB => div_le_div_of_nonneg_left (AZ_nn H t B) (by norm_num) (dN B (mem_range.1 hB))
  have C : ∀ m < 3, Ff t X m ^ 2 ≤ (∑ j ∈ range nJ, |AF t j| / (be j * 4000)) ^ 2 := fun m hm => by
    --> m : ℕ;  hm : m < 3  ⊢ Ff t X m ^ 2 ≤ (∑ j ∈ range nJ, |AF t j| / (be j * 4000)) ^ 2
    rw [← sq_abs]; refine pow_le_pow_left₀ (abs_nonneg _) ((abs_sum_le_sum_abs _ _).trans (sum_le_sum fun j hj => ?_)) 2
    --> j : ℕ;  hj : j ∈ range nJ
    --> ⊢ |AF t j * rexp (-be j * sq3 X (pos j)) * (X m - pos j m)| ≤ |AF t j| / (be j * 4000)
    rw [mul_assoc, div_eq_mul_one_div]; /-> ⊢ |AF t j * (rexp (-be j * sq3 X (pos j)) * (X m - pos j m))| ≤ |AF t j| * (1 / (be j * 4000)) -/ exact amul ((g j hj).2.2 m hm)
  rw [Gf, s3]; /-> ⊢ 0 ≤ c0 t + ∑ j ∈ range nJ, (A0 t j + A1 t j * sq3 X (pos j)) * rexp (-be j * sq3 X (pos j)) - ∑ B ∈ range 5, AZ t B / √(sq3 X (npos B)) - (Ff t X 0 ^ 2 + Ff t X 1 ^ 2 + Ff t X 2 ^ 2) / 2 -/ linarith only [far t t2, A, B, C 0 (by omega), C 1 (by omega), C 2 (by omega)]

lemma task (H : Facts) {t} (ht : t < 12) {X : ℕ → ℝ} (hr : Reg t X) : 0 ≤ Gf t X := by
  suffices ∀ n ≤ 3, ∀ X, Reg t X → (∀ k < 3, n ≤ k → sym t k ≠ 0 → 0 ≤ X k) → 0 ≤ Gf t X from this 3 le_rfl X hr (by omega)
  intro n hn; induction n with
  --> hn : 0 ≤ 3  ⊢ ∀ (X : ℕ → ℝ), Reg t X → (∀ k < 3, 0 ≤ k → sym t k ≠ 0 → 0 ≤ X k) → 0 ≤ Gf t X
  | zero => exact fun X a b => task_pos H ht a fun k hk => b k hk k.zero_le
  | succ n ih => ?_
  --> n : ℕ;  ih : n ≤ 3 → ∀ (X : ℕ → ℝ), Reg t X → (∀ k < 3, n ≤ k → sym t k ≠ 0 → 0 ≤ X k) → 0 ≤ Gf t X
  --> hn : n + 1 ≤ 3  ⊢ ∀ (X : ℕ → ℝ), Reg t X → (∀ k < 3, n + 1 ≤ k → sym t k ≠ 0 → 0 ≤ X k) → 0 ≤ Gf t X
  intro X hr hs
  --> hr✝ : Reg t X✝;  hs : ∀ k < 3, n + 1 ≤ k → sym t k ≠ 0 → 0 ≤ X k
  by_cases! c : sym t n ≠ 0 → 0 ≤ X n
  --> c : sym t n ≠ 0 → 0 ≤ X n
  · exact ih (by omega) X hr fun k a b => b.eq_or_lt.elim (· ▸ c) (hs k a)
  --> c : sym t n ≠ 0 ∧ X n < 0
  obtain ⟨sJ, sN⟩ := (H.2.2.2.2.1 t ht n hn).resolve_left c.1
  --> sJ : ∀ j < nJ, Numerics.flip n j < nJ ∧ Numerics.flip n (Numerics.flip n j) = j ∧ be (Numerics.flip n j) = be j ∧ A0 t (Numerics.flip n j) = A0 t j ∧ A1 t (Numerics.flip n j) = A1 t j ∧ AF t (Numerics.flip n j) = AF t j ∧ ∀ m < 3, unit (Numerics.flip n j) m = if m = n then -unit j m else unit j m
  --> sN : ∀ B < 5, flipN n B < 5 ∧ flipN n (flipN n B) = B ∧ (flipN n B = B ∨ AZ t (flipN n B) = AZ t B) ∧ RN (flipN n B) = RN B ∧ outs t (flipN n B) = outs t B ∧ ins t (flipN n B) = ins t B ∧ ∀ m < 3, nu (flipN n B) m = if m = n then -nu B m else nu B m
  obtain ⟨e, he⟩ : ∃ e : ℕ → ℝ, ∀ m, e m = if m = n then -1 else 1 := ⟨_, fun _ => rfl⟩
  have e2 : ∀ m, e m ^ 2 = 1 := fun m => by rw [he]; /-> m : ℕ  ⊢ (if m = n then -1 else 1) ^ 2 = 1 -/ split_ifs <;> simp
  have pJ : ∀ j < nJ, ∀ m < 3, pos (Numerics.flip n j) m = e m * pos j m := fun j hj m hm => by
    --> j : ℕ;  hj : j < nJ;  m : ℕ;  hm : m < 3  ⊢ pos (Numerics.flip n j) m = e m * pos j m
    rw [pos, pos, (sJ j hj).2.2.2.2.2.2 m hm, he]; /-> ⊢ (BD * if m = n then -unit j m else unit j m) = (if m = n then -1 else 1) * (BD * unit j m) -/ split_ifs <;> ring
  have pN : ∀ j < 5, ∀ m < 3, npos (flipN n j) m = e m * npos j m := fun j hj m hm => by
    --> j : ℕ;  hj : j < 5;  m : ℕ;  hm : m < 3  ⊢ npos (flipN n j) m = e m * npos j m
    rw [npos, npos, (sN j hj).2.2.2.2.2.2 m hm, he]; /-> ⊢ (BD * if m = n then -nu j m else nu j m) = (if m = n then -1 else 1) * (BD * nu j m) -/ split_ifs <;> ring
  have s : ∀ {p q : ℕ → ℝ}, (∀ m < 3, q m = e m * p m) → sq3 (fun m => e m * X m) q = sq3 X p := fun h =>
    sum_congr rfl fun m hm => by rw [h m (mem_range.1 hm), ← mul_sub, mul_pow, e2, one_mul]
  have inv : ∀ (N : ℕ) (σ : ℕ → ℕ) (f g : ℕ → ℝ), (∀ j < N, σ j < N ∧ σ (σ j) = j ∧ f (σ j) = g j) → ∑ j ∈ range N, f j = ∑ j ∈ range N, g j := fun N σ f g h =>
    (sum_nbij' σ σ (by simp +contextual [h]) (by simp +contextual [h]) (by simp +contextual [h]) (by simp +contextual [h]) (by simp +contextual [h])).symm
  refine (ih (by omega) (fun m => e m * X m) (fun B hB => ?_) fun k a b d => ?_).trans_eq ?_
  --> B : ℕ;  hB : B < 5
  --> ⊢ (outs t B = 1 → RN B ≤ √(sq3 (fun m => e m * X m) (npos B))) ∧ (ins t B = 1 → √(sq3 (fun m => e m * X m) (npos B)) ≤ RN B)
  · obtain ⟨a, b, -, r, o, i, -⟩ := sN B hB
    --> a : flipN n B < 5;  b : flipN n (flipN n B) = B;  r : RN (flipN n B) = RN B
    --> o : outs t (flipN n B) = outs t B;  i : ins t (flipN n B) = ins t B
    have := hr _ a
    --> this : (outs t (flipN n B) = 1 → RN (flipN n B) ≤ √(sq3 X (npos (flipN n B)))) ∧ (ins t (flipN n B) = 1 → √(sq3 X (npos (flipN n B))) ≤ RN (flipN n B))
    rwa [← s (pN _ a), b, r, o, i] at this
  --> k : ℕ;  a : k < 3;  b : n ≤ k;  d : sym t k ≠ 0  ⊢ 0 ≤ e k * X k
  · simp only [he]; split_ifs with q; subst q; linarith [c.2]; /-> q : ¬k = n  ⊢ 0 ≤ 1 * X k -/ simpa using hs k a (by omega) d
  --> ⊢ (Gf t fun m => e m * X m) = Gf t X
  unfold Gf; congr 1; congr 1; congr 1
  --> ⊢ ∑ j ∈ range nJ, (A0 t j + A1 t j * sq3 (fun m => e m * X m) (pos j)) * rexp (-be j * sq3 (fun m => e m * X m) (pos j)) = ∑ j ∈ range nJ, (A0 t j + A1 t j * sq3 X (pos j)) * rexp (-be j * sq3 X (pos j))
  · exact inv _ (Numerics.flip n) _ _ fun j hj => by obtain ⟨a, b, c, d, f, -⟩ := sJ j hj; exact ⟨a, b, by rw [s (pJ j hj), c, d, f]⟩
  --> ⊢ ∑ B ∈ range 5, AZ t B / √(sq3 (fun m => e m * X m) (npos B)) = ∑ B ∈ range 5, AZ t B / √(sq3 X (npos B))
  · refine inv _ (flipN n) _ _ fun j hj => ?_
    --> j : ℕ;  hj : j < 5
    --> ⊢ flipN n j < 5 ∧ flipN n (flipN n j) = j ∧ AZ t (flipN n j) / √(sq3 (fun m => e m * X m) (npos (flipN n j))) = AZ t j / √(sq3 X (npos j))
    obtain ⟨a, b, c, -⟩ := sN j hj; /-> a : flipN n j < 5;  b : flipN n (flipN n j) = j;  c : flipN n j = j ∨ AZ t (flipN n j) = AZ t j -/ exact ⟨a, b, by rw [s (pN j hj)]; /-> ⊢ AZ t (flipN n j) / √(sq3 X (npos j)) = AZ t j / √(sq3 X (npos j)) -/ rcases c with c | c <;> rw [c]⟩
  --> ⊢ (∑ k ∈ range 3, Ff t (fun m => e m * X m) k ^ 2) / 2 = (∑ k ∈ range 3, Ff t X k ^ 2) / 2
  congr 1; refine sum_congr rfl fun m hm => ?_
  --> m : ℕ;  hm : m ∈ range 3  ⊢ Ff t (fun m => e m * X m) m ^ 2 = Ff t X m ^ 2
  rw [← one_mul (Ff t X m ^ 2), ← e2 m, ← mul_pow, Ff, Ff, mul_sum]; congr 1
  --> ⊢ ∑ j ∈ range nJ, AF t j * rexp (-be j * sq3 (fun m => e m * X m) (pos j)) * (e m * X m - pos j m) = ∑ i ∈ range nJ, e m * (AF t i * rexp (-be i * sq3 X (pos i)) * (X m - pos i m))
  exact inv _ (Numerics.flip n) _ _ fun j hj => by
    --> j : ℕ;  hj : j < nJ
    --> ⊢ Numerics.flip n j < nJ ∧ Numerics.flip n (Numerics.flip n j) = j ∧ AF t (Numerics.flip n j) * rexp (-be (Numerics.flip n j) * sq3 (fun m => e m * X m) (pos (Numerics.flip n j))) * (e m * X m - pos (Numerics.flip n j) m) = e m * (AF t j * rexp (-be j * sq3 X (pos j)) * (X m - pos j m))
    obtain ⟨a, b, c, -, -, f, -⟩ := sJ j hj; /-> a : Numerics.flip n j < nJ;  b : Numerics.flip n (Numerics.flip n j) = j;  c : be (Numerics.flip n j) = be j;  f : AF t (Numerics.flip n j) = AF t j -/ exact ⟨a, b, by rw [s (pJ j hj), c, f, pJ j hj m (mem_range.1 hm)]; /-> ⊢ … * (e m * X m - e m * pos j m) = e m * (AF t j * rexp (-be j * sq3 X (pos j)) * (X m - pos j m)) -/ ring⟩
end MT
end
/-! ## The modes of the repulsion in one sphere -/
noncomputable section
namespace MT
open Finset MeasureTheory Numerics Real
open scoped RealInnerProductSpace

structure Sn where
  w : Space → Fin 2 → ℝ
  p : Space → Fin 2 → Space
  mw : ∀ s, Measurable (w · s)
  mp : ∀ s, Measurable (p · s)
  snap : ∀ x, Snap x (kh 0) (w x) (p x)
def IsB (f : Space → ℝ) : Prop := ∃ g : BM Space, ∀ x, g x = f x
lemma IsB.mul {f g} (a : IsB f) (b : IsB g) : IsB fun x => f x * g x := by obtain ⟨a, h⟩ := a; obtain ⟨b, k⟩ := b; /-> a : BM Space;  h : ∀ (x : Space), a.fn x = f x;  b : BM Space;  k : ∀ (x : Space), b.fn x = g x -/ exact ⟨a * b, by simp [h, k]⟩
lemma IsB.add {f g} (a : IsB f) (b : IsB g) : IsB fun x => f x + g x := by obtain ⟨a, h⟩ := a; obtain ⟨b, k⟩ := b; exact ⟨a + b, by simp [h, k]⟩
lemma IsB.const (c : ℝ) : IsB fun _ => c := ⟨c • 1, by simp⟩
lemma IsB.sum {ι} {s : Finset ι} {f : ι → Space → ℝ} (h : ∀ i ∈ s, IsB (f i)) : IsB fun x => ∑ i ∈ s, f i x := by
  choose! g hg using h; /-> g : ι → BM Space;  hg : ∀ i ∈ s, ∀ (x : Space), (g i).fn x = f i x -/ exact ⟨∑ i ∈ s, g i, fun x => by rw [BM.sum_fn]; /-> x : Space  ⊢ ∑ i ∈ s, (g i).fn x = (fun x => ∑ i ∈ s, f i x) x -/ exact sum_congr rfl fun i hi => hg i hi x⟩
lemma Sn.wB (P : Sn) (s) : IsB (P.w · s) := ⟨.mk _ (P.mw s) ⟨1, fun x => by
  --> ⊢ |P.w x s| ≤ 1
  obtain ⟨a, b⟩ := (P.snap x).wts
  --> a : ∀ (s : Fin 2), 0 ≤ P.w x s;  b : P.w x 0 + P.w x 1 = 1
  rw [abs_of_nonneg (a s)]; fin_cases s <;> simp <;> linarith [a 0, a 1]⟩, fun _ => rfl⟩
lemma Sn.gB (P : Sn) (s) (c : Space) {a : ℝ} (ha : 0 < a) (m : ℕ) : IsB fun x => exp (-a * ‖P.p x s - c‖ ^ 2) * ‖P.p x s - c‖ ^ m := by
  have := P.mp s
  --> this : Measurable fun x => P.p x s
  refine ⟨.mk _ (by fun_prop) ⟨exp (m ^ 2 / (4 * a)), fun x => ?_⟩, fun _ => BM.mk_fn (fun x => exp (-a * ‖P.p x s - c‖ ^ 2) * ‖P.p x s - c‖ ^ m) ..⟩
  --> x : Space  ⊢ |rexp (-a * ‖P.p x s - c‖ ^ 2) * ‖P.p x s - c‖ ^ m| ≤ rexp (↑m ^ 2 / (4 * a))
  have h := norm_nonneg (P.p x s - c); generalize ‖P.p x s - c‖ = r at h
  --> r : ℝ;  h : 0 ≤ r  ⊢ |rexp (-a * r ^ 2) * r ^ m| ≤ rexp (↑m ^ 2 / (4 * a))
  rw [abs_of_nonneg (by positivity)]
  --> ⊢ rexp (-a * r ^ 2) * r ^ m ≤ rexp (↑m ^ 2 / (4 * a))
  refine (mul_le_mul_of_nonneg_left (pow_le_pow_left₀ h (b := exp r) (by linarith [add_one_le_exp r]) m) (exp_pos _).le).trans ?_
  --> ⊢ rexp (-a * r ^ 2) * rexp r ^ m ≤ rexp (↑m ^ 2 / (4 * a))
  rw [← exp_nat_mul, ← exp_add, exp_le_exp, le_div_iff₀ (by positivity)]; /-> ⊢ (-a * r ^ 2 + ↑m * r) * (4 * a) ≤ ↑m ^ 2 -/ linarith [sq_nonneg (2 * a * r - m)]
lemma ker (H : Facts) {k} (h : k < nK) : 0 < kc k ∧ 0 < ka k ∧ 0 ≤ kh k ∧ 0 < kb k ∧ 1 ≤ 2 * kb k * kr nR ^ 2 := H.1.1 k h
lemma qsum {ι} (s : Finset ι) (R : Finset ℕ) (w : ι → ℝ) (u : ι → ℕ → ℝ) (x : ℕ → ℝ) :
    ∑ i ∈ R, ∑ j ∈ R, x i * (∑ k ∈ s, w k * (u k i * u k j)) * x j = ∑ k ∈ s, w k * (∑ j ∈ R, u k j * x j) ^ 2 := by
  simp only [sq, sum_mul_sum]; simp only [mul_sum, sum_mul]
  --> ⊢ ∑ x_1 ∈ R, ∑ x_2 ∈ R, ∑ i ∈ s, x x_1 * (w i * (u i x_1 * u i x_2)) * x x_2 = ∑ x_1 ∈ s, ∑ x_2 ∈ R, ∑ i ∈ R, w x_1 * (u x_1 x_2 * x x_2 * (u x_1 i * x i))
  symm; rw [sum_comm]; refine sum_congr rfl fun _ _ => ?_
  --> x✝¹ : ℕ;  x✝ : x✝¹ ∈ R
  --> ⊢ ∑ x_1 ∈ s, ∑ i ∈ R, w x_1 * (u x_1 x✝¹ * x x✝¹ * (u x_1 i * x i)) = ∑ x_1 ∈ R, ∑ i ∈ s, x x✝¹ * (w i * (u i x✝¹ * u i x_1)) * x x_1
  rw [sum_comm]; /-> ⊢ ∑ y ∈ R, ∑ x_1 ∈ s, w x_1 * (u x_1 x✝¹ * x x✝¹ * (u x_1 y * x y)) = … -/ exact sum_congr rfl fun _ _ => sum_congr rfl fun _ _ => by ring
/-- The uncertainty relation and the Bogoliubov square. -/
lemma rpa {ι} (s : Finset ι) (n : ℕ) (w X : ι → ℝ) (hw : ∀ k ∈ s, 0 ≤ w k) (u : ι → ℕ → ℝ) (C : ℕ → ℕ → ℝ) (hC : ∀ i < n, ∀ j < n, C i j = C j i)
    (h : psd n fun i j => C i j - ∑ k ∈ range n, C k i * C k j - (∑ k ∈ s, w k * (u k i * u k j)) / 2) (p q : ℕ → ℝ) (y : ℝ) :
    -∑ j ∈ range n, ((∑ k ∈ s, w k * u k j * X k) * y * (p j - q j) + p j * p j + ∑ i ∈ range n, C j i * (q j * q i - p j * p i)) ≤ (∑ k ∈ s, w k * X k ^ 2) * (y ^ 2 / 2) := by
  obtain ⟨d, rfl⟩ : ∃ d : ℕ → ℝ, q = fun j => p j - d j := ⟨p - q, by simp⟩
  --> ⊢ -∑ j ∈ range n, ((∑ k ∈ s, w k * u k j * X k) * y * (p j - (fun j => p j - d j) j) + p j * p j + ∑ i ∈ range n, C j i * ((fun j => p j - d j) j * (fun j => p j - d j) i - p j * p i)) ≤ …
  have a := h d
  have b := qsum (range n) (range n) (fun _ => 1) C d
  --> b : ∑ i ∈ range n, ∑ j ∈ range n, (d i * ∑ k ∈ range n, 1 * (C k i * C k j)) * d j = ∑ k ∈ range n, 1 * (∑ j ∈ range n, C k j * d j) ^ 2
  simp only [one_mul] at b
  --> b : ∑ x ∈ range n, ∑ x_1 ∈ range n, (d x * ∑ x_2 ∈ range n, C x_2 x * C x_2 x_1) * d x_1 = ∑ x ∈ range n, (∑ j ∈ range n, C x j * d j) ^ 2
  simp only [mul_sub, sub_mul, sum_sub_distrib, mul_div_assoc', div_mul_eq_mul_div, ← sum_div, qsum, b] at a
  have e1 : ∑ j ∈ range n, (∑ k ∈ s, w k * u k j * X k) * y * d j = ∑ k ∈ s, w k * X k * y * ∑ j ∈ range n, u k j * d j := by
    simp only [sum_mul, mul_sum]; rw [sum_comm]; /-> ⊢ ∑ y_1 ∈ s, ∑ x ∈ range n, w y_1 * u y_1 x * X y_1 * y * d x = ∑ x ∈ s, ∑ i ∈ range n, w x * X x * y * (u x i * d i) -/ exact sum_congr rfl fun _ _ => sum_congr rfl fun _ _ => by ring
  have e2 : ∑ j ∈ range n, ∑ i ∈ range n, C j i * d j * p i = ∑ j ∈ range n, p j * ∑ i ∈ range n, C j i * d i := by
    simp only [mul_sum]; rw [sum_comm]; /-> ⊢ ∑ y ∈ range n, ∑ x ∈ range n, C x y * d x * p y = ∑ x ∈ range n, ∑ i ∈ range n, p x * (C x i * d i) -/ exact sum_congr rfl fun i hi => sum_congr rfl fun j hj => by rw [hC i (mem_range.1 hi) j (mem_range.1 hj)]; /-> i : ℕ;  hi : i ∈ range n;  j : ℕ;  hj : j ∈ range n  ⊢ C j i * d j * p i = p i * (C j i * d j) -/ ring
  have e3 : ∑ j ∈ range n, ∑ i ∈ range n, C j i * ((p j - d j) * (p i - d i) - p j * p i) = ∑ j ∈ range n, ∑ i ∈ range n, d j * C j i * d i -
      ∑ j ∈ range n, ∑ i ∈ range n, C j i * d j * p i - ∑ j ∈ range n, p j * ∑ i ∈ range n, C j i * d i := by
    simp only [mul_sum, ← sum_sub_distrib]; /-> ⊢ … = ∑ x ∈ range n, ∑ x_1 ∈ range n, (d x * C x x_1 * d x_1 - C x x_1 * d x * p x_1 - p x * (C x x_1 * d x_1)) -/ exact sum_congr rfl fun _ _ => sum_congr rfl fun _ _ => by ring
  have p1 : 0 ≤ ∑ k ∈ s, (w k * X k ^ 2 * (y ^ 2 / 2) + w k * X k * y * ∑ j ∈ range n, u k j * d j + w k * (∑ j ∈ range n, u k j * d j) ^ 2 / 2) :=
    sum_nonneg fun k hk => by linear_combination mul_nonneg (hw k hk) (sq_nonneg (X k * y + ∑ j ∈ range n, u k j * d j)) / 2
  have p2 : 0 ≤ ∑ j ∈ range n, (p j * p j + (∑ i ∈ range n, C j i * d i) ^ 2 - 2 * (p j * ∑ i ∈ range n, C j i * d i)) :=
    sum_nonneg fun j _ => by linear_combination sq_nonneg (p j - ∑ i ∈ range n, C j i * d i)
  simp only [sub_sub_cancel, sum_add_distrib, sum_sub_distrib, ← sum_mul _ _ (y ^ 2 / 2), ← sum_div, ← mul_sum _ _ (2 : ℝ)] at p1 p2 ⊢
  --> p1 : 0 ≤ (∑ i ∈ s, w i * X i ^ 2) * (y ^ 2 / 2) + ∑ x ∈ s, w x * X x * y * ∑ j ∈ range n, u x j * d j + (∑ i ∈ s, w i * (∑ j ∈ range n, u i j * d j) ^ 2) / 2
  --> p2 : 0 ≤ ∑ x ∈ range n, p x * p x + ∑ x ∈ range n, (∑ i ∈ range n, C x i * d i) ^ 2 - 2 * ∑ i ∈ range n, p i * ∑ i_1 ∈ range n, C i i_1 * d i_1
  --> ⊢ -(∑ x ∈ range n, (∑ k ∈ s, w k * u k x * X k) * y * d x + ∑ x ∈ range n, p x * p x + ∑ x ∈ range n, ∑ x_1 ∈ range n, C x x_1 * ((p x - d x) * (p x_1 - d x_1) - p x * p x_1)) ≤ …
  linarith

namespace Sp
variable {sp : ℕ} (S : Sp sp) (c : Space) (P : Sn) {N : ℕ}
def Fits : Prop := ∀ x k, S.In k ‖x - c‖ → P.w x 0 = 1 - S.θ k ‖x - c‖ ∧ P.w x 1 = S.θ k ‖x - c‖ ∧ ∀ s : Fin 2, P.p x s - c = S.r (k + s) • dir (x - c)
def ch (k : ℕ) (x : Space) (s : Fin 2) : ℝ := S.pc (fun p _ => S.chi k (p + s)) ‖x - c‖
def rf (k m : ℕ) (x : Space) (s : Fin 2) : ℝ := P.w x s * (if k < nG then 1 else S.ch c k x s) * (exp (-S.fa k * ‖P.p x s - c‖ ^ 2) * ‖P.p x s - c‖ ^ m)
def ff (k m : ℕ) (α : Ix S.L) (x : Space) : ℝ := ∑ s, S.rf c P k m x s * MT.Y α (dir (P.p x s - c))
def FF (j : ℕ) (γ : Ix S.L) (x : Space) : ℝ := ∑ k ∈ range nK, ∑ m ∈ range nM, S.wc (lv γ) k m * S.U (lv γ) j k m * S.ff c P k m γ x
def fl (k : ℕ) (z : ℕ → Ix S.L → ℝ) (x : Fin N → Space) : ℝ := ∑ m ∈ range nM, ∑ α, S.wc (lv α) k m * (∑ i, S.ff c P k m α (x i) - z m α) ^ 2
def ul (k : ℕ) (x : Space) : ℝ := ∑ s, (∑ m ∈ range nM, S.wc 0 k m * S.th k m * S.rf c P k m x s - kc k / 2 * (P.w x s * S.ch c k x s ^ 2))
variable {S c P}
lemma Fits.norm (h : S.Fits c P) {x p} (e : S.In p ‖x - c‖) (s : Fin 2) : ‖P.p x s - c‖ = S.r (p + s) := by
  rw [(h x p e).2.2, nsm (S.r_nn (by have := e.1; omega)) (dir_norm _)]
lemma Fits.rf (h : S.Fits c P) {x p} (e : S.In p ‖x - c‖) {k} (hk : k ∈ range nK) (m) (s : Fin 2) : S.rf c P k m x s = P.w x s * S.ph (p + s) k * S.pw (p + s) m := by
  rw [Sp.rf, h.norm e, S.ph_eq, S.pw_eq, ch, e.pc]; split_ifs with g
  --> g : k < nG
  --> ⊢ P.w x s * 1 * (rexp (-S.fa k * S.r (p + ↑s) ^ 2) * S.r (p + ↑s) ^ m) = P.w x s * (S.chi k (p + ↑s) * rexp (-S.fa k * S.r (p + ↑s) ^ 2)) * S.r (p + ↑s) ^ m
  · rw [((S.f1 k (mem_range.1 hk)).1 (p + s) (by have := e.1; omega)).2.2.resolve_left (by omega)]; /-> ⊢ … = P.w x s * (1 * rexp (-S.fa k * S.r (p + ↑s) ^ 2)) * S.r (p + ↑s) ^ m -/ ring
  --> g : ¬k < nG
  --> ⊢ P.w x s * S.chi k (p + ↑s) * (rexp (-S.fa k * S.r (p + ↑s) ^ 2) * S.r (p + ↑s) ^ m) = P.w x s * (S.chi k (p + ↑s) * rexp (-S.fa k * S.r (p + ↑s) ^ 2)) * S.r (p + ↑s) ^ m
  · ring
lemma Fits.lin (h : S.Fits c P) {x p} (e : S.In p ‖x - c‖) (a : ℕ → ℕ → ℝ) : S.lin a p ‖x - c‖ = ∑ s : Fin 2, P.w x s * a p s := by
  rw [Fin.sum_univ_two, (h x p e).1, (h x p e).2.1]; /-> ⊢ S.lin a p ‖x - c‖ = (1 - S.θ p ‖x - c‖) * a p ↑0 + S.θ p ‖x - c‖ * a p ↑1 -/ rfl
lemma Fits.pot (h : S.Fits c P) (x) : ∑ k ∈ range nK, (if k < nG then 0 else S.ul c P k x) = S.pc (S.lin fun p z => S.VS (p + z)) ‖x - c‖ := by
  rcases S.cases_cell (norm_nonneg (x - c)) with ⟨p, e⟩ | e
  --> p : ℕ;  e : S.In p ‖x - c‖
  · simp only [e.pc, h.lin e, S.VS_eq, mul_sum]; rw [sum_comm]; refine sum_congr rfl fun k hk => ?_
    --> k : ℕ;  hk : k ∈ range nK
    --> ⊢ (if k < nG then 0 else S.ul c P k x) = ∑ x_1, P.w x x_1 * if k < nG then 0 else (∑ m_ ∈ range nM, S.wc 0 k m_ * S.th k m_ * S.pw (p + ↑x_1) m_) * S.ph (p + ↑x_1) k - kc k * S.chi k (p + ↑x_1) ^ 2 / 2
    split_ifs; /-> h✝ : k < nG  ⊢ 0 = ∑ x_1, P.w x x_1 * 0 -/ simp
    --> h✝ : ¬k < nG  ⊢ S.ul c P k x = ∑ x_1, P.w x x_1 * (… - kc k * S.chi k (p + ↑x_1) ^ 2 / 2)
    refine sum_congr rfl fun s _ => ?_
    --> s : Fin 2;  x✝ : s ∈ univ
    --> ⊢ ∑ m ∈ range nM, S.wc 0 k m * S.th k m * S.rf c P k m x s - kc k / 2 * (P.w x s * S.ch c k x s ^ 2) = P.w x s * ((∑ m_ ∈ range nM, S.wc 0 k m_ * S.th k m_ * S.pw (p + ↑s) m_) * S.ph (p + ↑s) k - kc k * S.chi k (p + ↑s) ^ 2 / 2)
    simp only [h.rf e hk, ch, e.pc, mul_sub, sum_mul, mul_sum]; congr 1; /-> ⊢ ∑ x_1 ∈ range nM, S.wc 0 k x_1 * S.th k x_1 * (P.w x s * S.ph (p + ↑s) k * S.pw (p + ↑s) x_1) = ∑ i ∈ range nM, P.w x s * (S.wc 0 k i * S.th k i * S.pw (p + ↑s) i * S.ph (p + ↑s) k) -/ exact sum_congr rfl fun _ _ => by ring
    --> ⊢ kc k / 2 * (P.w x s * S.chi k (p + ↑s) ^ 2) = P.w x s * (kc k * S.chi k (p + ↑s) ^ 2 / 2)
    ring
  --> e : Rs sp ≤ ‖x - c‖ ∧ ∀ (f : ℕ → ℝ → ℝ), S.pc f ‖x - c‖ = 0
  · rw [e.2]; refine sum_eq_zero fun k _ => ?_
    --> k : ℕ;  x✝ : k ∈ range nK  ⊢ (if k < nG then 0 else S.ul c P k x) = 0
    by_cases g : k < nG <;> simp [g, ul, Sp.rf, ch, e.2]
lemma Fits.FF (h : S.Fits c P) {x p} (e : S.In p ‖x - c‖) (p0 : p ≠ 0) (j γ) :
    S.FF c P j γ x = S.lin (fun p z => S.F (p + z) j (lv γ)) p ‖x - c‖ * MT.Y γ (dir (x - c)) := by
  have d : ∀ s, dir (P.p x s - c) = dir (x - c) := fun s => by
    --> s : Fin 2  ⊢ dir (P.p x s - c) = dir (x - c)
    rw [(h x p e).2.2, dir_smul (S.r1.trans_le (S.r_le (by omega) (by have := e.1; omega))) (dir_norm _)]
  simp only [Sp.FF, ff, d, h.lin e, S.F_eq, S.KL_eq, S.KA_eq, S.wf_eq, S.wc_eq, S.U_eq, sum_mul, mul_sum]
  --> ⊢ ∑ x_1 ∈ range nK, ∑ x_2 ∈ range nM, ∑ x_3, ∑ i ∈ range S.nq, S.wt x_1 x_2 * cn x_2 (lv γ) * (S.sig (lv γ) j i * S.tf i x_2 x_1) * (S.rf c P x_1 x_2 x x_3 * MT.Y γ (dir (x - c))) = ∑ x_1, ∑ x_2 ∈ range S.nq, ∑ x_3 ∈ range nM, ∑ i ∈ range nK, P.w x x_1 * (S.sig (lv γ) j x_2 * (cn x_3 (lv γ) * (S.wt i x_3 * S.tf x_2 x_3 i * S.ph (p + ↑x_1) i * S.pw (p + ↑x_1) x_3))) * MT.Y γ (dir (x - c))
  simp only [sum_comm (t := range nK)]; refine sum_congr rfl fun k hk => ?_
  --> k : ℕ;  hk : k ∈ range nK
  --> ⊢ ∑ x_1 ∈ range nM, ∑ x_2, ∑ i ∈ range S.nq, S.wt k x_1 * cn x_1 (lv γ) * (S.sig (lv γ) j i * S.tf i x_1 k) * (S.rf c P k x_1 x x_2 * MT.Y γ (dir (x - c))) = ∑ x_1, ∑ x_2 ∈ range S.nq, ∑ x_3 ∈ range nM, P.w x x_1 * (S.sig (lv γ) j x_2 * (cn x_3 (lv γ) * (S.wt k x_3 * S.tf x_2 x_3 k * S.ph (p + ↑x_1) k * S.pw (p + ↑x_1) x_3))) * MT.Y γ (dir (x - c))
  simp only [sum_comm (t := range nM)]; refine sum_congr rfl fun m _ => ?_
  --> m : ℕ;  x✝ : m ∈ range nM
  --> ⊢ ∑ x_1, ∑ i ∈ range S.nq, S.wt k m * cn m (lv γ) * (S.sig (lv γ) j i * S.tf i m k) * (S.rf c P k m x x_1 * MT.Y γ (dir (x - c))) = ∑ x_1, ∑ x_2 ∈ range S.nq, P.w x x_1 * (S.sig (lv γ) j x_2 * (cn m (lv γ) * (S.wt k m * S.tf x_2 m k * S.ph (p + ↑x_1) k * S.pw (p + ↑x_1) m))) * MT.Y γ (dir (x - c))
  simp only [sum_comm (t := range S.nq)]; /-> ⊢ ∑ y ∈ range S.nq, ∑ x_1, S.wt k m * cn m (lv γ) * (S.sig (lv γ) j y * S.tf y m k) * … = ∑ y ∈ range S.nq, ∑ x_1, P.w x x_1 * (S.sig (lv γ) j y * (cn m (lv γ) * (S.wt k m * S.tf y m k * S.ph (p + ↑x_1) k * S.pw (p + ↑x_1) m))) * MT.Y γ (dir (x - c)) -/ exact sum_congr rfl fun q _ => sum_congr rfl fun s _ => by rw [h.rf e hk]; /-> q : ℕ;  x✝¹ : q ∈ range S.nq;  s : Fin 2;  x✝ : s ∈ univ  ⊢ S.wt k m * cn m (lv γ) * (S.sig (lv γ) j q * S.tf q m k) * (P.w x s * S.ph (p + ↑s) k * S.pw (p + ↑s) m * MT.Y γ (dir (x - c))) = P.w x s * (S.sig (lv γ) j q * (cn m (lv γ) * (S.wt k m * S.tf q m k * S.ph (p + ↑s) k * S.pw (p + ↑s) m))) * MT.Y γ (dir (x - c)) -/ ring

lemma Fits.quantum (H : Facts) (h : S.Fits c P) (μ : Measure Space) [IsFiniteMeasure μ] [NeZero μ]
    (hμ : ∀ α a (f : Space → ℝ), ∫ x, S.orb c α a x * f x ∂μ = ∫ x, S.orb c α a x * f x) {s} {F : BM (Fin N → Space)} (a : Anti s F) (b : Anti sᶜ F)
    (z : ℕ → ℕ → Ix S.L → ℝ) : ∃ G : BM (Fin N → Space), (∀ x, G x ≤ (∑ k ∈ range nK, S.fl c P k (z k) x) * (F x ^ 2 / 2)) ∧
    ∑ α, ∑ a ∈ range S.nb, gam μ univ F (S.orb c α (st (S.e a))) (S.orb c α (S.dr (lv α) a)) - (S.CQ + S.CS) * II (.pi fun _ => μ) (F * F) ≤ II (.pi fun _ => μ) G := by
  obtain ⟨-, -, -, -, -, o0, g0, -⟩ := S.f0
  --> o0 : 0 ≤ om sp;  g0 : 0 ≤ vbe sp 0
  have B : ∀ j γ, IsB (S.FF c P j γ) := fun j γ => .sum fun k hk => .sum fun m _ => (IsB.const _).mul <| .sum fun s _ => by
    --> a : Anti s✝ F;  b : Anti s✝ᶜ F;  j : ℕ;  γ : Ix S.L;  k : ℕ;  hk : k ∈ range nK;  m : ℕ
    --> x✝¹ : m ∈ range nM;  s : Fin 2;  x✝ : s ∈ univ
    --> ⊢ IsB fun x => S.rf c P k m x s * MT.Y γ (dir (P.p x s - c))
    have k0 := (ker H (mem_range.1 hk)).2.1
    --> k0 : 0 < ka k
    refine (((P.wB s).mul ?_).mul (P.gB s c ?_ m)).mul ⟨(angBM c γ).comp _ (P.mp s), fun _ => rfl⟩
    --> ⊢ IsB fun x => if k < nG then 1 else S.ch c k x s
    · split_ifs; /-> h✝ : k < nG  ⊢ IsB fun x => 1 -/ exacts [.const _, ⟨S.radBM c (f := fun p _ => S.chi k (p + s)) fun _ => continuous_const, fun _ => rfl⟩]
    --> ⊢ 0 < S.fa k
    · rw [S.fa_eq]; split_ifs; rw [sub_pos, div_lt_iff₀ (by positivity)]; nlinarith; /-> h✝ : ¬k < nG  ⊢ 0 < ka k -/ exact k0
  choose f hf using B
  --> f : ℕ → Ix S.L → BM Space;  hf : ∀ (j : ℕ) (γ : Ix S.L) (x : Space), (f j γ).fn x = S.FF c P j γ x
  obtain ⟨p, q, k⟩ := S.corr (orb := S.orb c) (fermi μ a b) (fun α β a b => (hμ _ _ _).trans (S.orb_orb c α β a b)) _ f
    (fun j γ u v => comm_mul μ (f j γ) u v (∑ k ∈ range nK, ∑ m ∈ range nM, S.wc (lv γ) k m * S.U (lv γ) j k m * z k m γ)) fun j a β => by
    --> j : ℕ;  a : Rad;  β : Ix S.L
    --> ⊢ ∑ γ, ∑ α, Γ γ α β • (f j γ * OO (S.orb c) a α) = (S.orb c β) (S.mix j a (lv β))
    ext x; simp only [BM.sum_fn, BM.smul_fn, BM.mul_fn, OO, orb_fn, hf]
    --> x : Space
    --> ⊢ ∑ x_1, ∑ i, Γ x_1 i β * (S.FF c P j x_1 x * (S.pc (S.of (st (a (lv i)))) ‖x - c‖ * MT.Y i (dir (x - c)))) = S.pc (S.of (S.mix j a (lv β))) ‖x - c‖ * MT.Y β (dir (x - c))
    rcases S.cases_cell (norm_nonneg (x - c)) with ⟨p, e⟩ | e; swap; /-> e : Rs sp ≤ ‖x - c‖ ∧ ∀ (f : ℕ → ℝ → ℝ), S.pc f ‖x - c‖ = 0 -/ simp [e.2]
    --> p : ℕ;  e : S.In p ‖x - c‖
    by_cases p0 : p = 0; /-> p0 : p = 0 -/ simp [e.of, msk, p0]
    --> p0 : ¬p = 0
    convert K1 gaunt (fun L k => S.lin (fun p z => S.F (p + z) j L) p ‖x - c‖ * S.pc (S.of (st (a k))) ‖x - c‖) β (dir_norm (x - c)) using 1
    --> ⊢ … = ∑ γ, ∑ α, Γ γ α β * (S.lin (fun p z => S.F (p + z) j (lv γ)) p ‖x - c‖ * S.pc (S.of (st (a (lv α)))) ‖x - c‖) * (MT.Y γ (dir (x - c)) * MT.Y α (dir (x - c)))
    · exact sum_congr rfl fun _ _ => sum_congr rfl fun _ _ => by rw [h.FF e p0]; /-> x✝² : x✝³ ∈ univ;  x✝ : x✝¹ ∈ univ  ⊢ Γ x✝³ x✝¹ β * (S.lin (fun p z => S.F (p + z) j (lv x✝³)) p ‖x - c‖ * MT.Y x✝³ (dir (x - c)) * (S.pc (S.of (st (a (lv x✝¹)))) ‖x - c‖ * MT.Y x✝¹ (dir (x - c)))) = Γ x✝³ x✝¹ β * (S.lin (fun p z => S.F (p + z) j (lv x✝³)) p ‖x - c‖ * S.pc (S.of (st (a (lv x✝¹)))) ‖x - c‖) * (MT.Y x✝³ (dir (x - c)) * MT.Y x✝¹ (dir (x - c))) -/ ring
    --> ⊢ … = (∑ l ∈ range S.L, ∑ k ∈ range S.L, gg l k (lv β) * (S.lin (fun p z => S.F (p + z) j l) p ‖x - c‖ * S.pc (S.of (st (a k))) ‖x - c‖)) * MT.Y β (dir (x - c))
    congr 1; simp only [e.of, Sp.lin, mix, st, mul_sum, ← sum_add_distrib, sum_div]
    exact sum_congr rfl fun _ _ => sum_congr rfl fun _ _ => by ring
  --> p q : Ix S.L → ℕ → BM (Fin N → Space)
  rw [← map_neg] at k
  refine ⟨_, fun x => ?_, k⟩
  --> x : Fin N → Space
  --> ⊢ (-∑ γ, ∑ j ∈ range S.ns, ((∑ i, (up i) (f j γ) - (∑ k ∈ range nK, ∑ m ∈ range nM, S.wc (lv γ) k m * S.U (lv γ) j k m * z k m γ) • 1) * F * (p γ j - q γ j) + p γ j * p γ j + ∑ i ∈ range S.ns, S.C (lv γ) j i • (q γ j * q γ i - p γ j * p γ i))).fn x ≤ …
  simp only [BM.neg_fn, BM.sum_fn, BM.add_fn, BM.sub_fn, BM.mul_fn, BM.smul_fn, BM.one_fn, up_fn, hf, fl, mul_one]
  rw [← sum_product' (range nK), sum_comm (t := univ), sum_mul, ← sum_neg_distrib]
  refine sum_le_sum fun γ _ => le_of_eq_of_le ?_ (rpa (range nK ×ˢ range nM) S.ns (fun k => S.wc (lv γ) k.1 k.2) _ (fun k hk => ?_) (fun k j => S.U (lv γ) j k.1 k.2) (S.C (lv γ))
    (S.f2 _ (lv_lt γ)).1 (by simpa only [sum_product] using (S.f2 _ (lv_lt γ)).2) (p γ · x) (q γ · x) (F x))
  --> γ : Ix S.L;  x✝ : γ ∈ univ  ⊢ (long)
  · congr 1; refine sum_congr rfl fun j _ => ?_
    --> j : ℕ;  x✝ : j ∈ range S.ns  ⊢ (long)
    congr 4; simp only [Sp.FF, ← sum_product' (range nK), mul_sub, sum_sub_distrib, mul_sum]; /-> ⊢ ∑ i, ∑ x_1 ∈ range nK ×ˢ range nM, S.wc (lv γ) x_1.1 x_1.2 * S.U (lv γ) j x_1.1 x_1.2 * S.ff c P x_1.1 x_1.2 γ (x i) - ∑ x ∈ range nK ×ˢ range nM, S.wc (lv γ) x.1 x.2 * S.U (lv γ) j x.1 x.2 * z x.1 x.2 γ = ∑ x_1 ∈ range nK ×ˢ range nM, ∑ i, S.wc (lv γ) x_1.1 x_1.2 * S.U (lv γ) j x_1.1 x_1.2 * S.ff c P x_1.1 x_1.2 γ (x i) - ∑ x ∈ range nK ×ˢ range nM, S.wc (lv γ) x.1 x.2 * S.U (lv γ) j x.1 x.2 * z x.1 x.2 γ -/ rw [sum_comm]
  --> γ : Ix S.L;  x✝ : γ ∈ univ;  k : ℕ × ℕ;  hk : k ∈ range nK ×ˢ range nM  ⊢ 0 ≤ S.wc (lv γ) k.1 k.2
  obtain ⟨k1, k2, -⟩ := ker H (mem_range.1 (mem_product.1 hk).1)
  --> k1 : 0 < kc k.1;  k2 : 0 < ka k.1
  have := powc.nonneg k.2 (lv γ)
  --> this : 0 ≤ cn k.2 (lv γ)
  rw [S.wc_eq, S.wt_eq]; unfold p32; /-> ⊢ 0 ≤ (kc k.1 * if k.1 < nG then om sp * (4 * ka k.1 * √(4 * ka k.1)) / ((4 * ka k.1 + vbe sp 0) * √(4 * ka k.1 + vbe sp 0)) * ((8 * ka k.1 ^ 2 / (4 * ka k.1 + vbe sp 0)) ^ k.2 / ↑k.2.factorial) else (2 * ka k.1) ^ k.2 / ↑k.2.factorial) * cn k.2 (lv γ) -/ positivity

variable (S c P) in
lemma share (H : Facts) {k} (hk : k < nK) (g : k < nG) {κ : Type} [Fintype κ] (v : κ → ℝ) (q : κ → Space) : ∃ z, ∀ x : Fin N → Space, S.fl c P k z x ≤
    kc k * p32 (4 * ka k) * (om sp * QF (fun x y => tri (vbe sp 0) c (2 * ka k) x (2 * ka k) y) (Sum.elim (fun i : Fin N × Fin 2 => P.w (x i.1) i.2) v) (Sum.elim (fun i => P.p (x i.1) i.2) q)) := by
  obtain ⟨-, -, -, -, -, o0, g0, -⟩ := S.f0
  --> o0 : 0 ≤ om sp;  g0 : 0 ≤ vbe sp 0
  obtain ⟨k1, k2, -⟩ := ker H hk
  --> k1 : 0 < kc k;  k2 : 0 < ka k
  refine ⟨fun m α => -∑ i, v i * exp (-S.fa k * ‖q i - c‖ ^ 2) * ‖q i - c‖ ^ m * MT.Y α (dir (q i - c)), fun x => ?_⟩
  --> x : Fin N → Space
  --> ⊢ S.fl c P k (fun m α => -∑ i, v i * rexp (-S.fa k * ‖q i - c‖ ^ 2) * ‖q i - c‖ ^ m * MT.Y α (dir (q i - c))) x ≤ …
  set w := Sum.elim (fun i : Fin N × Fin 2 => P.w (x i.1) i.2) v with hw
  --> ⊢ … ≤ kc k * p32 (4 * ka k) * (om sp * QF … w …)
  set p := Sum.elim (fun i : Fin N × Fin 2 => P.p (x i.1) i.2) q with hp
  --> ⊢ … ≤ kc k * p32 (4 * ka k) * (om sp * QF … w p)
  refine le_of_eq_of_le ?_ ((mul_le_mul_of_nonneg_left (series S.L nM (b := 8 * ka k ^ 2 / (4 * ka k + vbe sp 0)) (by positivity) (fun i => w i * exp (-S.fa k * ‖p i - c‖ ^ 2)) (p · - c))
    (a := kc k * p32 (4 * ka k) * om sp / p32 (4 * ka k + vbe sp 0)) (by unfold p32; positivity)).trans_eq ?_)
  --> ⊢ … = kc k * p32 (4 * ka k) * om sp / p32 (4 * ka k + vbe sp 0) * ∑ m ∈ range nM, ∑ α, (8 * ka k ^ 2 / (4 * ka k + vbe sp 0)) ^ m / ↑m.factorial * cn m (lv α) * (∑ i, w i * rexp (-S.fa k * ‖p i - c‖ ^ 2) * ‖p i - c‖ ^ m * MT.Y α (dir (p i - c))) ^ 2
  · rw [mul_sum]; refine sum_congr rfl fun m _ => ?_
    --> m : ℕ;  x✝ : m ∈ range nM  ⊢ ∑ α, S.wc (lv α) k m * (∑ i, S.ff c P k m α (x i) - … m α) ^ 2 = … * …
    rw [mul_sum]; refine sum_congr rfl fun α _ => ?_
    --> α : Ix S.L;  x✝ : α ∈ univ
    --> ⊢ S.wc (lv α) k m * (∑ i, S.ff c P k m α (x i) - (fun m α => -∑ i, v i * rexp (-S.fa k * ‖q i - c‖ ^ 2) * ‖q i - c‖ ^ m * MT.Y α (dir (q i - c))) m α) ^ 2 = kc k * p32 (4 * ka k) * om sp / p32 (4 * ka k + vbe sp 0) * ((8 * ka k ^ 2 / (4 * ka k + vbe sp 0)) ^ m / ↑m.factorial * cn m (lv α) * (∑ i, w i * rexp (-S.fa k * ‖p i - c‖ ^ 2) * ‖p i - c‖ ^ m * MT.Y α (dir (p i - c))) ^ 2)
    simp only [S.wc_eq, S.wt_eq, ff, Sp.rf, if_pos g, Fintype.sum_sum_type, hw, hp, Sum.elim_inl, Sum.elim_inr, Fintype.sum_prod_type, mul_one, mul_assoc]; ring
  --> ⊢ kc k * p32 (4 * ka k) * om sp / p32 (4 * ka k + vbe sp 0) * ∑ i, ∑ j, w i * rexp (-S.fa k * ‖p i - c‖ ^ 2) * (w j * rexp (-S.fa k * ‖p j - c‖ ^ 2)) * rexp (8 * ka k ^ 2 / (4 * ka k + vbe sp 0) * ⟪p i - c, p j - c⟫) = …
  · simp only [QF, mul_sum, tri1 (by positivity : 0 < 4 * ka k + vbe sp 0), S.fa_eq, if_pos g]
    exact sum_congr rfl fun _ _ => sum_congr rfl fun _ _ => by ring

lemma In.snap {x : Space} {k} (e : S.In k ‖x - c‖) {w : Fin 2 → ℝ} {p : Fin 2 → Space} {h} (hh : S.r (k + 1) - S.r k ≤ h)
    (f : w 0 = 1 - S.θ k ‖x - c‖ ∧ w 1 = S.θ k ‖x - c‖ ∧ ∀ s : Fin 2, p s - c = S.r (k + s) • dir (x - c)) : Snap x h w p := by
  obtain ⟨a, b, r⟩ := e.θ
  --> a : 0 ≤ S.θ k ‖x - c‖;  b : S.θ k ‖x - c‖ ≤ 1
  --> r : ‖x - c‖ = S.r k + S.θ k ‖x - c‖ * (S.r (k + 1) - S.r k)
  have d := smul_dir (x - c); rw [r] at d
  --> d : (S.r k + S.θ k ‖x - c‖ * (S.r (k + 1) - S.r k)) • dir (x - c) = x - c
  refine ⟨_, (S.r (k + 1) - S.r k) • dir (x - c), a, b, by rwa [nsm (sub_pos.2 (S.r_lt e.1)).le (dir_norm _)], f.1, f.2.1, ?_, ?_⟩
  --> ⊢ p 0 = x + -S.θ k ‖x - c‖ • (S.r (k + 1) - S.r k) • dir (x - c)
  · have q : p 0 - c = S.r k • dir (x - c) := f.2.2 0
    linear_combination (norm := module) q + d
  --> ⊢ p 1 = x + (1 - S.θ k ‖x - c‖) • (S.r (k + 1) - S.r k) • dir (x - c)
  · have q : p 1 - c = S.r (k + 1) • dir (x - c) := f.2.2 1
    linear_combination (norm := module) q + d

lemma Fits.loc (H : Facts) (h : S.Fits c P) {k} (hk : k < nK) (g : ¬k < nG) : ∃ z, ∀ x : Fin N → Space,
    S.fl c P k z x + 2 * ∑ i, S.ul c P k (x i) - ∑ m ∈ range nM, S.wc 0 k m * S.th k m ^ 2 ≤
    2 * kc k * ∑ i, ∑ j ∈ Iio i, if ‖x i - c‖ < Rs sp ∧ ‖x j - c‖ < Rs sp then exp (-kb k * ‖x i - x j‖ ^ 2) else 0 := by
  obtain ⟨k1, k2, -, k4, -⟩ := ker H hk
  --> k1 : 0 < kc k;  k2 : 0 < ka k;  k4 : 0 < kb k
  have e0 : ‖ee 0‖ = 1 := by simp [ee]
  refine ⟨fun m α => if lv α = 0 then S.th k m * MT.Y α (ee 0) else 0, fun x => ?_⟩
  --> x : Fin N → Space
  --> ⊢ S.fl c P k (fun m α => if lv α = 0 then S.th k m * MT.Y α (ee 0) else 0) x + 2 * ∑ i, S.ul c P k (x i) - … ≤ …
  have ch : ∀ x, (∀ s, S.ch c k x s = 0) ∨ ‖x - c‖ < Rs sp ∧ Snap x (kh k) (P.w x) (P.p x) ∧ ∀ s, 0 ≤ S.ch c k x s ∧ S.ch c k x s ≤ 1 := fun x => by
    --> x : Space
    --> ⊢ (∀ (s : Fin 2), S.ch c k x s = 0) ∨ ‖x - c‖ < Rs sp ∧ Snap x (kh k) (P.w x) (P.p x) ∧ ∀ (s : Fin 2), 0 ≤ S.ch c k x s ∧ S.ch c k x s ≤ 1
    rcases S.cases_cell (norm_nonneg (x - c)) with ⟨p, e⟩ | e; swap; exact .inl fun _ => e.2 _
    --> p : ℕ;  e : S.In p ‖x - c‖
    simp only [ch, e.pc]
    --> ⊢ (∀ (s : Fin 2), S.chi k (p + ↑s) = 0) ∨ ‖x - c‖ < Rs sp ∧ Snap x (kh k) (P.w x) (P.p x) ∧ ∀ (s : Fin 2), 0 ≤ S.chi k (p + ↑s) ∧ S.chi k (p + ↑s) ≤ 1
    exact ((S.f1 k hk).2 p e.1).imp (fun a => Fin.forall_fin_two.2 a) fun a => ⟨e.2.2.trans_le (S.r_R e.1), e.snap a (h x p e),
      fun s => ((S.f1 k hk).1 _ (by have := e.1; omega)).imp_right And.left⟩
  have w0 := fun x => (P.snap x).wts.1
  --> w0 : ∀ (x : Space) (s : Fin 2), 0 ≤ P.w x s
  have A := pairs (fun i j => ∑ s, ∑ t, P.w (x i) s * S.ch c k (x i) s * (P.w (x j) t * S.ch c k (x j) t) * exp (-ka k * ‖P.p (x i) s - P.p (x j) t‖ ^ 2))
    (fun i j => if ‖x i - c‖ < Rs sp ∧ ‖x j - c‖ < Rs sp then exp (-kb k * ‖x i - x j‖ ^ 2) else 0) (fun i => ∑ s, P.w (x i) s * S.ch c k (x i) s ^ 2)
    (fun i j => by simp only [and_comm, norm_sub_rev (x i) (x j)]) (fun i j => by
      --> i j : Fin N
      --> ⊢ ∑ s, ∑ t, P.w (x i) s * S.ch c k (x i) s * (P.w (x j) t * S.ch c k (x j) t) * rexp (-ka k * ‖P.p (x i) s - P.p (x j) t‖ ^ 2) ≤ …
      rcases ch (x i) with a | a; simp only [a, mul_zero, zero_mul, sum_const_zero]; /-> a : ∀ (s : Fin 2), S.ch c k (x i) s = 0  ⊢ 0 ≤ if ‖x i - c‖ < Rs sp ∧ ‖x j - c‖ < Rs sp then rexp (-kb k * ‖x i - x j‖ ^ 2) else 0 -/ positivity
      --> a : ‖x i - c‖ < Rs sp ∧ Snap (x i) (kh k) (P.w (x i)) (P.p (x i)) ∧ ∀ (s : Fin 2), 0 ≤ S.ch c k (x i) s ∧ S.ch c k (x i) s ≤ 1
      rcases ch (x j) with b | b; simp only [b, mul_zero, zero_mul, sum_const_zero]; /-> b : ∀ (s : Fin 2), S.ch c k (x j) s = 0  ⊢ 0 ≤ if ‖x i - c‖ < Rs sp ∧ ‖x j - c‖ < Rs sp then rexp (-kb k * ‖x i - x j‖ ^ 2) else 0 -/ positivity
      --> b : ‖x j - c‖ < Rs sp ∧ Snap (x j) (kh k) (P.w (x j)) (P.p (x j)) ∧ ∀ (s : Fin 2), 0 ≤ S.ch c k (x j) s ∧ S.ch c k (x j) s ≤ 1
      rw [if_pos ⟨a.1, b.1⟩]; refine le_trans (sum_le_sum fun s _ => sum_le_sum fun t _ => ?_) (a.2.1.pair b.2.1 k2.le k4.le)
      --> s : Fin 2;  x✝¹ : s ∈ univ;  t : Fin 2;  x✝ : t ∈ univ
      --> ⊢ … ≤ P.w (x i) s * P.w (x j) t * rexp (-ka k * ‖P.p (x i) s - P.p (x j) t‖ ^ 2)
      exact mul_le_mul_of_nonneg_right (mul_le_mul (mul_le_of_le_one_right (w0 _ _) (a.2.2 s).2) (mul_le_of_le_one_right (w0 _ _) (b.2.2 t).2)
        (mul_nonneg (w0 _ _) (b.2.2 t).1) (w0 _ _)) (exp_pos _).le) fun i => by
      --> i : Fin N
      --> ⊢ ∑ s, ∑ t, P.w (x i) s * S.ch c k (x i) s * (P.w (x i) t * S.ch c k (x i) t) * rexp (-ka k * ‖P.p (x i) s - P.p (x i) t‖ ^ 2) ≤ ∑ s, P.w (x i) s * S.ch c k (x i) s ^ 2
      rcases ch (x i) with a | ⟨-, sn, a⟩; /-> a : ∀ (s : Fin 2), S.ch c k (x i) s = 0 -/ simp [a]
      --> sn : Snap (x i) (kh k) (P.w (x i)) (P.p (x i))
      --> a : ∀ (s : Fin 2), 0 ≤ S.ch c k (x i) s ∧ S.ch c k (x i) s ≤ 1
      refine (sum_le_sum fun s _ => sum_le_sum fun t _ => mul_le_of_le_one_right (mul_nonneg (mul_nonneg (w0 _ _) (a s).1) (mul_nonneg (w0 _ _) (a t).1))
        (exp_le_one_iff.2 (by rw [neg_mul, neg_nonpos]; positivity))).trans ?_
      --> ⊢ ∑ i_1, ∑ i_2, P.w (x i) i_1 * S.ch c k (x i) i_1 * (P.w (x i) i_2 * S.ch c k (x i) i_2) ≤ …
      have := mul_nonneg (mul_nonneg (w0 (x i) 0) (w0 (x i) 1)) (sq_nonneg (S.ch c k (x i) 0 - S.ch c k (x i) 1))
      --> this : 0 ≤ P.w (x i) 0 * P.w (x i) 1 * (S.ch c k (x i) 0 - S.ch c k (x i) 1) ^ 2
      simp only [Fin.sum_univ_two, eq_sub_of_add_eq sn.wts.2] at this ⊢; linear_combination this
  --> A : ∑ i, ∑ j, ∑ s, ∑ t, P.w (x i) s * S.ch c k (x i) s * (P.w (x j) t * S.ch c k (x j) t) * rexp (-ka k * ‖P.p (x i) s - P.p (x j) t‖ ^ 2) ≤ (2 * ∑ i, ∑ j < i, if ‖x i - c‖ < Rs sp ∧ ‖x j - c‖ < Rs sp then rexp (-kb k * ‖x i - x j‖ ^ 2) else 0) + ∑ i, ∑ s, P.w (x i) s * S.ch c k (x i) s ^ 2
  have B := (series S.L nM (b := 2 * ka k) (by positivity) (fun i : Fin N × Fin 2 => P.w (x i.1) i.2 * S.ch c k (x i.1) i.2 * exp (-ka k * ‖P.p (x i.1) i.2 - c‖ ^ 2))
    (fun i => P.p (x i.1) i.2 - c)).trans (le_of_eq_of_le (by
      --> ⊢ ∑ i, ∑ j, P.w (x i.1) i.2 * S.ch c k (x i.1) i.2 * rexp (-ka k * ‖P.p (x i.1) i.2 - c‖ ^ 2) * (P.w (x j.1) j.2 * S.ch c k (x j.1) j.2 * rexp (-ka k * ‖P.p (x j.1) j.2 - c‖ ^ 2)) * rexp (2 * ka k * ⟪P.p (x i.1) i.2 - c, P.p (x j.1) j.2 - c⟫) = ∑ i, ∑ j, ∑ s, ∑ t, P.w (x i) s * S.ch c k (x i) s * (P.w (x j) t * S.ch c k (x j) t) * rexp (-ka k * ‖P.p (x i) s - P.p (x j) t‖ ^ 2)
      simp only [Fintype.sum_prod_type]; refine sum_congr rfl fun i _ => ?_
      --> i : Fin N;  x✝ : i ∈ univ
      --> ⊢ ∑ x_1, ∑ x_2, ∑ x_3, P.w (x i) x_1 * S.ch c k (x i) x_1 * rexp (-ka k * ‖P.p (x i) x_1 - c‖ ^ 2) * (P.w (x x_2) x_3 * S.ch c k (x x_2) x_3 * rexp (-ka k * ‖P.p (x x_2) x_3 - c‖ ^ 2)) * rexp (2 * ka k * ⟪P.p (x i) x_1 - c, P.p (x x_2) x_3 - c⟫) = …
      rw [sum_comm]; refine sum_congr rfl fun j _ => sum_congr rfl fun s _ => sum_congr rfl fun t _ => ?_
      --> j : Fin N;  x✝² : j ∈ univ;  s : Fin 2;  x✝¹ : s ∈ univ;  t : Fin 2;  x✝ : t ∈ univ
      --> ⊢ P.w (x i) s * S.ch c k (x i) s * rexp (-ka k * ‖P.p (x i) s - c‖ ^ 2) * (P.w (x j) t * S.ch c k (x j) t * rexp (-ka k * ‖P.p (x j) t - c‖ ^ 2)) * rexp (2 * ka k * ⟪P.p (x i) s - c, P.p (x j) t - c⟫) = …
      rw [mul_mul_mul_comm, mul_assoc, ← exp_add, ← exp_add, ← sub_sub_sub_cancel_right (P.p (x i) s) (P.p (x j) t) c, norm_sub_sq_real (_ - c)]; congr 2; ring) A)
  --> B : ∑ m ∈ range nM, ∑ α, (2 * ka k) ^ m / ↑m.factorial * cn m (lv α) * (∑ i, P.w (x i.1) i.2 * S.ch c k (x i.1) i.2 * rexp (-ka k * ‖P.p (x i.1) i.2 - c‖ ^ 2) * ‖P.p (x i.1) i.2 - c‖ ^ m * MT.Y α (dir (P.p (x i.1) i.2 - c))) ^ 2 ≤ (2 * ∑ i, ∑ j < i, if ‖x i - c‖ < Rs sp ∧ ‖x j - c‖ < Rs sp then rexp (-kb k * ‖x i - x j‖ ^ 2) else 0) + ∑ i, ∑ s, P.w (x i) s * S.ch c k (x i) s ^ 2
  have C : S.fl c P k (fun m α => if lv α = 0 then S.th k m * MT.Y α (ee 0) else 0) x + 2 * ∑ i, ∑ s, ∑ m ∈ range nM, S.wc 0 k m * S.th k m * S.rf c P k m (x i) s -
      ∑ m ∈ range nM, S.wc 0 k m * S.th k m ^ 2 ≤ _ := le_of_eq_of_le (by
    --> ⊢ … + 2 * ∑ i, ∑ s, ∑ m ∈ range nM, S.wc 0 k m * S.th k m * S.rf c P k m (x i) s - … = kc k * ∑ m ∈ range nM, ∑ α, (2 * ka k) ^ m / ↑m.factorial * cn m (lv α) * (∑ i, P.w (x i.1) i.2 * S.ch c k (x i.1) i.2 * rexp (-ka k * ‖P.p (x i.1) i.2 - c‖ ^ 2) * ‖P.p (x i.1) i.2 - c‖ ^ m * MT.Y α (dir (P.p (x i.1) i.2 - c))) ^ 2
    simp only [fl, sum_comm (t := range nM), mul_sum (range nM), ← sum_add_distrib, ← sum_sub_distrib]; refine sum_congr rfl fun m _ => ?_
    --> m : ℕ;  x✝ : m ∈ range nM
    --> ⊢ ∑ x_1, S.wc (lv x_1) k m * (∑ i, S.ff c P k m x_1 (x i) - if lv x_1 = 0 then S.th k m * MT.Y x_1 (ee 0) else 0) ^ 2 + 2 * ∑ x_1, ∑ x_2, S.wc 0 k m * S.th k m * S.rf c P k m (x x_1) x_2 - S.wc 0 k m * S.th k m ^ 2 = kc k * …
    have y : ∀ y : Space, ‖y‖ = 1 → ∑ α : Ix S.L, (if lv α = 0 then S.wc 0 k m else 0) * (MT.Y α (ee 0) * MT.Y α y) = S.wc 0 k m := fun y hy => by
      --> y : Space;  hy : ‖y‖ = 1
      --> ⊢ ∑ α, (if lv α = 0 then S.wc 0 k m else 0) * (MT.Y α (ee 0) * MT.Y α y) = S.wc 0 k m
      rw [Y_add (fun l => if l = 0 then S.wc 0 k m else 0) e0 hy]; /-> ⊢ ∑ l ∈ range S.L, (if l = 0 then S.wc 0 k m else 0) * MT.Z l ⟪ee 0, y⟫ = S.wc 0 k m -/ simp [S.f0.2.2.2.2.1]
    have y2 : ∑ i, ∑ s, S.wc 0 k m * S.th k m * S.rf c P k m (x i) s = ∑ α : Ix S.L, (if lv α = 0 then S.wc 0 k m else 0) * MT.Y α (ee 0) * S.th k m * ∑ i, S.ff c P k m α (x i) := by
      simp only [ff, mul_sum]; symm; rw [sum_comm]; refine sum_congr rfl fun i _ => ?_
      --> i : Fin N;  x✝ : i ∈ univ
      --> ⊢ ∑ x_1, ∑ i_1, (if lv x_1 = 0 then S.wc 0 k m else 0) * MT.Y x_1 (ee 0) * S.th k m * (S.rf c P k m (x i) i_1 * MT.Y x_1 (dir (P.p (x i) i_1 - c))) = …
      rw [sum_comm]; refine sum_congr rfl fun s _ => ?_
      --> s : Fin 2;  x✝ : s ∈ univ  ⊢ ∑ x_1, … * (S.rf c P k m (x i) s * MT.Y x_1 (dir (P.p (x i) s - c))) = …
      conv_rhs => rw [← y _ (dir_norm (P.p (x i) s - c)), sum_mul, sum_mul]
      --> ⊢ … = ∑ i_1, (if lv i_1 = 0 then S.wc 0 k m else 0) * (MT.Y i_1 (ee 0) * MT.Y i_1 (dir (P.p (x i) s - c))) * S.th k m * S.rf c P k m (x i) s
      exact sum_congr rfl fun _ _ => by ring
    rw [y2]; conv_lhs => rhs; rw [← y _ e0, sum_mul]
    --> ⊢ … + 2 * ∑ α, (if lv α = 0 then S.wc 0 k m else 0) * MT.Y α (ee 0) * S.th k m * ∑ i, S.ff c P k m α (x i) - ∑ i, (if lv i = 0 then S.wc 0 k m else 0) * (MT.Y i (ee 0) * MT.Y i (ee 0)) * S.th k m ^ 2 = …
    rw [mul_sum, mul_sum, ← sum_add_distrib, ← sum_sub_distrib]; refine sum_congr rfl fun α _ => ?_
    --> α : Ix S.L;  x✝ : α ∈ univ
    --> ⊢ S.wc (lv α) k m * (∑ i, S.ff c P k m α (x i) - if lv α = 0 then S.th k m * MT.Y α (ee 0) else 0) ^ 2 + 2 * (… * ∑ i, S.ff c P k m α (x i)) - (if lv α = 0 then S.wc 0 k m else 0) * (MT.Y α (ee 0) * MT.Y α (ee 0)) * S.th k m ^ 2 = kc k * (… * …)
    simp only [S.wc_eq, S.wt_eq, ff, Sp.rf, S.fa_eq, if_neg g, Fintype.sum_prod_type, mul_assoc]
    split_ifs with l; rw [l]; ring; ring) (mul_le_mul_of_nonneg_left B k1.le)
  --> C : S.fl c P k (fun m α => if lv α = 0 then S.th k m * MT.Y α (ee 0) else 0) x + 2 * ∑ i, ∑ s, ∑ m ∈ range nM, S.wc 0 k m * S.th k m * S.rf c P k m (x i) s - ∑ m ∈ range nM, S.wc 0 k m * S.th k m ^ 2 ≤ kc k * ((2 * ∑ i, ∑ j < i, if ‖x i - c‖ < Rs sp ∧ ‖x j - c‖ < Rs sp then rexp (-kb k * ‖x i - x j‖ ^ 2) else 0) + ∑ i, ∑ s, P.w (x i) s * S.ch c k (x i) s ^ 2)
  simp only [ul, sum_sub_distrib, ← mul_sum _ _ (kc k / 2)]; /-> ⊢ … + 2 * (∑ x_1, ∑ x_2, ∑ m ∈ range nM, S.wc 0 k m * S.th k m * S.rf c P k m (x x_1) x_2 - kc k / 2 * ∑ i, ∑ i_1, P.w (x i) i_1 * S.ch c k (x i) i_1 ^ 2) - … ≤ … -/ linear_combination C
end Sp
end MT
end
/-! ## The molecule: a one-electron potential and multipole fluctuations below the repulsion -/
noncomputable section
namespace MT
open Finset MeasureTheory Numerics Real

lemma ksum_le (H : Facts) {r : ℝ} (hr : 0 < r) : ksum r ≤ 1 / r := by
  have p := fun k (hk : k ∈ range nK) => ker H (mem_range.1 hk)
  --> p : ∀ k ∈ range nK, 0 < kc k ∧ 0 < ka k ∧ 0 ≤ kh k ∧ 0 < kb k ∧ 1 ≤ 2 * kb k * kr nR ^ 2
  have k0 : ∀ i, 0 ≤ kr i := fun i => abs_nonneg _
  rw [le_div_iff₀ hr]
  --> ⊢ ksum r * r ≤ 1
  have : ∀ i ≤ nR, r ≤ kr i → ksum r * r ≤ 1 := fun i => by
    --> i : ℕ  ⊢ i ≤ nR → r ≤ kr i → ksum r * r ≤ 1
    induction i with
    --> ⊢ 0 ≤ nR → r ≤ kr 0 → ksum r * r ≤ 1
    | zero => simp [kr, hr.not_ge]
    | succ i ih =>
      --> ih : i ≤ nR → r ≤ kr i → ksum r * r ≤ 1  ⊢ i + 1 ≤ nR → r ≤ kr (i + 1) → ksum r * r ≤ 1
      refine fun a b => (le_total r (kr i)).elim (ih (by omega)) fun c => le_trans (mul_le_mul (sum_le_sum fun k hk => ?_) b hr.le
        (sum_nonneg fun k hk => mul_nonneg (p k hk).1.le (exp_pos _).le)) (H.1.2.2 i a)
      --> a : i + 1 ≤ nR;  b : r ≤ kr (i + 1);  c : kr i ≤ r;  k : ℕ;  hk : k ∈ range nK
      --> ⊢ kc k * rexp (-kb k * r ^ 2) ≤ kc k * rexp (-kb k * kr i ^ 2)
      obtain ⟨a, -, -, b, -⟩ := p k hk; have := k0 i; simp only [neg_mul]; /-> a : 0 < kc k;  b : 0 < kb k;  this : 0 ≤ kr i  ⊢ kc k * rexp (-(kb k * r ^ 2)) ≤ kc k * rexp (-(kb k * kr i ^ 2)) -/ gcongr
  refine (le_total r (kr nR)).elim (this _ le_rfl) fun c => le_trans ?_ H.1.2.1
  --> c : kr nR ≤ r  ⊢ ksum r * r ≤ ksum (kr nR) * kr nR
  simp only [ksum, sum_mul, mul_assoc]; refine sum_le_sum fun k hk => mul_le_mul_of_nonneg_left ?_ (p k hk).1.le
  --> k : ℕ;  hk : k ∈ range nK  ⊢ rexp (-kb k * r ^ 2) * r ≤ rexp (-kb k * kr nR ^ 2) * kr nR
  obtain ⟨-, -, -, b, d⟩ := p k hk; have k0 := k0 nR; generalize kr nR = s at *
  --> b : 0 < kb k;  s : ℝ
  --> p : ∀ k ∈ range nK, 0 < kc k ∧ 0 < ka k ∧ 0 ≤ kh k ∧ 0 < kb k ∧ 1 ≤ 2 * kb k * s ^ 2;  c : s ≤ r
  --> d : 1 ≤ 2 * kb k * s ^ 2;  k0 : 0 ≤ s  ⊢ rexp (-kb k * r ^ 2) * r ≤ rexp (-kb k * s ^ 2) * s
  rw [show -kb k * s ^ 2 = -kb k * r ^ 2 + kb k * (r ^ 2 - s ^ 2) by ring, exp_add, mul_assoc]; gcongr
  --> ⊢ r ≤ rexp (kb k * (r ^ 2 - s ^ 2)) * s
  linear_combination s * add_one_le_exp (kb k * (r ^ 2 - s ^ 2)) + mul_le_mul_of_nonneg_left d (sub_nonneg.2 c) + (by positivity : 0 ≤ kb k * s * (r - s) ^ 2)

def cen (A : Fin 5) : Space := vec (npos A)
def co (x : Space) : ℕ → ℝ := pick (x 0) (x 1) (x 2)
@[simp] lemma vec_co (x) : vec (co x) = x := by ext k; /-> k : Fin 3  ⊢ (vec (co x)).ofLp k = x.ofLp k -/ fin_cases k <;> simp [vec, co, pick]
lemma sep (H : Facts) {A B : Fin 5} (n : B ≠ A) {x} (h : ‖x - cen A‖ ≤ RN A) : RN B < ‖x - cen B‖ := by
  have : _ < sq3 (npos A) (npos B) := ((H.2.2.2.1.2.2.2 A A.2).2.2.2.1 B B.2).resolve_left (by omega)
  --> this : (RN ↑A + RN ↑B) ^ 2 < sq3 (npos ↑A) (npos ↑B)
  rw [sq3_eq] at this
  --> this : (RN ↑A + RN ↑B) ^ 2 < ‖vec (npos ↑A) - vec (npos ↑B)‖ ^ 2
  have a : _ < ‖cen A - cen B‖ := lt_of_pow_lt_pow_left₀ 2 (norm_nonneg _) this
  --> a : RN ↑A + RN ↑B < ‖cen A - cen B‖
  linarith [norm_sub_le_norm_sub_add_norm_sub (cen A) x (cen B), norm_sub_rev x (cen A)]
lemma RN_pos (H : Facts) (A : Fin 5) : 0 < RN A := (H.2.2.2.1.2.2.2 A A.2).1
lemma ZN_nn (H : Facts) (B) : 0 ≤ ZN B := by have := H.2.2.2.2.2.1.2; unfold ZN; /-> this : 0 ≤ ZC  ⊢ 0 ≤ if B = 0 then ZC else 9 -/ positivity
def gs (j : ℕ) (x : Space) : ℝ := exp (-be j * ‖x - vec (pos j)‖ ^ 2)
def VL (x : Space) : ℝ := ∑ j ∈ range nJ, aT j * gs j x
def FV (k : Fin 3) (x : Space) : ℝ := ∑ j ∈ range nJ, gf j * gs j x * (x k - pos j k)
lemma FV_cd (k) : ContDiff ℝ 1 (FV k) := by unfold FV gs; simp only [norm3, PiLp.sub_apply]; /-> ⊢ ContDiff ℝ 1 fun x => ∑ x_1 ∈ range nJ, gf x_1 * rexp (-be x_1 * ((x.ofLp 0 - (vec (pos x_1)).ofLp 0) ^ 2 + (x.ofLp 1 - (vec (pos x_1)).ofLp 1) ^ 2 + (x.ofLp 2 - (vec (pos x_1)).ofLp 2) ^ 2)) * (x.ofLp k - pos x_1 ↑k) -/ fun_prop
lemma own (H : Facts) (A : Fin 5) {i} (hi : i < nO) (a : ℝ) (x) :
    ∑ j ∈ range nJ, (if j = jo A i then a else 0) * gs j x = a * exp (-vbe (min A 1) i * ‖x - cen A‖ ^ 2) := by
  obtain ⟨a, b, c⟩ := (H.2.2.2.1.2.2.2 A A.2).2.2.2.2 i hi
  --> a : jo (↑A) i < nJ;  b : be (jo (↑A) i) = vbe (min (↑A) 1) i
  --> c : ∀ k < 3, unit (jo (↑A) i) k = nu (↑A) k
  --> ⊢ ∑ j ∈ range nJ, (if j = jo (↑A) i then a✝ else 0) * gs j x = a✝ * rexp (-vbe (min (↑A) 1) i * ‖x - cen A‖ ^ 2)
  simp [a, gs, b, cen, vec, pos, npos, c]
lemma task' (H : Facts) {t : ℕ} (ht : t < 12) (x : Space) (h1 : ∀ B : Fin 5, t = 0 ∨ t = B + 7 → RN B ≤ ‖x - cen B‖) (h2 : ∀ B : Fin 5, t = B + 2 ∨ t = B + 7 → ‖x - cen B‖ ≤ RN B) :
    0 ≤ c0 t + ∑ j ∈ range nJ, (A0 t j + A1 t j * ‖x - vec (pos j)‖ ^ 2) * gs j x - ∑ B : Fin 5, AZ t B / ‖x - cen B‖ - (if t = 0 then ∑ k, FV k x ^ 2 else 0) / 2 := by
  refine (task H ht (X := co x) fun B hB => ?_).trans_eq ?_
  --> B : ℕ;  hB : B < 5
  --> ⊢ (outs t B = 1 → RN B ≤ √(sq3 (co x) (npos B))) ∧ (ins t B = 1 → √(sq3 (co x) (npos B)) ≤ RN B)
  · rw [rt3, vec_co]; /-> ⊢ (outs t B = 1 → RN B ≤ ‖x - vec (npos B)‖) ∧ (ins t B = 1 → ‖x - vec (npos B)‖ ≤ RN B) -/ exact ⟨fun h => h1 ⟨B, hB⟩ (by by_contra c; simp [outs, if_neg c] at h), fun h => h2 ⟨B, hB⟩ (by by_contra c; /-> h : ins t B = 1;  c : ¬(t = ↑⟨B, hB⟩ + 2 ∨ t = ↑⟨B, hB⟩ + 7)  ⊢ False -/ simp [ins, if_neg c] at h)⟩
  --> ⊢ Gf t (co x) = …
  simp only [Gf, rt3]; simp only [sq3_eq, vec_co, sum_range (n := 5)]; congr 2
  --> ⊢ ∑ k ∈ range 3, Ff t (co x) k ^ 2 = if t = 0 then ∑ k, FV k x ^ 2 else 0
  by_cases h : t = 0
  --> h : t = 0
  · simp only [Ff, sq3_eq, vec_co, AF, h, if_true, s3, Fin.sum_univ_three]; /-> ⊢ (∑ x_1 ∈ range nJ, gf x_1 * rexp (-be x_1 * ‖x - vec (pos x_1)‖ ^ 2) * (co x 0 - pos x_1 0)) ^ 2 + (∑ x_1 ∈ range nJ, gf x_1 * rexp (-be x_1 * ‖x - vec (pos x_1)‖ ^ 2) * (co x 1 - pos x_1 1)) ^ 2 + (∑ x_1 ∈ range nJ, gf x_1 * rexp (-be x_1 * ‖x - vec (pos x_1)‖ ^ 2) * (co x 2 - pos x_1 2)) ^ 2 = FV 0 x ^ 2 + FV 1 x ^ 2 + FV 2 x ^ 2 -/ rfl
  --> h : ¬t = 0
  · simp [Ff, AF, h]
lemma task0 (H : Facts) (x : Space) (h : ∀ B : Fin 5, RN B ≤ ‖x - cen B‖) :
    0 ≤ VL x - S0 - mu - ∑ B : Fin 5, ZN B / ‖x - cen B‖ + ∑ k, (fderiv ℝ (FV k) x (ee k) - FV k x ^ 2) / 2 := by
  have t := task' H (t := 0) (by omega) x (fun B _ => h B) (by omega)
  --> t : 0 ≤ c0 0 + ∑ j ∈ range nJ, (A0 0 j + A1 0 j * ‖x - vec (pos j)‖ ^ 2) * gs j x - ∑ B, AZ 0 ↑B / ‖x - cen B‖ - (if 0 = 0 then ∑ k, FV k x ^ 2 else 0) / 2
  have d : ∀ k, fderiv ℝ (FV k) x (ee k) = ∑ j ∈ range nJ, gf j * gs j x * (1 - 2 * be j * (x - vec (pos j)) k ^ 2) := fun k => by
    --> k : Fin 3
    --> ⊢ (fderiv ℝ (FV k) x) (ee k) = ∑ j ∈ range nJ, gf j * gs j x * (1 - 2 * be j * (x - vec (pos j)).ofLp k ^ 2)
    refine fderiv_of_line (FV_cd k) (.fun_sum fun j _ => ?_)
    --> j : ℕ;  x✝ : j ∈ range nJ
    --> ⊢ HasDerivAt (fun t => gf j * gs j (x + t • ee k) * ((x + t • ee k).ofLp k - pos j ↑k)) (gf j * gs j x * …) 0
    have v : vec (pos j) k = pos j k := by fin_cases k <;> rfl
    have i := hasDerivAt_id' (0 : ℝ)
    --> i : HasDerivAt (fun x => x) 1 0
    refine (((((((i.smul_const (ee k)).const_add x).sub_const (vec (pos j))).norm_sq.const_mul (-be j)).exp).const_mul (gf j)).fun_mul
      (((i.mul_const (ee k k)).const_add (x k)).sub_const (pos j k))).congr_deriv ?_
    --> ⊢ gf j * (rexp (-be j * ‖x + 0 • ee k - vec (pos j)‖ ^ 2) * (-be j * (2 * inner ℝ (x + 0 • ee k - vec (pos j)) (1 • ee k)))) * (x.ofLp k + 0 * (ee k).ofLp k - pos j ↑k) + gf j * rexp (-be j * ‖x + 0 • ee k - vec (pos j)‖ ^ 2) * (1 * (ee k).ofLp k) = gf j * gs j x * …
    simp only [one_smul, inner_ee]; simp [gs, ee, v]; /-> ⊢ -(gf j * (rexp (-(be j * ‖x - vec (pos j)‖ ^ 2)) * (be j * (2 * (x.ofLp k - pos j ↑k)))) * (x.ofLp k - pos j ↑k)) + gf j * rexp (-(be j * ‖x - vec (pos j)‖ ^ 2)) = gf j * rexp (-(be j * ‖x - vec (pos j)‖ ^ 2)) * (1 - 2 * be j * (x.ofLp k - pos j ↑k) ^ 2) -/ ring
  have e : ∑ j ∈ range nJ, (A0 0 j + A1 0 j * ‖x - vec (pos j)‖ ^ 2) * gs j x = VL x + (∑ k, fderiv ℝ (FV k) x (ee k)) / 2 := by
    simp only [d, Fin.sum_univ_three, VL, ← sum_add_distrib, sum_div, A0, A1, if_true, norm3]; exact sum_congr rfl fun _ _ => by ring
  simp only [e, c0, AZ, if_true, true_or] at t
  --> t : 0 ≤ -S0 - mu + (VL x + (∑ k, (fderiv ℝ (FV k) x) (ee k)) / 2) - ∑ x_1, ZN ↑x_1 / ‖x - cen x_1‖ - (∑ k, FV k x ^ 2) / 2
  rw [← sum_div, sum_sub_distrib]; /-> ⊢ 0 ≤ … + (∑ x_1, (fderiv ℝ (FV x_1) x) (ee x_1) - ∑ x_1, FV x_1 x ^ 2) / 2 -/ linarith
lemma task1 (H : Facts) (x : Space) : ∑ A : Fin 5, om (min A 1) * exp (-vbe (min A 1) 0 * ‖x - cen A‖ ^ 2) ≤ 0.999 := by
  have t := task' H (t := 1) (by omega) x (by omega) (by omega)
  --> t : 0 ≤ c0 1 + ∑ j ∈ range nJ, (A0 1 j + A1 1 j * ‖x - vec (pos j)‖ ^ 2) * gs j x - ∑ B, AZ 1 ↑B / ‖x - cen B‖ - (if 1 = 0 then ∑ k, FV k x ^ 2 else 0) / 2
  simp only [← own H _ H.2.2.2.1.1]; rw [sum_comm]
  --> ⊢ ∑ y ∈ range nJ, ∑ x_1, (if y = jo (↑x_1) 0 then om (min (↑x_1) 1) else 0) * gs y x ≤ 0.999
  simpa [c0, A0, A1, AZ, sum_range (n := 5), sum_mul] using t
lemma task2 (H : Facts) (A : Fin 5) (x : Space) (h : ‖x - cen A‖ ≤ RN A) : v0 (min A 1) + ∑ i ∈ range nO, vb (min A 1) i * exp (-vbe (min A 1) i * ‖x - cen A‖ ^ 2) ≤
    VL x - ∑ B : Fin 5, (if A = B then 0 else ZN B) / ‖x - cen B‖ := by
  have t := task' H (t := A + 2) (by omega) x (by omega) fun B k => by rwa [show B = A by omega]
  --> t : 0 ≤ c0 (↑A + 2) + ∑ j ∈ range nJ, (A0 (↑A + 2) j + A1 (↑A + 2) j * ‖x - vec (pos j)‖ ^ 2) * gs j x - ∑ B, AZ (↑A + 2) ↑B / ‖x - cen B‖ - (if ↑A + 2 = 0 then ∑ k, FV k x ^ 2 else 0) / 2
  have a : A.1 + 2 < 7 := by omega
  rw [← sum_congr rfl fun i hi => own H A (mem_range.1 hi) _ x, sum_comm, VL]
  --> ⊢ v0 (min (↑A) 1) + ∑ y ∈ range nJ, ∑ x_1 ∈ range nO, (if y = jo (↑A) x_1 then vb (min (↑A) 1) x_1 else 0) * gs y x ≤ ∑ j ∈ range nJ, aT j * gs j x - …
  have z : ∀ B : Fin 5, AZ (A + 2) B = if A = B then 0 else ZN B := fun B => by simp [AZ, a, Fin.val_inj]
  simp only [c0, A0, A1, z, a, show A.1 + 2 ≠ 0 by omega, show A.1 + 2 ≠ 1 by omega, if_true, if_false, Nat.add_sub_cancel, zero_mul, add_zero, sub_mul, sum_mul, sum_sub_distrib] at t
  --> t : 0 ≤ -v0 (min (↑A) 1) + (∑ x_1 ∈ range nJ, aT x_1 * gs x_1 x - ∑ x_1 ∈ range nJ, ∑ i ∈ range nO, (if x_1 = jo (↑A) i then vb (min (↑A) 1) i else 0) * gs x_1 x) - ∑ x_1, (if A = x_1 then 0 else ZN ↑x_1) / ‖x - cen x_1‖ - 0 / 2
  linarith
lemma task7 (H : Facts) (A : Fin 5) (y : Space) (hy : ‖y‖ = 1) : rob (min A 1) ≤ ∑ k, y k * FV k (cen A + RN A • y) / 2 := by
  have p := RN_pos H A
  --> p : 0 < RN ↑A
  have n : ‖cen A + RN A • y - cen A‖ = RN A := by rw [add_sub_cancel_left, nsm p.le hy]
  have t := task' H (t := A + 7) (by omega) (cen A + RN A • y) (fun B k => by rw [show B = A by omega, n]) fun B k => by rw [show B = A by omega, n]
  --> t : 0 ≤ c0 (↑A + 7) + ∑ j ∈ range nJ, (A0 (↑A + 7) j + A1 (↑A + 7) j * ‖cen A + RN ↑A • y - vec (pos j)‖ ^ 2) * gs j (cen A + RN ↑A • y) - ∑ B, AZ (↑A + 7) ↑B / ‖cen A + RN ↑A • y - cen B‖ - (if ↑A + 7 = 0 then ∑ k, FV k (cen A + RN ↑A • y) ^ 2 else 0) / 2
  have e : ∑ j ∈ range nJ, (A0 (A + 7) j + A1 (A + 7) j * ‖cen A + RN A • y - vec (pos j)‖ ^ 2) * gs j (cen A + RN A • y) = ∑ k, y k * FV k (cen A + RN A • y) / 2 := by
    simp only [FV, mul_sum, sum_div]; rw [sum_comm]; refine sum_congr rfl fun j _ => ?_
    --> j : ℕ;  x✝ : j ∈ range nJ
    --> ⊢ … = ∑ x, y.ofLp x * (gf j * gs j (cen A + RN ↑A • y) * ((cen A + RN ↑A • y).ofLp x - pos j ↑x)) / 2
    generalize gs j _ = g
    --> g : ℝ  ⊢ … * g = ∑ x, y.ofLp x * (gf j * g * …) / 2
    rw [nsq, hy, norm3, inner3]; simp [A0, A1, s3, Fin.sum_univ_three, cen, vec]; field_simp
    linear_combination (gf j * RN A ^ 2 * g * 4) * (norm3 y - (‖y‖ + 1) * hy)
  rw [e] at t; /-> t : 0 ≤ c0 (↑A + 7) + ∑ k, y.ofLp k * FV k (cen A + RN ↑A • y) / 2 - … - … -/ simpa [c0, AZ] using t

variable (S : ∀ A : Fin 5, Sp (min A 1))
lemma ex_sn (H : Facts) : ∃ P : Sn, (∀ A, (S A).Fits (cen A) P) ∧ ∀ x, (∀ B : Fin 5, RN B ≤ ‖x - cen B‖) → ∀ s, P.p x s = x := by
  let θ := fun x => ∑ A, (S A).pc (S A).θ ‖x - cen A‖
  let w : Space → Fin 2 → ℝ := fun x => ![1 - θ x, θ x]
  let p := fun x (s : Fin 2) => x + ∑ A, (S A).pc (fun k r => (S A).r (k + s) - r) ‖x - cen A‖ • dir (x - cen A)
  have mθ : Measurable θ := Finset.measurable_sum _ fun A _ => ((S A).pc_meas (S A).θ_c).comp (by fun_prop)
  have out : ∀ x, (∀ B : Fin 5, RN B ≤ ‖x - cen B‖) → θ x = 0 ∧ ∀ s, p x s = x := fun x h => by simp [θ, p, fun B => (S B).pc_out (.inr (h B))]
  have ins : ∀ A x k, (S A).In k ‖x - cen A‖ → w x 0 = 1 - (S A).θ k ‖x - cen A‖ ∧ w x 1 = (S A).θ k ‖x - cen A‖ ∧ ∀ s : Fin 2, p x s - cen A = (S A).r (k + s) • dir (x - cen A) := fun A x k e => by
    --> A : Fin 5;  x : Space;  k : ℕ;  e : (S A).In k ‖x - cen A‖
    --> ⊢ w x 0 = 1 - (S A).θ k ‖x - cen A‖ ∧ w x 1 = (S A).θ k ‖x - cen A‖ ∧ ∀ (s : Fin 2), p x s - cen A = (S A).r (k + ↑s) • dir (x - cen A)
    have z := fun B n => (S B).pc_out (.inr (sep H n (e.2.2.le.trans ((S A).r_R e.1))).le)
    --> z : ∀ (B : Fin 5), B ≠ A → ∀ (f : ℕ → ℝ → ℝ), (S B).pc f ‖x - cen B‖ = 0
    have t : θ x = (S A).θ k ‖x - cen A‖ := (Fintype.sum_eq_single A fun B n => z B n _).trans (e.pc _)
    refine ⟨congrArg (1 - ·) t, t, fun s => ?_⟩
    --> s : Fin 2
    simp only [p]; rw [Fintype.sum_eq_single A fun B n => by rw [z B n, zero_smul], e.pc, sub_smul, smul_dir]; /-> ⊢ x + ((S A).r (k + ↑s) • dir (x - cen A) - (x - cen A)) - cen A = (S A).r (k + ↑s) • dir (x - cen A) -/ abel
  refine ⟨⟨w, p, Fin.forall_fin_two.2 ⟨mθ.const_sub 1, mθ⟩, fun s => measurable_id.add (Finset.measurable_sum _ fun A _ =>
    Measurable.fun_smul (((S A).pc_meas fun _ => by fun_prop).comp (by fun_prop)) (by fun_prop)), fun x => ?_⟩, ins, fun x h => (out x h).2⟩
  --> x : Space  ⊢ Snap x (kh 0) (w x) (p x)
  by_cases! h : ∀ B : Fin 5, RN B ≤ ‖x - cen B‖
  --> h : ∀ (B : Fin 5), RN ↑B ≤ ‖x - cen B‖
  · exact ⟨0, 0, by simp [w, out x h, (ker H H.2.2.2.1.2.2.1).2.2.1]⟩
  --> h : ∃ B, ‖x - cen B‖ < RN ↑B
  obtain ⟨A, h⟩ := h
  --> A : Fin 5;  h : ‖x - cen A‖ < RN ↑A
  obtain ⟨k, e⟩ := (S A).ex_cell (norm_nonneg _) h
  --> k : ℕ;  e : (S A).In k ‖x - cen A‖
  obtain ⟨a, b⟩ := (S A).f1 0 H.2.2.2.1.2.2.1
  --> a : ∀ p_ < (S A).n + 1, 0 ≤ (S A).chi 0 p_ ∧ (S A).chi 0 p_ ≤ 1 ∧ (nG ≤ 0 ∨ (S A).chi 0 p_ = 1)
  --> b : ∀ c_ < (S A).n, (S A).chi 0 c_ = 0 ∧ (S A).chi 0 (c_ + 1) = 0 ∨ (S A).r (c_ + 1) - (S A).r c_ ≤ kh 0
  exact e.snap ((b k e.1).resolve_left (by simp [(a k (Nat.lt_succ_of_lt e.1)).2.2.resolve_left H.2.2.2.1.2.1.not_ge])) (ins A x k e)

variable (P : Sn)
def UU (x : Space) : ℝ := ∑ s, P.w x s * VL (P.p x s) + -S0 + ∑ A, (S A).pc ((S A).lin fun p z => (S A).VS (p + z)) ‖x - cen A‖
lemma UU_B (H : Facts) : IsB (UU S P) := ((IsB.sum fun s _ => (P.wB s).mul <| .sum fun j hj => (IsB.const _).mul (by
  --> ⊢ IsB fun x => gs j (P.p x s)
  simpa only [pow_zero, mul_one, gs] using P.gB s (vec (pos j)) (H.2.2.1 j (mem_range.1 hj)).1 0)).add (.const _)).add
  (.sum fun A _ => ⟨(S A).radBM (cen A) ((S A).lin_c _), fun _ => rfl⟩)
variable {S P}
lemma inside (H : Facts) (hP : ∀ A, (S A).Fits (cen A) P) (A : Fin 5) (x) (h : ‖x - cen A‖ < RN A) :
    (S A).Vf (cen A) x ≤ UU S P x - mu - ∑ B : Fin 5, ZN B / ‖x - cen B‖ := by
  obtain ⟨k, e⟩ := (S A).ex_cell (norm_nonneg _) h
  --> k : ℕ;  e : (S A).In k ‖x - cen A‖
  have r : ∀ s, ‖P.p x s - cen A‖ ≤ RN A := fun s => by rw [(hP A).norm e]; /-> s : Fin 2  ⊢ (S A).r (k + ↑s) ≤ RN ↑A -/ exact (S A).r_R (by have := e.1; /-> this : k < (S A).n  ⊢ k + ↑s ≤ (S A).n -/ omega)
  have t := fun s => mul_le_mul_of_nonneg_left (task2 H A _ (r s)) ((P.snap x).wts.1 s)
  --> t : ∀ (s : Fin 2), P.w x s * (v0 (min (↑A) 1) + ∑ i ∈ range nO, vb (min (↑A) 1) i * rexp (-vbe (min (↑A) 1) i * ‖P.p x s - cen A‖ ^ 2)) ≤ P.w x s * (VL (P.p x s) - ∑ B, (if A = B then 0 else ZN ↑B) / ‖P.p x s - cen B‖)
  simp only [(hP A).norm e] at t
  --> t : ∀ (s : Fin 2), P.w x s * (v0 (min (↑A) 1) + ∑ x ∈ range nO, vb (min (↑A) 1) x * rexp (-vbe (min (↑A) 1) x * (S A).r (k + ↑s) ^ 2)) ≤ …
  have n : ∑ B : Fin 5, ZN B / ‖x - cen B‖ ≤ ∑ B : Fin 5, ((if A = B then ZN B / ‖x - cen B‖ else 0) + ZN B * kh 0 ^ 2 / (8 * RN B ^ 3) +
      P.w x 0 * ((if A = B then 0 else ZN B) / ‖P.p x 0 - cen B‖) + P.w x 1 * ((if A = B then 0 else ZN B) / ‖P.p x 1 - cen B‖)) := sum_le_sum fun B _ => by
    --> B : Fin 5;  x✝ : B ∈ univ
    --> ⊢ ZN ↑B / ‖x - cen B‖ ≤ (if A = B then ZN ↑B / ‖x - cen B‖ else 0) + ZN ↑B * kh 0 ^ 2 / (8 * RN ↑B ^ 3) + P.w x 0 * ((if A = B then 0 else ZN ↑B) / ‖P.p x 0 - cen B‖) + P.w x 1 * ((if A = B then 0 else ZN ↑B) / ‖P.p x 1 - cen B‖)
    have p := RN_pos H B; have z := ZN_nn H B
    --> p : 0 < RN ↑B;  z : 0 ≤ ZN ↑B
    split_ifs with c; simp; /-> c : A = B  ⊢ 0 ≤ ZN ↑B * kh 0 ^ 2 / (8 * RN ↑B ^ 3) -/ positivity
    --> c : ¬A = B
    --> ⊢ ZN ↑B / ‖x - cen B‖ ≤ 0 + ZN ↑B * kh 0 ^ 2 / (8 * RN ↑B ^ 3) + P.w x 0 * (ZN ↑B / ‖P.p x 0 - cen B‖) + P.w x 1 * (ZN ↑B / ‖P.p x 1 - cen B‖)
    have := (P.snap x).coul p (sep H (Ne.symm c) h.le).le fun s => p.trans (sep H (Ne.symm c) (r s))
    --> this : 1 / ‖x - cen B‖ - kh 0 ^ 2 / (8 * RN ↑B ^ 3) ≤ ∑ s, P.w x s / ‖P.p x s - cen B‖
    rw [Fin.sum_univ_two] at this; /-> this : 1 / ‖x - cen B‖ - kh 0 ^ 2 / (8 * RN ↑B ^ 3) ≤ P.w x 0 / ‖P.p x 0 - cen B‖ + P.w x 1 / ‖P.p x 1 - cen B‖ -/ linear_combination ZN B * this
  simp only [sum_add_distrib, ← mul_sum, sum_ite_eq, mem_univ, if_true] at n
  --> n : ∑ B, ZN ↑B / ‖x - cen B‖ ≤ ZN ↑A / ‖x - cen A‖ + ∑ x, ZN ↑x * kh 0 ^ 2 / (8 * RN ↑x ^ 3) + P.w x 0 * ∑ i, (if A = i then 0 else ZN ↑i) / ‖P.p x 0 - cen i‖ + P.w x 1 * ∑ i, (if A = i then 0 else ZN ↑i) / ‖P.p x 1 - cen i‖
  rw [Sp.Vf, UU, Fintype.sum_eq_single A fun B n => (S B).pc_out (.inr (sep H n h.le).le) _, show ZN (min A 1) = ZN A by simp [ZN]]
  --> ⊢ (S A).pc ((S A).lin (S A).Vr) ‖x - cen A‖ - ZN ↑A / ‖x - cen A‖ ≤ ∑ s, P.w x s * VL (P.p x s) + -S0 + (S A).pc ((S A).lin fun p z => (S A).VS (p + z)) ‖x - cen A‖ - mu - ∑ B, ZN ↑B / ‖x - cen B‖
  simp only [e.pc, (hP A).lin e, Sp.Vr, (S A).V_eq, Fin.sum_univ_two, errN, sum_range (n := 5)]
  linear_combination t 0 + t 1 + n - (S0 + mu + ∑ B : Fin 5, ZN B * kh 0 ^ 2 / (8 * RN B ^ 3)) * (P.snap x).wts.2

lemma glob (H : Facts) {N k} (hk : k < nK) (g : k < nG) : ∃ z : ∀ A, ℕ → Ix (S A).L → ℝ, ∀ x : Fin N → Space,
    ∑ A, (S A).fl (cen A) P k (z A) x + 2 * ∑ i, (∑ s, P.w (x i) s * ∑ j ∈ range nJ, ga k j * gs j (P.p (x i) s) - kc k / 2) - (DL k + 0.0001) ≤
    2 * kc k * ∑ i, ∑ j ∈ Iio i, exp (-kb k * ‖x i - x j‖ ^ 2) := by
  obtain ⟨k1, k2, -, k4, -⟩ := ker H hk
  --> k1 : 0 < kc k;  k2 : 0 < ka k;  k4 : 0 < kb k
  have p4 := p32_pos (by positivity : 0 < 4 * ka k)
  --> p4 : 0 < p32 (4 * ka k)
  have K : ∀ x y, tri 0 0 (2 * ka k) x (2 * ka k) y = exp (-ka k * ‖x - y‖ ^ 2) / p32 (4 * ka k) := fun x y => by
    --> x y : Space  ⊢ tri 0 0 (2 * ka k) x (2 * ka k) y = rexp (-ka k * ‖x - y‖ ^ 2) / p32 (4 * ka k)
    rw [tri0 (by positivity)]; congr 4; field_simp; ring; /-> ⊢ 2 * ka k + 2 * ka k = 4 * ka k -/ ring
  have tp : ∀ j : Fin nJ, 0 < tau k j := fun j => by
    --> j : Fin nJ  ⊢ 0 < tau k ↑j
    have := (H.2.2.1 j j.2).1; unfold tau; split_ifs with h; have := sub_pos.2 h; positivity; /-> this : 0 < be ↑j;  h : ¬be ↑j < 2 * ka k  ⊢ 0 < 1 -/ simp
  have K2 : ∀ x (j : Fin nJ), gq k j * tri 0 0 (2 * ka k) x (tau k j) (vec (pos j)) = ga k j * gs j x := fun x j => by
    --> x : Space;  j : Fin nJ
    --> ⊢ gq k ↑j * tri 0 0 (2 * ka k) x (tau k ↑j) (vec (pos ↑j)) = ga k ↑j * gs (↑j) x
    have t := tp j; have p := p32_pos (by positivity : 0 < 2 * ka k + tau k j)
    --> t : 0 < tau k ↑j;  p : 0 < p32 (2 * ka k + tau k ↑j)
    rcases (H.2.1 k g).2 j j.2 with h | h; swap; /-> h : ga k ↑j = 0 -/ simp [gq, h]
    --> h : be ↑j < 2 * ka k
    have := (sub_pos.2 h).ne'
    --> this : 2 * ka k - be ↑j ≠ 0
    rw [tri0 (by positivity), show 2 * ka k * tau k j / (2 * ka k + tau k j) = be j by rw [div_eq_iff (by positivity), tau, if_pos h]; field_simp; ring, gq, gs]; /-> ⊢ ga k ↑j * p32 (2 * ka k + tau k ↑j) * (rexp (-be ↑j * ‖x - vec (pos ↑j)‖ ^ 2) / p32 (2 * ka k + tau k ↑j)) = ga k ↑j * rexp (-be ↑j * ‖x - vec (pos ↑j)‖ ^ 2) -/ field_simp
  obtain ⟨κ, _, v, q, m⟩ := near_min (ι := Fin N × Fin 2) (K := fun x y => kc k * exp (-ka k * ‖x - y‖ ^ 2)) (fun x y => by rw [norm_sub_rev])
    (fun x => ∑ j ∈ range nJ, ga k j * gs j x) (DL k) fun ι _ w p => by
    --> ι : Type;  x✝ : Fintype ι;  w : ι → ℝ;  p : ι → Space
    --> ⊢ 0 ≤ QF (fun x y => kc k * rexp (-ka k * ‖x - y‖ ^ 2)) w p - 2 * ∑ i, w i * ∑ j ∈ range nJ, ga k j * gs j (p i) + DL k
    have := tri_psd (Sum.elim (fun i => -(kc k * p32 (4 * ka k)) * w i) fun j : Fin nJ => gq k j) (a := Sum.elim (fun _ => 2 * ka k) fun j => tau k j)
      (Sum.forall.2 ⟨fun _ => by simpa, tp⟩) (Sum.elim p fun j => vec (pos j))
    --> this : 0 ≤ ∑ i, ∑ j, Sum.elim (fun i => -(kc k * p32 (4 * ka k)) * w i) (fun j => gq k ↑j) i * Sum.elim (fun i => -(kc k * p32 (4 * ka k)) * w i) (fun j => gq k ↑j) j * tri 0 0 (Sum.elim (fun x => 2 * ka k) (fun j => tau k ↑j) i) (Sum.elim p (fun j => vec (pos ↑j)) i) (Sum.elim (fun x => 2 * ka k) (fun j => tau k ↑j) j) (Sum.elim p (fun j => vec (pos ↑j)) j)
    have s : ∀ j x y, tri 0 0 (tau k j) x (2 * ka k) y = tri 0 0 (2 * ka k) y (tau k j) x := fun j x y => by
      --> j : ℕ;  x y : Space  ⊢ tri 0 0 (tau k j) x (2 * ka k) y = tri 0 0 (2 * ka k) y (tau k j) x
      rw [tri, tri, add_comm (tau k j), add_comm (tau k j • _), sub_right_comm]
    simp only [Fintype.sum_sum_type, Sum.elim_inl, Sum.elim_inr, sum_add_distrib, s, mul_comm (gq k _) (_ * w _), mul_assoc _ (gq k _), K2, K, tri0 (add_pos (tp _) (tp _))] at this
    rw [sum_comm (γ := Fin nJ) (α := ι)] at this
    refine (div_nonneg this (mul_pos k1 p4).le).trans_eq ?_
    have e : ∀ a b c a' b' c' d : ℝ, a / d = a' → b / -d = b' → c / d = c' → (a + b + (b + c)) / d = a' - 2 * b' + c' := by rintro _ _ _ _ _ _ _ rfl rfl rfl; /-> a✝ b✝ c✝ d✝ : ℝ  ⊢ (a✝ + b✝ + (b✝ + c✝)) / d✝ = a✝ / d✝ - 2 * (b✝ / -d✝) + c✝ / d✝ -/ ring
    refine e _ _ _ _ _ _ _ ?_ ?_ ?_
    --> ⊢ (∑ x, ∑ a₁, -(kc k * p32 (4 * ka k)) * w x * (-(kc k * p32 (4 * ka k)) * w a₁) * (rexp (-ka k * ‖p x - p a₁‖ ^ 2) / p32 (4 * ka k))) / (kc k * p32 (4 * ka k)) = …
    · simp only [QF, sum_div]; /-> ⊢ ∑ x, ∑ i, -(kc k * p32 (4 * ka k)) * w x * (-(kc k * p32 (4 * ka k)) * w i) * (rexp (-ka k * ‖p x - p i‖ ^ 2) / p32 (4 * ka k)) / (kc k * p32 (4 * ka k)) = ∑ x, ∑ x_1, w x * w x_1 * (kc k * rexp (-ka k * ‖p x - p x_1‖ ^ 2)) -/ exact sum_congr rfl fun _ _ => sum_congr rfl fun _ _ => by field_simp
    --> ⊢ (∑ y, ∑ x, -(kc k * p32 (4 * ka k)) * w y * (ga k ↑x * gs (↑x) (p y))) / -(kc k * p32 (4 * ka k)) = …
    · simp only [sum_range, mul_sum, sum_div]; /-> ⊢ ∑ x, ∑ i, -(kc k * p32 (4 * ka k)) * w x * (ga k ↑i * gs (↑i) (p x)) / -(kc k * p32 (4 * ka k)) = ∑ x, ∑ i, w x * (ga k ↑i * gs (↑i) (p x)) -/ exact sum_congr rfl fun _ _ => sum_congr rfl fun _ _ => by field_simp
    --> ⊢ (∑ x, ∑ a₂, gq k ↑x * (gq k ↑a₂ * (rexp (-(tau k ↑x * tau k ↑a₂ / (tau k ↑x + tau k ↑a₂)) * ‖vec (pos ↑x) - vec (pos ↑a₂)‖ ^ 2) / p32 (tau k ↑x + tau k ↑a₂)))) / (kc k * p32 (4 * ka k)) = DL k
    · simp only [DL, sum_range (n := nJ), ← sq3_eq, sq3, mul_assoc]
  --> κ : Type;  w✝ : Fintype κ;  v : κ → ℝ;  q : κ → Space
  --> m : ∀ (w : Fin N × Fin 2 → ℝ) (p : Fin N × Fin 2 → Space), 0.999 * QF (fun x y => kc k * rexp (-ka k * ‖x - y‖ ^ 2)) (Sum.elim w v) (Sum.elim p q) ≤ QF (fun x y => kc k * rexp (-ka k * ‖x - y‖ ^ 2)) w p - 2 * ∑ i, w i * ∑ j ∈ range nJ, ga k j * gs j (p i) + DL k + 1e-4
  choose z hz using fun A => (S A).share (cen A) P (N := N) H hk g v q
  --> z : (A : Fin 5) → ℕ → Ix (S A).L → ℝ
  --> hz : ∀ (A : Fin 5) (x : Fin N → Space), (S A).fl (cen A) P k (z A) x ≤ kc k * p32 (4 * ka k) * (om (min (↑A) 1) * QF (fun x y => tri (vbe (min (↑A) 1) 0) (cen A) (2 * ka k) x (2 * ka k) y) (Sum.elim (fun i => P.w (x i.1) i.2) v) (Sum.elim (fun i => P.p (x i.1) i.2) q))
  refine ⟨z, fun x => ?_⟩
  --> x : Fin N → Space
  have A := sum_le_sum fun A (_ : A ∈ univ) => hz A x
  --> A : ∑ i, (S i).fl (cen i) P k (z i) x ≤ ∑ i, kc k * p32 (4 * ka k) * (om (min (↑i) 1) * QF (fun x y => tri (vbe (min (↑i) 1) 0) (cen i) (2 * ka k) x (2 * ka k) y) (Sum.elim (fun i => P.w (x i.1) i.2) v) (Sum.elim (fun i => P.p (x i.1) i.2) q))
  rw [← mul_sum] at A
  --> A : ∑ i, (S i).fl (cen i) P k (z i) x ≤ kc k * p32 (4 * ka k) * ∑ i, om (min (↑i) 1) * …
  have B := (A.trans (mul_le_mul_of_nonneg_left (tri_share _ (by positivity) _ (fun A => (S A).f0.2.2.2.2.2.2.1) (task1 H)) (mul_pos k1 p4).le)).trans
    (le_of_eq_of_le (by simp only [QF, K, mul_sum]; exact sum_congr rfl fun _ _ => sum_congr rfl fun _ _ => by field_simp) (m (fun i => P.w (x i.1) i.2) fun i => P.p (x i.1) i.2))
  --> B : ∑ i, (S i).fl (cen i) P k (z i) x ≤ (QF (fun x y => kc k * rexp (-ka k * ‖x - y‖ ^ 2)) (fun i => P.w (x i.1) i.2) fun i => P.p (x i.1) i.2) - 2 * ∑ i, P.w (x i.1) i.2 * ∑ j ∈ range nJ, ga k j * gs j (P.p (x i.1) i.2) + DL k + 1e-4
  have C := pairs (fun i j => ∑ s, ∑ t, P.w (x i) s * P.w (x j) t * exp (-ka k * ‖P.p (x i) s - P.p (x j) t‖ ^ 2)) (fun i j => exp (-kb k * ‖x i - x j‖ ^ 2)) (fun _ => 1)
    (fun i j => by rw [norm_sub_rev]) (fun i j => Snap.pair (h := kh k) ((H.2.1 k g).1 ▸ P.snap _) ((H.2.1 k g).1 ▸ P.snap _) k2.le k4.le) fun i => by
      --> i : Fin N  ⊢ ∑ s, ∑ t, P.w (x i) s * P.w (x i) t * rexp (-ka k * ‖P.p (x i) s - P.p (x i) t‖ ^ 2) ≤ 1
      obtain ⟨a, b⟩ := (P.snap (x i)).wts
      --> a : ∀ (s : Fin 2), 0 ≤ P.w (x i) s;  b : P.w (x i) 0 + P.w (x i) 1 = 1
      refine (sum_le_sum fun s _ => sum_le_sum fun t _ => mul_le_of_le_one_right (mul_nonneg (a s) (a t)) (exp_le_one_iff.2 (by rw [neg_mul, neg_nonpos]; positivity))).trans ?_
      --> ⊢ ∑ i_1, ∑ i_2, P.w (x i) i_1 * P.w (x i) i_2 ≤ 1
      rw [← sum_mul_sum, Fin.sum_univ_two, b, mul_one]
  --> C : ∑ i, ∑ j, ∑ s, ∑ t, P.w (x i) s * P.w (x j) t * rexp (-ka k * ‖P.p (x i) s - P.p (x j) t‖ ^ 2) ≤ 2 * ∑ i, ∑ j < i, rexp (-kb k * ‖x i - x j‖ ^ 2) + ∑ i, 1
  rw [show QF _ _ _ = kc k * ∑ i, ∑ j, ∑ s, ∑ t, P.w (x i) s * P.w (x j) t * exp (-ka k * ‖P.p (x i) s - P.p (x j) t‖ ^ 2) by
    simp only [QF, Fintype.sum_prod_type, mul_left_comm _ (kc k), mul_sum]; exact sum_congr rfl fun _ _ => sum_comm, Fintype.sum_prod_type] at B
  --> B : ∑ i, (S i).fl (cen i) P k (z i) x ≤ kc k * ∑ i, ∑ j, ∑ s, ∑ t, P.w (x i) s * P.w (x j) t * rexp (-ka k * ‖P.p (x i) s - P.p (x j) t‖ ^ 2) - 2 * ∑ x_1, ∑ y, P.w (x (x_1, y).1) (x_1, y).2 * ∑ j ∈ range nJ, ga k j * gs j (P.p (x (x_1, y).1) (x_1, y).2) + DL k + 1e-4
  simp only [sum_sub_distrib, sum_const, nsmul_eq_mul] at B C ⊢
  --> B : ∑ i, (S i).fl (cen i) P k (z i) x ≤ … - 2 * ∑ x_1, ∑ x_2, P.w (x x_1) x_2 * ∑ x_3 ∈ range nJ, ga k x_3 * gs x_3 (P.p (x x_1) x_2) + DL k + 1e-4
  --> C : … ≤ … + ↑(#univ) * 1
  --> ⊢ ∑ A, (S A).fl (cen A) P k (z A) x + 2 * (∑ x_1, ∑ s, P.w (x x_1) s * ∑ j ∈ range nJ, ga k j * gs j (P.p (x x_1) s) - ↑(#univ) * (kc k / 2)) - (DL k + 1e-4) ≤ …
  linear_combination B + kc k * C

lemma classical (H : Facts) (hP : ∀ A, (S A).Fits (cen A) P) (N) : ∃ z : ℕ → ∀ A, ℕ → Ix (S A).L → ℝ, ∀ x : Fin N → Space,
    (∑ A, ∑ k ∈ range nK, (S A).fl (cen A) P k (z k A) x) / 2 + ∑ i, UU S P (x i) - ((∑ k ∈ range nK, if k < nG then (DL k + 0.0001) / 2 else 0) + ∑ A, (S A).DH) ≤
    ∑ i, ∑ j ∈ Iio i, ksum ‖x i - x j‖ := by
  have : ∀ k ∈ range nK, ∃ z : ∀ A, ℕ → Ix (S A).L → ℝ, ∀ x : Fin N → Space, (∑ A, (S A).fl (cen A) P k (z A) x) / 2 +
      ∑ i, (∑ s, P.w (x i) s * ∑ j ∈ range nJ, (if k < nG then ga k j else 0) * gs j (P.p (x i) s) - (if k < nG then kc k / 2 else 0) + ∑ A, if k < nG then 0 else (S A).ul (cen A) P k (x i)) -
      ((if k < nG then (DL k + 0.0001) / 2 else 0) + ∑ A, if k < nG then 0 else (∑ m ∈ range nM, (S A).wc 0 k m * (S A).th k m ^ 2) / 2) ≤
      ∑ i, ∑ j ∈ Iio i, kc k * exp (-kb k * ‖x i - x j‖ ^ 2) := fun k hk => by
    --> k : ℕ;  hk : k ∈ range nK  ⊢ (long)
    rw [mem_range] at hk
    --> hk : k < nK  ⊢ (long)
    by_cases g : k < nG <;> simp only [g, if_true, if_false, zero_mul, mul_zero, sum_const_zero, add_zero, zero_add, sub_zero, ← mul_sum _ _ (kc k)]
    --> g : k < nG
    --> ⊢ ∃ z, ∀ (x : Fin N → Space), (∑ A, (S A).fl (cen A) P k (z A) x) / 2 + ∑ x_1, (∑ x_2, P.w (x x_1) x_2 * ∑ x_3 ∈ range nJ, ga k x_3 * gs x_3 (P.p (x x_1) x_2) - kc k / 2) - (DL k + 1e-4) / 2 ≤ kc k * ∑ i, ∑ i_1 < i, rexp (-kb k * ‖x i - x i_1‖ ^ 2)
    · exact (glob (S := S) (P := P) H hk g).imp fun z h x => by linarith [h x]
    --> g : ¬k < nG
    --> ⊢ ∃ z, ∀ (x : Fin N → Space), (∑ A, (S A).fl (cen A) P k (z A) x) / 2 + ∑ x_1, ∑ x_2, (S x_2).ul (cen x_2) P k (x x_1) - ∑ x, (∑ m ∈ range nM, (S x).wc 0 k m * (S x).th k m ^ 2) / 2 ≤ kc k * ∑ i, ∑ i_1 < i, rexp (-kb k * ‖x i - x i_1‖ ^ 2)
    choose z hz using fun A => (hP A).loc (N := N) H hk g
    --> z : (A : Fin 5) → ℕ → Ix (S A).L → ℝ
    --> hz : ∀ (A : Fin 5) (x : Fin N → Space), (S A).fl (cen A) P k (z A) x + 2 * ∑ i, (S A).ul (cen A) P k (x i) - ∑ m ∈ range nM, (S A).wc 0 k m * (S A).th k m ^ 2 ≤ 2 * kc k * ∑ i, ∑ j < i, if ‖x i - cen A‖ < Rs (min (↑A) 1) ∧ ‖x j - cen A‖ < Rs (min (↑A) 1) then rexp (-kb k * ‖x i - x j‖ ^ 2) else 0
    refine ⟨z, fun x => ?_⟩
    --> x : Fin N → Space
    have a := sum_le_sum fun A (_ : A ∈ univ) => hz A x
    --> a : ∑ i, ((S i).fl (cen i) P k (z i) x + 2 * ∑ i_1, (S i).ul (cen i) P k (x i_1) - ∑ m ∈ range nM, (S i).wc 0 k m * (S i).th k m ^ 2) ≤ ∑ i, 2 * kc k * ∑ i_1, ∑ j < i_1, if ‖x i_1 - cen i‖ < Rs (min (↑i) 1) ∧ ‖x j - cen i‖ < Rs (min (↑i) 1) then rexp (-kb k * ‖x i_1 - x j‖ ^ 2) else 0
    rw [← mul_sum] at a
    --> a : … ≤ 2 * kc k * ∑ i, …
    have b := a.trans (mul_le_mul_of_nonneg_left (c := ∑ i, ∑ j ∈ Iio i, exp (-kb k * ‖x i - x j‖ ^ 2)) (by
      --> ⊢ (∑ i, ∑ i_1, ∑ j < i_1, if ‖x i_1 - cen i‖ < Rs (min (↑i) 1) ∧ ‖x j - cen i‖ < Rs (min (↑i) 1) then rexp (-kb k * ‖x i_1 - x j‖ ^ 2) else 0) ≤ ∑ i, ∑ j < i, rexp (-kb k * ‖x i - x j‖ ^ 2)
      rw [sum_comm]; refine sum_le_sum fun i _ => ?_
      --> i : Fin N;  x✝ : i ∈ univ
      --> ⊢ (∑ x_1, ∑ j < i, if ‖x i - cen x_1‖ < Rs (min (↑x_1) 1) ∧ ‖x j - cen x_1‖ < Rs (min (↑x_1) 1) then rexp (-kb k * ‖x i - x j‖ ^ 2) else 0) ≤ …
      rw [sum_comm]; refine sum_le_sum fun j _ => ?_
      --> j : Fin N;  x✝ : j ∈ Iio i  ⊢ (∑ x_1, …) ≤ rexp (-kb k * ‖x i - x j‖ ^ 2)
      rw [← sum_filter, sum_const, nsmul_eq_mul]; refine mul_le_of_le_one_left (exp_pos _).le (Nat.cast_le_one.2 (card_le_one.2 fun A a B b => ?_))
      --> A : Fin 5;  a : A ∈ {a | ‖x i - cen a‖ < Rs (min (↑a) 1) ∧ ‖x j - cen a‖ < Rs (min (↑a) 1)}
      --> B : Fin 5;  b : B ∈ {a | ‖x i - cen a‖ < Rs (min (↑a) 1) ∧ ‖x j - cen a‖ < Rs (min (↑a) 1)}  ⊢ A = B
      by_contra n; exact lt_asymm (sep H n (mem_filter.1 b).2.1.le) (mem_filter.1 a).2.1) (by linarith [(ker H hk).1]))
    --> b : ∑ i, ((S i).fl (cen i) P k (z i) x + 2 * ∑ i_1, (S i).ul (cen i) P k (x i_1) - ∑ m ∈ range nM, (S i).wc 0 k m * (S i).th k m ^ 2) ≤ 2 * kc k * ∑ i, ∑ j < i, rexp (-kb k * ‖x i - x j‖ ^ 2)
    rw [sum_sub_distrib, sum_add_distrib, ← mul_sum, sum_comm] at b
    --> b : ∑ x_1, (S x_1).fl (cen x_1) P k (z x_1) x + 2 * ∑ y, ∑ x_1, (S x_1).ul (cen x_1) P k (x y) - ∑ x, ∑ m ∈ range nM, (S x).wc 0 k m * (S x).th k m ^ 2 ≤ …
    rw [← sum_div]; /-> ⊢ … - (∑ i, ∑ m ∈ range nM, (S i).wc 0 k m * (S i).th k m ^ 2) / 2 ≤ … -/ linarith
  choose! z hz using this
  --> z : ℕ → (A : Fin 5) → ℕ → Ix (S A).L → ℝ
  refine ⟨z, fun x => ?_⟩
  --> x : Fin N → Space
  refine le_of_eq_of_le ?_ ((sum_le_sum fun k hk => hz k hk x).trans_eq ?_)
  --> ⊢ … = ∑ i ∈ range nK, ((∑ A, (S A).fl (cen A) P i (z i A) x) / 2 + ∑ i_1, ((∑ s, P.w (x i_1) s * ∑ j ∈ range nJ, (if i < nG then ga i j else 0) * gs j (P.p (x i_1) s) - if i < nG then kc i / 2 else 0) + ∑ A, if i < nG then 0 else (S A).ul (cen A) P i (x i_1)) - ((if i < nG then (DL i + 1e-4) / 2 else 0) + ∑ A, if i < nG then 0 else (∑ m ∈ range nM, (S A).wc 0 i m * (S A).th i m ^ 2) / 2))
  · simp only [UU, VL, aT, S0, Sp.DH_eq, ← (hP _).pot, sum_div, ← sub_eq_add_neg, sum_add_distrib, sum_sub_distrib, sum_mul, mul_sum, sum_comm (t := range nK)]
  --> ⊢ ∑ i ∈ range nK, ∑ i_1, ∑ j < i_1, kc i * rexp (-kb i * ‖x i_1 - x j‖ ^ 2) = ∑ i, ∑ j < i, ksum ‖x i - x j‖
  · simp only [ksum, sum_comm (t := range nK)]
end MT
end
/-! ## The bound -/
noncomputable section
namespace MT
open Finset MeasureTheory Numerics Function

lemma energy (H : Facts) (S : ∀ A : Fin 5, Sp (min A 1)) (N u : ℕ) (nuc : List (ℝ × Space))
    (hn : ∀ x : Space, (nuc.map fun n => n.1 / ‖x - n.2‖).sum = ∑ B : Fin 5, ZN B / ‖x - cen B‖) (e : ℝ) (e0 : e ≤ 0)
    (he : e ≤ N * mu - (∑ k ∈ range nK, if k < nG then (DL k + 0.0001) / 2 else 0) - ∑ A, ((S A).DH + (S A).CQ + (S A).CS)) : EnergyAtLeast N u nuc e := by
  intro ψ sm cs an
  --> ψ : (Fin N → Space) → ℝ;  sm : ContDiff ℝ (↑⊤) ψ;  cs : HasCompactSupport ψ
  --> an : ∀ (i j : Fin N), i ≠ j → (↑i < u ↔ ↑j < u) → ∀ (x : Fin N → Space), ψ (x ∘ ⇑(Equiv.swap i j)) = -ψ x
  --> ⊢ e * ∫ (x : Fin N → Space), ψ x ^ 2 ≤ ∫ (x : Fin N → Space), kinetic ψ x + potential nuc x * ψ x ^ 2
  have n0 : 0 ≤ ∫ x, ψ x ^ 2 := integral_nonneg fun _ => sq_nonneg _
  by_cases iE : Integrable fun x => kinetic ψ x + potential nuc x * ψ x ^ 2
  swap; rw [integral_undef iE]; /-> iE : ¬Integrable (fun x => kinetic ψ x + potential nuc x * ψ x ^ 2) volume  ⊢ e * ∫ (x : Fin N → Space), ψ x ^ 2 ≤ 0 -/ exact mul_nonpos_of_nonpos_of_nonneg e0 n0
  --> iE : Integrable (fun x => kinetic ψ x + potential nuc x * ψ x ^ 2) volume
  refine (mul_le_mul_of_nonneg_right he n0).trans ?_
  --> ⊢ ((↑N * mu - ∑ k ∈ range nK, if k < nG then (DL k + 1e-4) / 2 else 0) - ∑ A, ((S A).DH + (S A).CQ + (S A).CS)) * ∫ (x : Fin N → Space), ψ x ^ 2 ≤ …
  have c1 : ContDiff ℝ 1 ψ := sm.of_le (by simp)
  have cψ := c1.continuous; have cd := c1.continuous_fderiv one_ne_zero
  --> cψ : Continuous ψ;  cd : Continuous (fderiv ℝ ψ)
  obtain ⟨M0, p0, b0⟩ := (Bornology.isBounded_iUnion.2 fun A : Fin 5 => Metric.isBounded_ball (x := cen A) (r := RN A)).subset_ball_lt 0 0
  --> M0 : ℝ;  p0 : 0 < M0;  b0 : ⋃ i, Metric.ball (cen i) (RN ↑i) ⊆ Metric.ball 0 M0
  obtain ⟨M, p1, b1⟩ := cs.isCompact.isBounded.subset_ball_lt M0 0
  --> M : ℝ;  p1 : M0 < M;  b1 : tsupport ψ ⊆ Metric.ball 0 M
  obtain ⟨μ, hμ⟩ : ∃ μ, μ = volume.restrict (Metric.ball (0 : Space) M) := ⟨_, rfl⟩
  have : IsFiniteMeasure μ := hμ ▸ isFiniteMeasure_restrict.2 measure_ball_lt_top.ne
  have : NeZero μ := ⟨by rw [hμ, Ne, Measure.restrict_eq_zero]; /-> ⊢ ¬volume (Metric.ball 0 M) = 0 -/ exact (Metric.measure_ball_pos _ _ (p0.trans p1)).ne'⟩
  have hπ : Measure.pi (fun _ : Fin N => μ) = volume.restrict (Metric.ball 0 M) := by rw [ball_pi _ (p0.trans p1), volume_pi, Measure.restrict_pi_pi, hμ]; /-> ⊢ (Measure.pi fun x => volume.restrict (Metric.ball 0 M)) = Measure.pi fun i => volume.restrict (Metric.ball (0 i) M) -/ rfl
  --> hπ : (Measure.pi fun x => μ) = volume.restrict (Metric.ball 0 M)
  have z : ∀ x ∉ Metric.ball 0 M, ψ x = 0 ∧ fderiv ℝ ψ x = 0 := fun x h => ⟨image_eq_zero_of_notMem_tsupport (mt (b1 ·) h), fderiv_of_notMem_tsupport ℝ (mt (b1 ·) h)⟩
  have z1 : ∀ x i, ∀ y ∉ Metric.ball (0 : Space) M, ψ (update x i y) = 0 ∧ fderiv ℝ ψ (update x i y) = 0 := fun x i y h => z _ fun k => h <| by
    --> x : Fin N → Space;  i : Fin N;  y : Space;  h : y ∉ Metric.ball 0 M
    --> k : update x i y ∈ Metric.ball 0 M  ⊢ y ∈ Metric.ball 0 M
    rw [mem_ball_zero_iff] at k ⊢; /-> k : ‖update x i y‖ < M  ⊢ ‖y‖ < M -/ simpa using (norm_le_pi_norm _ i).trans_lt k
  have oμ : ∀ A α a (f : Space → ℝ), ∫ x, (S A).orb (cen A) α a x * f x ∂μ = ∫ x, (S A).orb (cen A) α a x * f x := fun A α a f =>
    hμ ▸ setIntegral_eq_integral_of_forall_compl_eq_zero fun x h => by
      --> A : Fin 5;  α : Ix (S A).L;  a : Rad;  f : Space → ℝ;  x : Space;  h : x ∉ Metric.ball 0 M
      --> ⊢ (((S A).orb (cen A) α) a).fn x * f x = 0
      rw [Sp.orb_out _ _ _ _ (not_lt.1 fun k => h (Metric.ball_subset_ball p1.le (b0 (Set.mem_iUnion.2 ⟨A, mem_ball_iff_norm.2 k⟩)))), zero_mul]
  obtain ⟨F, hF⟩ : ∃ F : BM (Fin N → Space), ∀ x, F x = ψ x := ⟨.mk ψ cψ.measurable (cψ.bounded_above_of_compact_support cs), fun _ => rfl⟩
  obtain ⟨P, hP, out⟩ := ex_sn S H
  --> P : Sn;  hP : ∀ (A : Fin 5), (S A).Fits (cen A) P
  --> out : ∀ (x : Space), (∀ (B : Fin 5), RN ↑B ≤ ‖x - cen B‖) → ∀ (s : Fin 2), P.p x s = x
  obtain ⟨zz, cl⟩ := classical H hP N
  --> zz : ℕ → (A : Fin 5) → ℕ → Ix (S A).L → ℝ
  --> cl : ∀ (x : Fin N → Space), (∑ A, ∑ k ∈ range nK, (S A).fl (cen A) P k (zz k A) x) / 2 + ∑ i, UU S P (x i) - ((∑ k ∈ range nK, if k < nG then (DL k + 1e-4) / 2 else 0) + ∑ A, (S A).DH) ≤ ∑ i, ∑ j < i, ksum ‖x i - x j‖
  choose G G1 G2 using fun A => (hP A).quantum H μ (oμ A) (s := {i : Fin N | i.1 < u}) (F := F)
    (fun i hi j hj h => BM.ext fun x => by simpa only [sw_fn, BM.neg_fn, hF] using an i j h (by simp at hi hj; omega) x)
    (fun i hi j hj h => BM.ext fun x => by simpa only [sw_fn, BM.neg_fn, hF] using an i j h (by simp at hi hj; omega) x) (zz · A)
  --> G : Fin 5 → BM (Fin N → Space)
  --> G1 : ∀ (A : Fin 5) (x : Fin N → Space), (G A).fn x ≤ (∑ k ∈ range nK, (S A).fl (cen A) P k (zz k A) x) * (F.fn x ^ 2 / 2)
  --> G2 : ∀ (A : Fin 5), ∑ α, ∑ a ∈ range (S A).nb, ((gam μ univ F) (((S A).orb (cen A) α) (st ((S A).e a)))) (((S A).orb (cen A) α) ((S A).dr (lv α) a)) - ((S A).CQ + (S A).CS) * (II (Measure.pi fun x => μ)) (F * F) ≤ (II (Measure.pi fun x => μ)) (G A)
  obtain ⟨v, hv⟩ : ∃ v : Space → ℝ, v = fun x => UU S P x - mu - ∑ B : Fin 5, ZN B / ‖x - cen B‖ := ⟨_, rfl⟩
  have iv : Integrable v μ := by
    obtain ⟨U, hU⟩ := UU_B S P H
    --> U : BM Space;  hU : ∀ (x : Space), U.fn x = UU S P x
    simp only [hv, ← hU, div_eq_mul_inv]
    --> ⊢ Integrable (fun x => U.fn x - mu - ∑ x_1, ZN ↑x_1 * ‖x - cen x_1‖⁻¹) μ
    exact ((U.int μ).sub (integrable_const _)).sub (integrable_finset_sum _ fun B _ => Integrable.const_mul
      (hμ ▸ ((coul_loc _).integrableOn_isCompact (isCompact_closedBall 0 M)).mono_set Metric.ball_subset_closedBall) _)
  let en := fun i (x : Fin N → Space) => ∑ k, fderiv ℝ ψ x (Pi.single i (ee k)) ^ 2 / 2 + v (x i) * ψ x ^ 2
  obtain ⟨C, hC⟩ := (F * F).bdd
  --> C : ℝ;  hC : ∀ (x : Fin N → Space), |(F * F).fn x| ≤ C
  simp only [BM.mul_fn, hF] at hC; simp only [← sq] at hC
  --> hC : ∀ (x : Fin N → Space), |ψ x ^ 2| ≤ C
  have ie : ∀ i, Integrable (en i) (.pi fun _ => μ) := fun i => Integrable.add (Continuous.integrable_of_hasCompactSupport (by fun_prop)
    ((cs.fderiv ℝ).comp_left (g := fun D : (Fin N → Space) →L[ℝ] ℝ => ∑ k, D (Pi.single i (ee k)) ^ 2 / 2) (by simp)))
    ((integrable_comp_eval (μ := fun _ : Fin N => μ) (i := i) iv).mul_bdd (cψ.pow 2).aestronglyMeasurable (.of_forall hC))
  --> ie : ∀ (i : Fin N), Integrable (en i) (Measure.pi fun x => μ)
  have one : ∀ i, 0 ≤ ∫ x, en i x ∂(.pi fun _ => μ) + ∑ A, ∑ α, ∑ a ∈ range (S A).nb,
      II (.pi fun _ => μ) (F * E μ i ((S A).orb (cen A) α (st ((S A).e a))) ((S A).orb (cen A) α ((S A).dr (lv α) a)) F) := fun i => by
    --> i : Fin N
    --> ⊢ 0 ≤ (∫ (x : Fin N → Space), en i x ∂Measure.pi fun x => μ) + ∑ A, ∑ α, ∑ a ∈ range (S A).nb, (II (Measure.pi fun x => μ)) (F * (E μ i (((S A).orb (cen A) α) (st ((S A).e a))) (((S A).orb (cen A) α) ((S A).dr (lv α) a))) F)
    refine nonneg_of_mul_nonneg_right ?_ (measureReal_univ_pos (μ := μ))
    --> ⊢ 0 ≤ μ.real Set.univ * (… + …)
    have t : ∀ a b, μ.real .univ * II (.pi fun _ => μ) (F * E μ i a b F) = II (.pi fun _ => μ) (T μ i (up i a * F) * T μ i (up i b * F)) := fun a b => by
      --> a b : BM Space
      --> ⊢ μ.real Set.univ * (II (Measure.pi fun x => μ)) (F * (E μ i a b) F) = (II (Measure.pi fun x => μ)) ((T μ i) ((up i) a * F) * (T μ i) ((up i) b * F))
      rw [mul_comm (T μ i _), T_T, E_eq]; congr 2; /-> ⊢ F * ((up i) a * (T μ i) ((up i) b * F)) = (T μ i) ((up i) b * F) * ((up i) a * F) -/ ring
    --> t : ∀ (a b : BM Space), μ.real Set.univ * (II (Measure.pi fun x => μ)) (F * (E μ i a b) F) = (II (Measure.pi fun x => μ)) ((T μ i) ((up i) a * F) * (T μ i) ((up i) b * F))
    obtain ⟨u1, u2⟩ := int_update μ i (ie i)
    --> u1 : (∫ (x : Fin N → Space), ∫ (y : Space), en i (update x i y) ∂μ ∂Measure.pi fun x => μ) = μ.real Set.univ * ∫ (x : Fin N → Space), en i x ∂Measure.pi fun x => μ
    --> u2 : Integrable (fun x => ∫ (y : Space), en i (update x i y) ∂μ) (Measure.pi fun x => μ)
    simp only [mul_add, mul_sum, t, ← u1]; simp only [← map_sum (II _)]
    --> ⊢ 0 ≤ (∫ (x : Fin N → Space), ∫ (y : Space), en i (update x i y) ∂μ ∂Measure.pi fun x => μ) + (II (Measure.pi fun x => μ)) (∑ x, ∑ x_1, ∑ x_2 ∈ range (S x).nb, (T μ i) ((up i) (((S x).orb (cen x) x_1) (st ((S x).e x_2))) * F) * (T μ i) ((up i) (((S x).orb (cen x) x_1) ((S x).dr (lv x_1) x_2)) * F))
    rw [II_eq, ← integral_add u2 (BM.int _ _)]; refine integral_nonneg fun x => ?_
    --> x : Fin N → Space  ⊢ 0 x ≤ … + ….fn x
    have cφ : ContDiff ℝ 1 fun y => ψ (update x i y) := c1.comp (contDiff_update 1 x i)
    have k : ∀ y, kin (fun y => ψ (update x i y)) y + v y * ψ (update x i y) ^ 2 = en i (update x i y) := fun y => by
      --> y : Space  ⊢ kin (fun y => ψ (update x i y)) y + v y * ψ (update x i y) ^ 2 = en i (update x i y)
      simp only [kin, en, update_self]; congr 2; ext k; congr 2
      --> k : Fin 3
      --> ⊢ (fderiv ℝ (fun y => ψ (update x i y)) y) (ee k) = (fderiv ℝ ψ (update x i y)) (Pi.single i (ee k))
      refine fderiv_of_line cφ ?_
      --> ⊢ HasDerivAt (fun t => ψ (update x i (y + t • ee k))) ((fderiv ℝ ψ (update x i y)) (Pi.single i (ee k))) 0
      have e : ∀ t : ℝ, update x i (y + t • ee k) = update x i y + t • (Pi.single i (ee k) : Fin N → Space) := fun t => funext fun j => by by_cases h : j = i <;> simp [h]
      simp only [e]; /-> ⊢ HasDerivAt (fun t => ψ (update x i y + t • Pi.single i (ee k))) … 0 -/ exact (c1.differentiable one_ne_zero _).hasFDerivAt.hasLineDerivAt _
    have ze : ∀ y ∉ Metric.ball (0 : Space) M, en i (update x i y) = 0 := fun y h => by simp [en, z1 x i y h]
    have := bracket S cen (fun _ => ZN_nn H _) (fun A B x h n => (sep H n h.le).le) FV FV_cd v (hv ▸ inside H hP) (fun x h => (task0 H x h).trans_eq (by
        --> cφ : ContDiff ℝ 1 fun y => ψ (update x✝ i y)
        --> k : ∀ (y : Space), kin (fun y => ψ (update x✝ i y)) y + v y * ψ (update x✝ i y) ^ 2 = en i (update x✝ i y)
        --> ze : ∀ y ∉ Metric.ball 0 M, en i (update x✝ i y) = 0;  x : Space
        --> h : ∀ (A : Fin 5), Rs (min (↑A) 1) ≤ ‖x - cen A‖
        --> ⊢ VL x - S0 - mu - ∑ B, ZN ↑B / ‖x - cen B‖ + ∑ k, ((fderiv ℝ (FV k) x) (ee k) - FV k x ^ 2) / 2 = v x + ∑ k, ((fderiv ℝ (FV k) x) (ee k) - FV k x ^ 2) / 2
        simp only [hv, UU, out x h, fun B => (S B).pc_out (.inr (h B)), sum_const_zero, Fin.sum_univ_two]; linear_combination -VL x * (P.snap x).wts.2)) (task7 H) cφ
      (.intro (isCompact_closedBall 0 M) fun y h => (z1 x i y (mt (Metric.ball_subset_closedBall ·) h)).1) (by
        --> ⊢ Integrable (fun x_1 => kin (fun y => ψ (update x i y)) x_1 + v x_1 * ψ (update x i x_1) ^ 2) volume
        simp only [k]; refine IntegrableOn.integrable_of_forall_notMem_eq_zero (Integrable.add ?_ ?_) ze
        --> ⊢ Integrable (fun x_1 => ∑ k, (fderiv ℝ ψ (update x i x_1)) (Pi.single i (ee k)) ^ 2 / 2) (volume.restrict (Metric.ball 0 M))
        · exact ((Continuous.continuousOn (by fun_prop)).integrableOn_compact (isCompact_closedBall 0 M)).mono_set Metric.ball_subset_closedBall
        --> ⊢ Integrable (fun x_1 => v (update x i x_1 i) * ψ (update x i x_1) ^ 2) (volume.restrict (Metric.ball 0 M))
        · simp only [← hμ, update_self]; /-> ⊢ Integrable (fun x_1 => v x_1 * ψ (update x i x_1) ^ 2) μ -/ exact iv.mul_bdd (Continuous.aestronglyMeasurable (by fun_prop)) (.of_forall fun _ => hC _))
    --> this : 0 ≤ (∫ (x_1 : Space), kin (fun y => ψ (update x i y)) x_1 + v x_1 * ψ (update x i x_1) ^ 2) + ∑ A, ∑ α, ∑ a ∈ range (S A).nb, (∫ (x_1 : Space), (((S A).orb (cen A) α) (st ((S A).e a))).fn x_1 * ψ (update x i x_1)) * ∫ (x_1 : Space), (((S A).orb (cen A) α) ((S A).dr (lv α) a)).fn x_1 * ψ (update x i x_1)
    simp only [k, ← oμ] at this
    --> this : 0 ≤ (∫ (x_1 : Space), en i (update x i x_1)) + ∑ x_1, ∑ x_2, ∑ x_3 ∈ range (S x_1).nb, (∫ (x_4 : Space), (((S x_1).orb (cen x_1) x_2) (st ((S x_1).e x_3))).fn x_4 * ψ (update x i x_4) ∂μ) * ∫ (x_4 : Space), (((S x_1).orb (cen x_1) x_2) ((S x_1).dr (lv x_2) x_3)).fn x_4 * ψ (update x i x_4) ∂μ
    rw [← setIntegral_eq_integral_of_forall_compl_eq_zero ze, ← hμ] at this
    --> this : 0 ≤ ∫ (x_1 : Space), en i (update x i x_1) ∂μ + …
    simpa only [Pi.zero_apply, BM.sum_fn, BM.mul_fn, T_fn, up_fn, update_self, hF] using this
  --> one : ∀ (i : Fin N), 0 ≤ (∫ (x : Fin N → Space), en i x ∂Measure.pi fun x => μ) + ∑ A, ∑ α, ∑ a ∈ range (S A).nb, (II (Measure.pi fun x => μ)) (F * (E μ i (((S A).orb (cen A) α) (st ((S A).e a))) (((S A).orb (cen A) α) ((S A).dr (lv α) a))) F)
  have ae : ∀ᵐ x ∂(Measure.pi fun _ : Fin N => μ), ∀ i j, j < i → x i - x j ≠ 0 := by
    rw [hπ]; refine ae_restrict_of_ae (ae_all_iff.2 fun i => ae_all_iff.2 fun j => ae_all_iff.2 fun h => measure_eq_zero_iff_ae_notMem.1 <|
      Measure.addHaar_submodule volume (LinearMap.ker (LinearMap.proj (R := ℝ) (φ := fun _ : Fin N => Space) i - LinearMap.proj j)) fun t => ?_)
    --> i j : Fin N;  h : j < i;  t : (LinearMap.proj i - LinearMap.proj j).ker = ⊤  ⊢ False
    simpa [h.ne, ee] using Submodule.eq_top_iff'.1 t (Pi.single i (ee 0))
  --> ae : ∀ᵐ (x : Fin N → Space) ∂Measure.pi fun x => μ, ∀ (i j : Fin N), j < i → x i - x j ≠ 0
  rw [← setIntegral_eq_integral_of_forall_compl_eq_zero (s := Metric.ball 0 M) fun x h => by simp [z x h],
    ← setIntegral_eq_integral_of_forall_compl_eq_zero (s := Metric.ball 0 M) (f := fun x => kinetic ψ x + _) fun x h => by simp [kinetic, z x h], ← hπ,
    show ∫ x, ψ x ^ 2 ∂(.pi fun _ => μ) = II (.pi fun _ => μ) (F * F) by simp only [II_eq, BM.mul_fn, hF, sq]]
  --> ⊢ … * (II (Measure.pi fun x => μ)) (F * F) ≤ ∫ (x : Fin N → Space), … ∂Measure.pi fun x => μ
  generalize (∑ k ∈ range nK, if k < nG then (DL k + 0.0001) / 2 else 0) = D at cl ⊢
  --> D : ℝ;  cl : ∀ (x : Fin N → Space), … - (D + ∑ A, (S A).DH) ≤ ∑ i, ∑ j < i, ksum ‖x i - x j‖
  --> ⊢ (↑N * mu - D - …) * … ≤ …
  have is := integrable_finset_sum univ fun i _ => ie i
  --> is : Integrable (fun a => ∑ i, en i a) (Measure.pi fun x => μ)
  refine le_trans ?_ (integral_mono_ae (is.fun_add (BM.int (∑ A, G A + (N * mu - D - ∑ A, (S A).DH) • (F * F)) _)) (hπ ▸ iE.integrableOn) (ae.mono fun x hx => ?_))
  --> ⊢ … ≤ ∫ (x : Fin N → Space), ∑ i, en i x + (∑ A, G A + (↑N * mu - D - ∑ A, (S A).DH) • (F * F)).fn x ∂Measure.pi fun x => μ
  · rw [integral_add is (BM.int _ _), ← II_eq, integral_finset_sum _ fun i _ => ie i, map_add, map_smul, map_sum, smul_eq_mul]
    --> ⊢ … ≤ (∑ i, ∫ (a : Fin N → Space), en i a ∂Measure.pi fun x => μ) + (∑ x, (II (Measure.pi fun x => μ)) (G x) + (↑N * mu - D - ∑ A, (S A).DH) * (II (Measure.pi fun x => μ)) (F * F))
    have a := sum_nonneg fun i (_ : i ∈ univ) => one i
    --> a : 0 ≤ ∑ i, ((∫ (x : Fin N → Space), en i x ∂Measure.pi fun x => μ) + ∑ A, ∑ α, ∑ a ∈ range (S A).nb, (II (Measure.pi fun x => μ)) (F * (E μ i (((S A).orb (cen A) α) (st ((S A).e a))) (((S A).orb (cen A) α) ((S A).dr (lv α) a))) F))
    have b := sum_le_sum fun A (_ : A ∈ univ) => G2 A
    --> b : ∑ i, (∑ α, ∑ a ∈ range (S i).nb, ((gam μ univ F) (((S i).orb (cen i) α) (st ((S i).e a)))) (((S i).orb (cen i) α) ((S i).dr (lv α) a)) - ((S i).CQ + (S i).CS) * (II (Measure.pi fun x => μ)) (F * F)) ≤ ∑ i, (II (Measure.pi fun x => μ)) (G i)
    simp only [← gam_eq, bb_eq, mul_sum, map_sum, sum_sub_distrib, sum_comm (t := (univ : Finset (Fin N))), ← sum_mul] at b
    --> b : ∑ y, ∑ x, ∑ x_1, ∑ x_2 ∈ range (S x).nb, (II (Measure.pi fun x => μ)) (F * (E μ y (((S x).orb (cen x) x_1) (st ((S x).e x_2))) (((S x).orb (cen x) x_1) ((S x).dr (lv x_1) x_2))) F) - (∑ i, ((S i).CQ + (S i).CS)) * … ≤ …
    simp only [sum_add_distrib] at a b ⊢; /-> a : 0 ≤ (∑ x, ∫ (x_1 : Fin N → Space), en x x_1 ∂Measure.pi fun x => μ) + ∑ x, ∑ A, ∑ α, ∑ a ∈ range (S A).nb, (II (Measure.pi fun x => μ)) (F * (E μ x … …) F);  b : … - (∑ x, (S x).CQ + ∑ x, (S x).CS) * … ≤ …  ⊢ (↑N * mu - D - (∑ x, (S x).DH + ∑ x, (S x).CQ + ∑ x, (S x).CS)) * … ≤ … + (… + (↑N * mu - D - ∑ x, (S x).DH) * …) -/ linear_combination a + b
  --> x : Fin N → Space;  hx : ∀ (i j : Fin N), j < i → x i - x j ≠ 0
  --> ⊢ (fun i => ∑ i_1, en i_1 i + (∑ A, G A + (↑N * mu - D - ∑ A, (S A).DH) • (F * F)).fn i) x ≤ (fun x => …) x
  have a := mul_le_mul_of_nonneg_right ((cl x).trans (sum_le_sum fun i _ => sum_le_sum fun j hj => ksum_le H (norm_pos_iff.2 (hx i j (mem_Iio.1 hj))))) (sq_nonneg (ψ x))
  --> a : ((∑ A, ∑ k ∈ range nK, (S A).fl (cen A) P k (zz k A) x) / 2 + ∑ i, UU S P (x i) - (D + ∑ A, (S A).DH)) * ψ x ^ 2 ≤ (∑ i, ∑ i_1 < i, 1 / ‖x i - x i_1‖) * ψ x ^ 2
  have b := sum_le_sum fun A (_ : A ∈ univ) => G1 A x
  --> b : ∑ i, (G i).fn x ≤ ∑ i, (∑ k ∈ range nK, (S i).fl (cen i) P k (zz k i) x) * (F.fn x ^ 2 / 2)
  rw [← sum_mul, hF] at b
  --> b : ∑ i, (G i).fn x ≤ (∑ i, ∑ k ∈ range nK, (S i).fl (cen i) P k (zz k i) x) * (ψ x ^ 2 / 2)
  simp only [en, hv, kinetic, potential, hn, ee, BM.add_fn, BM.sum_fn, BM.smul_fn, BM.mul_fn, hF, sum_add_distrib, ← sum_mul, sum_sub_distrib, sum_const, card_univ, Fintype.card_fin, nsmul_eq_mul]
  --> ⊢ ∑ x_1, ∑ k, (fderiv ℝ ψ x) (Pi.single x_1 (EuclideanSpace.single k 1)) ^ 2 / 2 + (∑ x_1, UU S P (x x_1) - ↑N * mu - ∑ x_1, ∑ B, ZN ↑B / ‖x x_1 - cen B‖) * ψ x ^ 2 + (∑ i, (G i).fn x + (↑N * mu - D - ∑ A, (S A).DH) * (ψ x * ψ x)) ≤ ∑ i, ∑ k, (fderiv ℝ ψ x) (Pi.single i (EuclideanSpace.single k 1)) ^ 2 / 2 + (∑ x_1, ∑ j < x_1, 1 / ‖x x_1 - x j‖ - ∑ x_1, ∑ B, ZN ↑B / ‖x x_1 - cen B‖) * ψ x ^ 2
  linear_combination a + b

lemma bond_eq : bond = BD := by norm_num [bond, BD]
lemma charge_eq : charge = ZC := by norm_num [charge, ZC]
lemma BD_pos : 0 < BD := by norm_num [BD]
lemma repulsion : nuclearRepulsion nuclei = (36 * ZC + 81 + 324 / √2) / BD := by
  have p := BD_pos
  --> p : 0 < BD
  have a : √(BD ^ 2 + BD ^ 2) = √2 * BD := by rw [← two_mul, Real.sqrt_mul zero_le_two, Real.sqrt_sq p.le]
  simp [nuclei, nuclearRepulsion, bond_eq, charge_eq, EuclideanSpace.norm_eq, Fin.sum_univ_three, a, Real.sqrt_sq p.le, Real.sqrt_sq (add_pos p p).le]
  --> ⊢ ZC * 9 / BD + (ZC * 9 / BD + (ZC * 9 / BD + ZC * 9 / BD)) + (9 * 9 / (√2 * BD) + (9 * 9 / (BD + BD) + 9 * 9 / (√2 * BD)) + (9 * 9 / (√2 * BD) + 9 * 9 / (BD + BD) + 9 * 9 / (√2 * BD))) = (36 * ZC + 81 + 324 / √2) / BD
  field_simp; /-> ⊢ 9 * (ZC * (1 + 1) * (1 + (1 + (1 + 1))) * √2 + 9 * (1 + 1 + (√2 + (1 + 1)) + (1 + 1 + √2 + (1 + 1)))) = (1 + 1) * (√2 * (ZC * 36 + 81) + 324) -/ ring
def species (H : Facts) : ∀ A : Fin 5, Sp (min A 1)
  | 0 => spX H | 1 => spF H | 2 => spF H | 3 => spF H | 4 => spF H
lemma claim (H : Facts) {b : ℝ} (b0 : b ≤ 0) (h : b ≤ total + (36 * ZC + 81 + 324 / √2) / BD) : Claim b := by
  refine energy H (species H) _ _ _ (fun x => ?_) _ ?_ ?_
  --> x : Space  ⊢ (List.map (fun n => n.1 / ‖x - n.2‖) nuclei).sum = ∑ B, ZN ↑B / ‖x - cen B‖
  · simp [nuclei, bond_eq, charge_eq, Fin.sum_univ_five, ZN, cen, vec, npos, nu, add_assoc]
  --> ⊢ b - nuclearRepulsion nuclei ≤ 0
  · have := BD_pos; have := H.2.2.2.2.2.1.2
    --> this✝ : 0 < BD;  this : 0 ≤ ZC
    rw [repulsion, sub_nonpos]; /-> ⊢ b ≤ (36 * ZC + 81 + 324 / √2) / BD -/ exact b0.trans (by positivity)
  --> ⊢ b - nuclearRepulsion nuclei ≤ (↑90 * mu - ∑ k ∈ range nK, if k < nG then (DL k + 1e-4) / 2 else 0) - ∑ A, ((species H A).DH + (species H A).CQ + (species H A).CS)
  rw [repulsion, show ∑ A, ((species H A).DH + (species H A).CQ + (species H A).CS) = (DHX + CQX + CSX) + (DHF + CQF + CSF) + (DHF + CQF + CSF) + (DHF + CQF + CSF) + (DHF + CQF + CSF)
    from Fin.sum_univ_five _]
  --> ⊢ b - (36 * ZC + 81 + 324 / √2) / BD ≤ … - (DHX + CQX + CSX + (DHF + CQF + CSF) + (DHF + CQF + CSF) + (DHF + CQF + CSF) + (DHF + CQF + CSF))
  rw [Numerics.total] at h; push_cast; /-> h : b ≤ (90 * mu - ∑ k ∈ range nK, if k < nG then (DL k + 1e-4) / 2 else 0) - (DHX + CQX + CSX) - 4 * (DHF + CQF + CSF) + (36 * ZC + 81 + 324 / √2) / BD  ⊢ b - (36 * ZC + 81 + 324 / √2) / BD ≤ (90 * mu - …) - … -/ linarith
end MT
end

theorem main : Facts → Claim (-7667.6717) :=
  fun H => MT.claim H (by norm_num) H.2.2.2.2.2.2.2.2.2.2.2.2.2.2.2.2.2.2.2.2.2.1
```
